# The equilibrium of BeNH₃ along a dilation: bounds proved in Lean

## Problem

I want rigorous lower and upper bounds on the t between 0.4 and 2.2 that minimises E(t), where E(t) is the ground-state energy of BeNH₃ (SMILES [BeH][NH2], 14 electrons). The nuclei are at t times the positions that the Lean file below lists in bohr. The Hamiltonian is the nonrelativistic Coulomb one, with point nuclei clamped at each geometry, and the energy includes their repulsion.

## Result

The exact value is between 0.567604 and 2.20000000000000000001. The bounds differ by 74% of the upper one.

## The claim in Lean 4

```lean
import Mathlib

open MeasureTheory

abbrev Space := EuclideanSpace ℝ (Fin 3)

/-- `N` quantum particles: their masses, their potential energy, and a condition on their wave function. -/
structure Particles (N : ℕ) where
  mass : Fin N → ℝ
  potential : (Fin N → Space) → ℝ
  Allowed : ((Fin N → Space) → ℝ) → Prop

def Particles.IsState {N : ℕ} (S : Particles N) (ψ : (Fin N → Space) → ℝ) : Prop :=
  ContDiff ℝ (⊤ : ℕ∞) ψ ∧ HasCompactSupport ψ ∧ S.Allowed ψ ∧ ∫ x, ψ x ^ 2 = 1

noncomputable def kinetic {N : ℕ} (mass : Fin N → ℝ) (ψ : (Fin N → Space) → ℝ)
    (x : Fin N → Space) : ℝ :=
  ∑ i, ∑ k, fderiv ℝ ψ x (Pi.single i (EuclideanSpace.single k 1)) ^ 2 / (2 * mass i)

noncomputable def Particles.energy {N : ℕ} (S : Particles N) (ψ : (Fin N → Space) → ℝ) : ℝ :=
  ∫ x, (kinetic S.mass ψ x + S.potential x * ψ x ^ 2)

noncomputable def Particles.groundEnergy {N : ℕ} (S : Particles N) : ℝ :=
  sInf (S.energy '' {ψ | S.IsState ψ})

/-- The Pauli principle for electrons, of which the first `up` have spin up and the rest spin down. -/
def Pauli {N : ℕ} (up : ℕ) (ψ : (Fin N → Space) → ℝ) : Prop :=
  ∀ i j : Fin N, i ≠ j → (i.val < up ↔ j.val < up) → ∀ x, ψ (x ∘ Equiv.swap i j) = -ψ x

/-- The Coulomb energy of electrons at `x`, among nuclei given as (charge, position). -/
noncomputable def coulomb {N : ℕ} (nuclei : List (ℝ × Space)) (x : Fin N → Space) : ℝ :=
  ∑ i, ((∑ j ∈ Finset.Iio i, 1 / ‖x i - x j‖) - (nuclei.map fun n => n.1 / ‖x i - n.2‖).sum)

/-- The Coulomb repulsion of the nuclei, with each pair counted once. -/
noncomputable def nuclearRepulsion : List (ℝ × Space) → ℝ
  | [] => 0
  | n :: rest => (rest.map fun m => n.1 * m.1 / ‖n.2 - m.2‖).sum + nuclearRepulsion rest

/-- `N` electrons, `up` of them with spin up, among fixed nuclei. -/
noncomputable def molecule (N up : ℕ) (nuclei : List (ℝ × Space)) : Particles N where
  mass _ := 1
  potential x := coulomb nuclei x + nuclearRepulsion nuclei
  Allowed := Pauli up

/-- The same particles, with a further condition on their wave function. -/
def Particles.restrict {N : ℕ} (S : Particles N) (P : ((Fin N → Space) → ℝ) → Prop) : Particles N :=
  { S with Allowed := fun ψ => S.Allowed ψ ∧ P ψ }

/-- The same particles, with `V` added to their potential energy. -/
def Particles.perturb {N : ℕ} (S : Particles N) (V : (Fin N → Space) → ℝ) : Particles N :=
  { S with potential := fun x => S.potential x + V x }

/-- The energy levels, by the min-max principle. They are counted from 0, with multiplicity. -/
noncomputable def Particles.level {N : ℕ} (S : Particles N) (k : ℕ) : ℝ :=
  sInf {E | ∃ ψ : Fin (k + 1) → (Fin N → Space) → ℝ, ∀ c : Fin (k + 1) → ℝ, ∑ a, c a ^ 2 = 1 →
    S.IsState (∑ a, c a • ψ a) ∧ S.energy (∑ a, c a • ψ a) ≤ E}

noncomputable def mean {N : ℕ} (f ψ : (Fin N → Space) → ℝ) : ℝ :=
  ∫ x, f x * ψ x ^ 2

/-- The value of `A` in the ground state, or its least value if there are several: the lower limit of
`A ψ` as the energy of `ψ` tends to the lowest. -/
noncomputable def Particles.groundValue {N : ℕ} (S : Particles N) (A : ((Fin N → Space) → ℝ) → ℝ) : ℝ :=
  sSup {a | ∃ ε > 0, ∀ ψ, S.IsState ψ → S.energy ψ ≤ S.groundEnergy + ε → a ≤ A ψ}

/-- The nuclei, with their positions multiplied by `t`. -/
noncomputable def dilated (t : ℝ) (nuclei : List (ℝ × Space)) : List (ℝ × Space) :=
  nuclei.map fun n => (n.1, t • n.2)

/-- The point of `D` where `f` is lowest, or the least such point if there are several: the lower limit
of `t` as `f t` tends to its infimum. -/
noncomputable def minimiser (f : ℝ → ℝ) (D : Set ℝ) : ℝ :=
  sSup {a | ∃ ε > 0, ∀ t ∈ D, f t ≤ sInf (f '' D) + ε → a ≤ t}

noncomputable def nuclei : List (ℝ × Space) :=
  [(4, !₂[0, 0, -1.811]), (7, !₂[0, 0, 1.036]), (1, !₂[0, 0, -4.321]),
   (1, !₂[0, -1.559, 2.158]), (1, !₂[0, 1.559, 2.158])]

noncomputable def curve (t : ℝ) : ℝ :=
  (molecule 14 7 (dilated t nuclei)).groundEnergy

noncomputable def quantity : ℝ :=
  minimiser curve (Set.Icc 0.4 2.2)

def Claim (bound : ℝ) : Prop :=
  bound ≤ quantity
```

## Numerical facts

These assertions were checked in ball arithmetic. The proof assumes them, as the proposition `Facts` about exact real numbers, with their definitions in the namespace `Numerics`. A body of `...` stands for an array in the certificate.

```python
# Left out here: 67 repetitive lines, which define qm_gauss_derivative, qm_gauss_coefficient, qm_boys_down, qm_hermite_coulomb, qm_expansion, qm_product, qm_overlap, qm_slopes, qm_triple, qm_oscillator.

def sgx(g: Nat) -> Real:
    return 1 if g % 2 == 0 else -1
def sgy(g: Nat) -> Real:
    return 1 if g // 2 % 2 == 0 else -1
def xr(s: Nat, t: Nat) -> Nat:
    return (s + t) % 2 + 2 * ((s // 2 + t // 2) % 2)
def hbit(s: Nat, g: Nat) -> Nat:
    return (s * g + (s // 2) * (g // 2)) % 2
def had(s: Nat, g: Nat) -> Real:
    return 1 if hbit(s, g) == 0 else -1
def sqr(x: Real) -> Real:
    return x * x
def dsq(x: Real, y: Real, z: Real, X: Real, Y: Real, Z: Real) -> Real:
    return sqr(x - X) + sqr(y - Y) + sqr(z - Z)
def pw32(u: Real) -> Real:
    return u * sqrt(u)
def vol(a: Real) -> Real:
    return pw32(pi / a)
def mulw(w: Real, a: Real, v: Real, b: Real, d: Real) -> Real:
    return w * v * exp(-(a * b / (a + b)) * d)
def mulc(a: Real, x: Real, b: Real, y: Real) -> Real:
    return (a * x + b * y) / (a + b)
def gS(w: Real, a: Real, v: Real, b: Real, d: Real) -> Real:
    return mulw(w, a, v, b, d) * vol(a + b)
def gT(w: Real, a: Real, v: Real, b: Real, d: Real) -> Real:
    return a * b / (a + b) * (3 - 2 * (a * b / (a + b)) * d) * gS(w, a, v, b, d)
def gC(s: Real, d: Real) -> Real:
    return 2 / sqrt(pi * s) * boys(0, d / s) if d < 0.0000000000000001 else erf(sqrt(d / s)) / sqrt(d)
def gP(b: Real, s: Real, d: Real) -> Real:
    u = 1 / (1 + b * s)
    return pw32(u) * exp(-(b * u) * d)

def posv(a: Real) -> Real:
    return a if a > 0 else 1

def fS(w: Real, a: Real, x: Real, y: Real, z: Real, v: Real, b: Real, X: Real, Y: Real, Z: Real, g: Nat) -> Real:
    return gS(w, a, v, b, dsq(x, y, z, sgx(g) * X, sgy(g) * Y, Z))

def fT(w: Real, a: Real, x: Real, y: Real, z: Real, v: Real, b: Real, X: Real, Y: Real, Z: Real, g: Nat) -> Real:
    return gT(w, a, v, b, dsq(x, y, z, sgx(g) * X, sgy(g) * Y, Z))

def cC(q: Real, s: Real, x: Real, y: Real, z: Real, Q: Real, S: Real, X: Real, Y: Real, Z: Real, g: Nat) -> Real:
    return q * Q * gC(s + S, dsq(x, y, z, sgx(g) * X, sgy(g) * Y, Z))

def cang(x: Real, y: Real, X: Real, Y: Real, g: Nat) -> Nat:
    return (0 if x == 0 or X == 0 else g % 2) + 2 * (0 if y == 0 or Y == 0 else g // 2)

def dlt(i: Nat, j: Nat) -> Real:
    return 1 if i==j else 0
def bnd(g: Nat, f: Nat) -> Nat:
    return g%2*(f%2)+2*(g//2*(f//2))
def bior(f: Nat, g: Nat) -> Nat:
    return max(f%2,g%2)+2*max(f//2,g//2)
def can(g: Nat, f: Nat, e: Nat) -> Nat:
    return bnd(bnd(g,e),f)
def flg(x: Real, y: Real) -> Nat:
    return (0 if x==0 else 1)+(0 if y==0 else 2)
def dfin(hh: Nat, md: Nat, ss: Nat, n: Nat, d: Nat, e: Nat) -> Nat:
    x = 2*hh+n*(2*d*e*d*e)+2*d*e*d+md//(d*e)
    return (x-ss)*e+md%(d*e)//d if ss<=x else 0
def dhA(x: Nat, y: Nat) -> Nat:
    return x//268435456*(y//268435456)
def dmA(x: Nat, y: Nat) -> Nat:
    return x//268435456*(y%268435456)+x%268435456*(y//268435456)+x%268435456*(y%268435456)//268435456
def dhB(x: Nat, y: Nat) -> Nat:
    return x//67108864*(y//67108864)
def dmB(x: Nat, y: Nat) -> Nat:
    return x//67108864*(y%67108864)+x%67108864*(y//67108864)+x%67108864*(y%67108864)//67108864
def srch(x: Real) -> Nat:
    n57 = 0
    n56 = n57+72057594037927936 if real(n57+72057594037927936)<x else n57
    n55 = n56+36028797018963968 if real(n56+36028797018963968)<x else n56
    n54 = n55+18014398509481984 if real(n55+18014398509481984)<x else n55
    n53 = n54+9007199254740992 if real(n54+9007199254740992)<x else n54
    n52 = n53+4503599627370496 if real(n53+4503599627370496)<x else n53
    n51 = n52+2251799813685248 if real(n52+2251799813685248)<x else n52
    … (50 more lines like those above)
    n0 = n1+1 if real(n1+1)<x else n1
    return n0
def rok(n: Nat, x: Real) -> Nat:
    return n if abs(real(n)-x)<=1 else 0
def rnd(x: Real) -> Nat:
    return rok(srch(x+0.5001237),x)
def vva(x: Nat) -> Real:
    return (real(x)-36028797018963968)/17592186044416
def vvc(x: Nat) -> Real:
    return (real(x)-36028797018963968)/562949953421312
def vvb(x: Nat) -> Real:
    return (real(x)-2251799813685248)/1099511627776
def vvl(x: Nat) -> Real:
    return (real(x)-2251799813685248)/35184372088832
def rna(x: Real) -> Nat:
    return rnd(x*17592186044416+36028797018963968)
def rnb(x: Real) -> Nat:
    return rnd(x*1099511627776+2251799813685248)
def flp(s: Nat, g: Nat, x: Nat) -> Nat:
    return x if (s%2*(g%2)+s//2*(g//2))%2==0 else 72057594037927936-x
def dDm(i: Nat) -> Nat: ...
def dNn(z: Nat, i: Nat) -> Nat: ...
def dRr(z: Nat, i: Nat) -> Real: ...
def dOo(z: Nat, k: Nat, i: Nat) -> Real: ...
def dSi(z: Nat, k: Nat) -> Nat: ...
def dLl(z: Nat, l: Nat, i: Nat) -> Real: ...
mZL = dDm(0)
mO = dDm(1)
mG = dDm(2)
mU = dDm(3)
mW = dDm(4)
mPL = dDm(5)
mML = dDm(6)
mBL = dDm(7)
mA = dDm(8)
mR = dDm(9)
mQ = dDm(10)
mF = dDm(11)
def nW(z: Nat) -> Nat:
    return dNn(z,0)
def nC(z: Nat) -> Nat:
    return nW(z)+dNn(z,1)
def nPL(z: Nat) -> Nat:
    return dNn(z,2)
def nG(z: Nat) -> Nat:
    return nC(z)+nPL(z)
def nU(z: Nat) -> Nat:
    return dNn(z,3)
def nML(z: Nat) -> Nat:
    return dNn(z,4)
def nL(z: Nat) -> Nat:
    return dNn(z,5)
def nK(z: Nat) -> Nat:
    return dNn(z,6)
def nBL(z: Nat) -> Nat:
    return dNn(z,8)
def geo(z: Nat) -> Real:
    return real(dNn(z,7))/1000
def cc0(z: Nat) -> Real:
    return dRr(z,0)
def pp0(z: Nat) -> Real:
    return dRr(z,1)
def eps(z: Nat) -> Real:
    return dRr(z,2)
def tht(z: Nat) -> Real:
    return posv(dRr(z,3))
def rbox(z: Nat) -> Real:
    return dRr(z,4)
def zsc(z: Nat) -> Real:
    return posv(dRr(z,5))
def rcs(z: Nat, s: Nat) -> Real:
    return dRr(z,6+s)
def ret(z: Nat, s: Nat) -> Real:
    return abs(dRr(z,10+s))
def kap(z: Nat) -> Real:
    return 1-4*sum((ret(z,s)) for s in range(4))
def lB(z: Nat, l: Nat) -> Real:
    return posv(dLl(z,l,0))
def lV(z: Nat, l: Nat) -> Real:
    return abs(dLl(z,l,1))
def pB(z: Nat, l: Nat) -> Real:
    return posv(dLl(z,l,2))
def pW(z: Nat, l: Nat) -> Real:
    return dLl(z,l,3)
def sY(s: Nat) -> Real:
    return 1.559 if s==3 else 0
def sZ(s: Nat) -> Real:
    return -1.811 if s==0 else (1.036 if s==1 else (-4.321 if s==2 else 2.158))
def sQ(s: Nat) -> Real:
    return 1 if s==0 else (1.75 if s==1 else (0.25 if s==2 else 0.5))
def site(z: Nat, k: Nat) -> Nat:
    return dSi(z,k)%4
@table(mZL,mO)
def oA(z: Nat, k: Nat) -> Real:
    return posv(dOo(z,k,0))
@table(mZL,mO)
def oX(z: Nat, k: Nat) -> Real:
    return 0 if k<nW(z) else dOo(z,k,1)
@table(mZL,mO)
def oY(z: Nat, k: Nat) -> Real:
    return geo(z)*sY(site(z,k)) if k<nW(z) else dOo(z,k,2)
@table(mZL,mO)
def oZ(z: Nat, k: Nat) -> Real:
    return geo(z)*sZ(site(z,k)) if k<nW(z) else dOo(z,k,3)
def oW(z: Nat, k: Nat) -> Real:
    return dOo(z,k,4)
def oV(z: Nat, k: Nat) -> Real:
    return dOo(z,k,5)
def oC(z: Nat, k: Nat) -> Real:
    return abs(dOo(z,k,6))
@table(mZL,mO)
def oF(z: Nat, k: Nat) -> Nat:
    return flg(oX(z,k),oY(z,k))
def qwL(z: Nat, j: Nat) -> Real:
    return 16*oW(z,nC(z)+j)
def qaL(z: Nat, j: Nat) -> Real:
    return oA(z,nC(z)+j)
def qxL(z: Nat, j: Nat) -> Real:
    return oX(z,nC(z)+j)
def qyL(z: Nat, j: Nat) -> Real:
    return oY(z,nC(z)+j)
def qzL(z: Nat, j: Nat) -> Real:
    return oZ(z,nC(z)+j)
def kerL(z: Nat, s: Real, d: Real) -> Real:
    return pp0(z)+sum((pW(z,l)*gP(pB(z,l),s,d)) for l in range(nK(z)))
def gmm(a: Real, c: Real, p: Real, q: Real) -> Real:
    s = sqr(a*sqr(q-p))
    return ((p+q)/2+s*min(max(c,p),q))/(1+s)
def ghi(a: Real, c: Real, p: Real, q: Real, e: Real) -> Real:
    m = gmm(a,c,p,q)
    return exp(-a*(m-c)*(2*e-m-c))
def guu(a: Real, c: Real, p: Real, q: Real) -> Real:
    return a*sqr((p+q)/2-c)
def glo(a: Real, c: Real, p: Real, q: Real, e: Real) -> Real:
    u = guu(a,c,p,q)
    return exp(-u)*(1+u-a*(e-c)*(e-c))
def gup(w: Real, a: Real, p: Real, q: Real, e: Real) -> Real:
    return w*ghi(a,0,p,q,e) if 0<w else (w*glo(a,0,p,q,e) if w<0 else 0)
def gtl(w: Real, a: Real, r: Real) -> Real:
    return max(w,0)*exp(-a*(r*r))
nNP = dDm(12)+1
nNR = dDm(13)+1
@table(nNP+1)
def ndP(i: Nat) -> Real:
    return (exp(real(i)/4000)-1)/20
@table(nNR+1)
def ndR(i: Nat) -> Real:
    return (exp(real(i)/250)-1)/1073741824
def pchk(a: Real, b: Real) -> Nat:
    return 1 if 0<a and 1<=a*b else 0
def pmid(p: Real, q: Real) -> Real:
    return max(p+q,1/32768)
def pcel(z: Nat, p: Real, q: Real, e: Real) -> Nat:
    return pchk(pp0(z)-sum((gup(-pW(z,l),pB(z,l),p,q,e)) for l in range(nK(z))),4*(pmid(p,q)-e)/(pmid(p,q)*pmid(p,q))+cc0(z)-sum((gup(lV(z,l),lB(z,l),p,q,e)) for l in range(nL(z))))
assert all((all((0<ndP(i)+ndP(i+1) and pcel(z,ndP(i),ndP(i+1),ndP(i))==1 and pcel(z,ndP(i),ndP(i+1),ndP(i+1))==1) for i in range(nNP))) for z in range(mZL))  # fp1
assert all((0<ndP(nNP) and pchk(pp0(z)-sum((gtl(-pW(z,l),pB(z,l),ndP(nNP))) for l in range(nK(z))),cc0(z)-sum((gtl(lV(z,l),lB(z,l),ndP(nNP))) for l in range(nL(z))))==1) for z in range(mZL))  # fp2
def phW(z: Nat, s: Nat, l: Nat) -> Real:
    return -(sQ(s)*lV(z,l)*pw32(1/(1+lB(z,l)*1.25)))
def phA(z: Nat, l: Nat) -> Real:
    return lB(z,l)*(1/(1+lB(z,l)*1.25))
def rfW(z: Nat, s: Nat, k: Nat) -> Real:
    return -oV(z,k) if site(z,k)==s else 0
def rgs(z: Nat, s: Nat, p: Real, q: Real, e: Real) -> Real:
    return sum((gup(phW(z,s,l),phA(z,l),p,q,e)) for l in range(nL(z)))+sum((gup(rfW(z,s,k),oA(z,k),p,q,e)) for k in range(nW(z)))
def rsg(z: Nat, s: Nat, m: Real, e: Real) -> Real:
    return sQ(s)/e-ret(z,s)/8*((3*m-2*e)/(m*m*m))
def rcel(z: Nat, s: Nat, p: Real, q: Real) -> Nat:
    return (1 if rgs(z,s,p,q,p)<=rcs(z,s) and rgs(z,s,p,q,q)<=rcs(z,s) else 0) if 8*sQ(s)*q<=ret(z,s) else (1 if 0<p and 0<q and rsg(z,s,(p+q)/2,p)+rgs(z,s,p,q,p)<=rcs(z,s) and rsg(z,s,(p+q)/2,q)+rgs(z,s,p,q,q)<=rcs(z,s) else 0)
assert all((all((all((rcel(z,s,ndR(i),ndR(i+1))==1) for i in range(nNR))) for s in range(4))) for z in range(mZL))  # fr1
assert all((all((0<ndR(nNR) and sQ(s)/ndR(nNR)+sum((gtl(phW(z,s,l),phA(z,l),ndR(nNR))) for l in range(nL(z)))+sum((gtl(rfW(z,s,k),oA(z,k),ndR(nNR))) for k in range(nW(z)))<=rcs(z,s)) for s in range(4))) for z in range(mZL))  # fr2
def dAx(z: Nat, d: Nat, i: Nat) -> Real: ...
def nAx(z: Nat, d: Nat) -> Nat:
    return dNn(z,9+d)+1
def cco(z: Nat, j: Nat, k: Nat) -> Real:
    return (oV(z,k) if k<nW(z) else 0)-oC(z,k) if j==0 else oC(z,k)/oA(z,k)
def cbd(z: Nat, j: Nat) -> Real:
    return -eps(z) if j==0 else kap(z)-tht(z)
def axc(z: Nat, d: Nat, k: Nat) -> Real:
    return oX(z,k) if d==0 else (oY(z,k) if d==1 else oZ(z,k))
def axm(z: Nat, d: Nat, k: Nat) -> Real:
    return -axc(z,d,k) if d<2 else axc(z,d,k)
def ahi(z: Nat, d: Nat, k: Nat, p: Real, q: Real, e: Real) -> Real:
    return (ghi(oA(z,k),axc(z,d,k),p,q,e)+ghi(oA(z,k),axm(z,d,k),p,q,e))*33554432
def alo(z: Nat, d: Nat, k: Nat, p: Real, q: Real, e: Real) -> Real:
    return (glo(oA(z,k),axc(z,d,k),p,q,e)+glo(oA(z,k),axm(z,d,k),p,q,e))*33554432
@table(mZL,3,mA,2,mG)
def ceH(z: Nat, d: Nat, i: Nat, e: Nat, k: Nat) -> Nat:
    return rnd(ahi(z,d,k,dAx(z,d,i),dAx(z,d,i+1),dAx(z,d,i+e))+1) if i<nAx(z,d) and k<nC(z) else 0
@table(mZL,3,mA,2,mG)
def ceL(z: Nat, d: Nat, i: Nat, e: Nat, k: Nat) -> Nat:
    return rnd(alo(z,d,k,dAx(z,d,i),dAx(z,d,i+1),dAx(z,d,i+e))-1.000001) if i<nAx(z,d) and k<nC(z) else 0
def ceM(z: Nat, d: Nat, i: Nat, e: Nat, k: Nat) -> Nat:
    return ceL(z,d,i,e,k) if 0<ceL(z,d,i,1-e,k) else 0
@table(mZL,3,mA,mG)
def noH(z: Nat, d: Nat, i: Nat, k: Nat) -> Nat:
    return max(ceH(z,d,i,0,k),ceH(z,d,i-1,min(i,1),k))
@table(mZL,3,mA,mG)
def noL(z: Nat, d: Nat, i: Nat, k: Nat) -> Nat:
    return min(ceM(z,d,i,0,k),ceM(z,d,i-1,min(i,1),k))
assert all((all((all((all((all((0<ceH(z,d,i,e,k) and ceH(z,d,i,e,k)<=noH(z,d,i+e,k)) for e in range(2)) and (noL(z,d,i,k)==0 and noL(z,d,i+1,k)==0 or all((0<ceL(z,d,i,e,k) and noL(z,d,i+e,k)<=ceL(z,d,i,e,k)) for e in range(2)))) for k in range(nC(z)))) for i in range(nAx(z,d)))) for d in range(3))) for z in range(mZL))  # fc1
@table(mZL,2,mG)
def coP(z: Nat, j: Nat, k: Nat) -> Nat:
    return srch(cco(z,j,k)*268435456+1.01237) if k<nC(z) and 0<cco(z,j,k) else 0
@table(mZL,2,mG)
def coQ(z: Nat, j: Nat, k: Nat) -> Nat:
    return srch(-cco(z,j,k)*268435456-0.01237) if k<nC(z) else 0
@table(mZL,2)
def coD(z: Nat, j: Nat) -> Nat:
    return srch(cbd(z,j)*67108864-0.01237)
assert all((all((real(coD(z,j))<=cbd(z,j)*67108864 and all((cco(z,j,k)*268435456<=real(coP(z,j,k))-real(coQ(z,j,k))) for k in range(nC(z)))) for j in range(2))) for z in range(mZL))  # fc2
def mup(p: Nat, h: Nat) -> Nat:
    return p//67108864*h+(p%67108864*h+67108863)//67108864
def mdn(p: Nat, h: Nat) -> Nat:
    return p//67108864*h+p%67108864*h//67108864
def grid(z: Nat, j: Nat, a: Nat, b: Nat) -> Nat:
    @table(nC(z))
    def pp(k: Nat) -> Nat:
        return mup(mup(coP(z,j,k),noH(z,0,a,k)),noH(z,1,b,k))
    @table(nC(z))
    def qq(k: Nat) -> Nat:
        return mdn(mdn(coQ(z,j,k),noL(z,0,a,k)),noL(z,1,b,k))
    return 1 if sum((pp(k)+qq(k)) for k in range(nC(z)))<68719476736 and all((sum((pp(k)*noH(z,2,c,k)) for k in range(nC(z)))<=coD(z,j)*67108864+(sum((qq(k)*noL(z,2,c,k)) for k in range(nC(z))) if j==0 else 0)) for c in range(nAx(z,2)+1)) or all((sum((mup(pp(k),noH(z,2,c,k))) for k in range(nC(z)))<=coD(z,j)+sum((mdn(qq(k),noL(z,2,c,k))) for k in range(nC(z)))) for c in range(nAx(z,2)+1)) else 0
assert all((all((all((all((grid(z,j,a,b)==1) for b in range(nAx(z,1)+1))) for a in range(nAx(z,0)+1))) for j in range(2))) for z in range(mZL))  # fc3
def oRm(z: Nat, k: Nat) -> Real:
    return max(rbox(z)-max(abs(oX(z,k)),max(abs(oY(z,k)),abs(oZ(z,k)))),0)
assert all((all((dAx(z,d,0)<=(0 if d<2 else -rbox(z)) and rbox(z)<=dAx(z,d,nAx(z,d))) for d in range(3)) and all((sum((gtl(4*cco(z,j,k),oA(z,k),oRm(z,k))) for k in range(nC(z)))<=cbd(z,j)) for j in range(2)) and all((oC(z,k)<=oW(z,k)*oW(z,k)*vol(oA(z,k))) for k in range(nC(z)))) for z in range(mZL))  # fc4
def dCoL(z: Nat, c: Nat, j: Nat) -> Nat: ...
def dIrL(z: Nat, c: Nat) -> Nat: ...
def dPrL(z: Nat, a: Nat, i: Nat) -> Nat: ...
def dIxL(z: Nat, i: Nat, m: Nat) -> Nat: ...
def irrL(z: Nat, c: Nat) -> Nat:
    return dIrL(z,c)%4
def cofL(z: Nat, c: Nat, j: Nat) -> Real:
    return 2*vvc(dCoL(z,c,j))
@table(mZL,mPL)
def qfL(z: Nat, j: Nat) -> Nat:
    return flg(qxL(z,j),qyL(z,j))
@table(mZL,mML)
def erEL(z: Nat, c: Nat) -> Real:
    return 8+4*sum((abs(vvc(dCoL(z,c,j)))) for j in range(nPL(z)))
def piL(z: Nat, a: Nat) -> Nat:
    return dPrL(z,a,0)
def pjL(z: Nat, a: Nat) -> Nat:
    return dPrL(z,a,1)
def pgL(z: Nat, a: Nat) -> Nat:
    return dPrL(z,a,2)%4
@table(mZL,mBL)
def bqL(z: Nat, a: Nat) -> Real:
    i = piL(z,a)
    j = pjL(z,a)
    return mulw(qwL(z,i),qaL(z,i),qwL(z,j),qaL(z,j),dsq(qxL(z,i),qyL(z,i),qzL(z,i),sgx(pgL(z,a))*qxL(z,j),sgy(pgL(z,a))*qyL(z,j),qzL(z,j)))*vol(qaL(z,i)+qaL(z,j))
@table(mZL,mBL)
def bsL(z: Nat, a: Nat) -> Real:
    return 1/(qaL(z,piL(z,a))+qaL(z,pjL(z,a)))
@table(mZL,mBL)
def bxL(z: Nat, a: Nat) -> Real:
    return mulc(qaL(z,piL(z,a)),qxL(z,piL(z,a)),qaL(z,pjL(z,a)),sgx(pgL(z,a))*qxL(z,pjL(z,a)))
@table(mZL,mBL)
def byL(z: Nat, a: Nat) -> Real:
    return mulc(qaL(z,piL(z,a)),qyL(z,piL(z,a)),qaL(z,pjL(z,a)),sgy(pgL(z,a))*qyL(z,pjL(z,a)))
@table(mZL,mBL)
def bzL(z: Nat, a: Nat) -> Real:
    return mulc(qaL(z,piL(z,a)),qzL(z,piL(z,a)),qaL(z,pjL(z,a)),qzL(z,pjL(z,a)))
@table(mZL,mBL)
def bflL(z: Nat, a: Nat) -> Nat:
    return bior(qfL(z,piL(z,a)),qfL(z,pjL(z,a)))
def sameL(z: Nat, i: Nat, g: Nat, j: Nat, h: Nat) -> Nat:
    return 1 if i==j and bnd(g,qfL(z,i))==bnd(h,qfL(z,i)) else 0
def prokL(z: Nat, i: Nat, j: Nat, g: Nat, a: Nat, d: Nat) -> Nat:
    return 1 if sameL(z,i,0,piL(z,a),d)==1 and sameL(z,j,g,pjL(z,a),xr(pgL(z,a),d))==1 or sameL(z,j,g,piL(z,a),d)==1 and sameL(z,i,0,pjL(z,a),xr(pgL(z,a),d))==1 else 0
assert all((nPL(z)<=1000 and all((all((dCoL(z,c,j)<=72057594037927936) for j in range(nPL(z)))) for c in range(nML(z))) and all((all((dIxL(z,i,m)//4<nBL(z) and prokL(z,i,m//4,m%4,dIxL(z,i,m)//4,dIxL(z,i,m)%4)==1) for m in range(4*nPL(z)))) for i in range(nPL(z)))) for z in range(mZL))  # ft0L
@table(mZL,mBL,mBL,4)
def klL(z: Nat, a: Nat, b: Nat, g: Nat) -> Nat:
    return rna(bqL(z,a)*bqL(z,b)*kerL(z,bsL(z,a)+bsL(z,b),dsq(bxL(z,a),byL(z,a),bzL(z,a),sgx(g)*bxL(z,b),sgy(g)*byL(z,b),bzL(z,b)))) if b<=a and a<nBL(z) and can(g,bflL(z,a),bflL(z,b))==g else 0
def kcL(z: Nat, a: Nat, b: Nat, g: Nat) -> Nat:
    return klL(z,a,b,can(g,bflL(z,a),bflL(z,b)))
@table(mZL,mBL,4*mBL)
def kfL(z: Nat, a: Nat, e: Nat) -> Nat:
    return kcL(z,a,e//4,e%4) if e//4<=a else kcL(z,e//4,a,e%4)
assert all((all((all((0<kfL(z,a,e)) for e in range(4*nBL(z)))) for a in range(nBL(z)))) for z in range(mZL))  # ft1L
@table(mZL,mML,4,4*mPL)
def cfnL(z: Nat, c: Nat, h: Nat, m: Nat) -> Nat:
    return flp(h,m%4,flp(irrL(z,c),m%4,dCoL(z,c,m//4)))
@table(mZL,4*mPL,4*mPL)
def ixnL(z: Nat, e: Nat, m: Nat) -> Nat:
    return 4*(dIxL(z,e//4,m)//4)+xr(dIxL(z,e//4,m)%4,e%4)
@table(mZL,mBL,mML,4*mPL)
def taL(z: Nat, a: Nat, c: Nat, e: Nat) -> Nat:
    return dfin(sum(dhA(cfnL(z,c,0,m),kfL(z,a,ixnL(z,e,m))) for m in range(4*nPL(z))),sum(dmA(cfnL(z,c,0,m),kfL(z,a,ixnL(z,e,m))) for m in range(4*nPL(z))),sum(cfnL(z,c,0,m)+kfL(z,a,ixnL(z,e,m)) for m in range(4*nPL(z))),4*nPL(z),2097152,64) if a<nBL(z) and c<nML(z) and e<4*nPL(z) and bnd(e%4,bflL(z,a))==e%4 else 0
@table(4,4*mPL)
def cnmL(f: Nat, e: Nat) -> Nat:
    return 4*(e//4)+bnd(e%4,f)
assert all((all((all((all((0<taL(z,a,c,cnmL(bflL(z,a),e))) for e in range(4*nPL(z)))) for c in range(nML(z)))) for a in range(nBL(z)))) for z in range(mZL))  # ft2L
@table(mZL,mML,mML,mBL)
def tbL(z: Nat, a: Nat, c: Nat, b: Nat) -> Nat:
    return dfin(sum(dhA(cfnL(z,a,irrL(z,c),m),taL(z,b,c,cnmL(bflL(z,b),m))) for m in range(4*nPL(z))),sum(dmA(cfnL(z,a,irrL(z,c),m),taL(z,b,c,cnmL(bflL(z,b),m))) for m in range(4*nPL(z))),sum(cfnL(z,a,irrL(z,c),m)+taL(z,b,c,cnmL(bflL(z,b),m)) for m in range(4*nPL(z))),4*nPL(z),2097152,64) if c<=a and a<nML(z) and b<nBL(z) else 0
@table(mZL,mML,4,mPL,4*mPL)
def cgnL(z: Nat, d: Nat, h: Nat, i: Nat, m: Nat) -> Nat:
    return flp(h,dIxL(z,i,m)%4,cfnL(z,d,0,m))
@table(mZL,mML,mML)
def irxL(z: Nat, a: Nat, c: Nat) -> Nat:
    return xr(irrL(z,a),irrL(z,c))
@table(mZL,mML,mML,mML,mPL)
def tcL(z: Nat, a: Nat, c: Nat, d: Nat, i: Nat) -> Nat:
    return dfin(sum(dhA(cgnL(z,d,irxL(z,a,c),i,m),tbL(z,a,c,ixnL(z,4*i,m)//4)) for m in range(4*nPL(z))),sum(dmA(cgnL(z,d,irxL(z,a,c),i,m),tbL(z,a,c,ixnL(z,4*i,m)//4)) for m in range(4*nPL(z))),sum(cgnL(z,d,irxL(z,a,c),i,m)+tbL(z,a,c,ixnL(z,4*i,m)//4) for m in range(4*nPL(z))),4*nPL(z),2097152,64) if c<=a and a<nML(z) and d<nML(z) and i<nPL(z) else 0
def tdL(z: Nat, a: Nat, c: Nat, b: Nat, d: Nat) -> Nat:
    return dfin(sum(dhA(dCoL(z,b,i),tcL(z,a,c,d,i)) for i in range(nPL(z))),sum(dmA(dCoL(z,b,i),tcL(z,a,c,d,i)) for i in range(nPL(z))),sum(dCoL(z,b,i)+tcL(z,a,c,d,i) for i in range(nPL(z))),nPL(z),2097152,64)
assert all((all((all((all((0<tbL(z,a,c,b)) for b in range(nBL(z))) and all((all((0<tcL(z,a,c,d,i)) for i in range(nPL(z)))) for d in range(nML(z))) and all((all((irxL(z,a,c)!=irxL(z,b,d) or 0<tdL(z,a,c,b,d)) for b in range(d+1))) for d in range(nML(z)))) for c in range(a+1))) for a in range(nML(z)))) for z in range(mZL))  # ft3L
def eriL(z: Nat, a: Nat, c: Nat, b: Nat, d: Nat) -> Real:
    return 4*vva(tdL(z,max(a,c),min(a,c),min(b,d),max(b,d))) if irxL(z,a,c)==irxL(z,b,d) else 0
@table(mZL,4,mPL,mPL)
def ovpL(z: Nat, s: Nat, i: Nat, j: Nat) -> Real:
    return sum((had(s,g)*fS(qwL(z,i),qaL(z,i),qxL(z,i),qyL(z,i),qzL(z,i),qwL(z,j),qaL(z,j),qxL(z,j),qyL(z,j),qzL(z,j),g)) for g in range(4))
@table(mZL,mML,mPL)
def ovhL(z: Nat, b: Nat, i: Nat) -> Real:
    return sum((ovpL(z,irrL(z,b),i,j)*cofL(z,b,j)) for j in range(nPL(z)))
@table(mZL,mML,mML)
def ovlL(z: Nat, a: Nat, b: Nat) -> Real:
    return sum((cofL(z,a,i)*ovhL(z,b,i)) for i in range(nPL(z))) if irrL(z,a)==irrL(z,b) else 0
def dXx(z: Nat, s: Nat, i: Nat, r: Nat) -> Real: ...
def dYy(z: Nat, s: Nat, i: Nat, r: Nat) -> Real: ...
def dLz(z: Nat, s: Nat, r: Nat, i: Nat) -> Real: ...
def dAa(z: Nat, a: Nat, b: Nat) -> Real: ...
def nRk(z: Nat, s: Nat) -> Nat:
    return dNn(z,12+s)
def aaa(z: Nat, a: Nat, b: Nat) -> Real:
    return dAa(z,a,b) if irrL(z,a)==irrL(z,b) else 0
def wmu(z: Nat, k: Nat) -> Nat:
    return 2 if k<nW(z) and site(z,k)==3 else 1
def prw(z: Nat, i: Nat, k: Nat, e: Nat) -> Real:
    return mulw(4/real(wmu(z,k))*oV(z,k),oA(z,k),oW(z,i),oA(z,i),dsq(sgx(2*e)*oX(z,k),sgy(2*e)*oY(z,k),oZ(z,k),oX(z,i),oY(z,i),oZ(z,i))) if k<nW(z) else eps(z)*oW(z,i)
def pra(z: Nat, i: Nat, k: Nat) -> Real:
    return oA(z,k)+oA(z,i) if k<nW(z) else oA(z,i)
@table(mZL,mU,mW,2)
def puw(z: Nat, i: Nat, k: Nat, e: Nat) -> Real:
    return prw(z,nG(z)+i,k,e)
@table(mZL,mU,mW,2)
def puq(z: Nat, i: Nat, k: Nat, e: Nat) -> Real:
    return puw(z,i,k,e)*vol(pra(z,nG(z)+i,k))
@table(mZL,mU,mW)
def pus(z: Nat, i: Nat, k: Nat) -> Real:
    return 1/pra(z,nG(z)+i,k)
@table(mZL,mU,mW,2)
def pux(z: Nat, i: Nat, k: Nat, e: Nat) -> Real:
    return mulc(oA(z,k),sgx(2*e)*oX(z,k),oA(z,nG(z)+i),oX(z,nG(z)+i)) if k<nW(z) else oX(z,nG(z)+i)
@table(mZL,mU,mW,2)
def puy(z: Nat, i: Nat, k: Nat, e: Nat) -> Real:
    return mulc(oA(z,k),sgy(2*e)*oY(z,k),oA(z,nG(z)+i),oY(z,nG(z)+i)) if k<nW(z) else oY(z,nG(z)+i)
@table(mZL,mU,mW)
def puz(z: Nat, i: Nat, k: Nat) -> Real:
    return mulc(oA(z,k),oZ(z,k),oA(z,nG(z)+i),oZ(z,nG(z)+i)) if k<nW(z) else oZ(z,nG(z)+i)
@table(mZL,mO)
def oQ(z: Nat, k: Nat) -> Real:
    return oW(z,k)*vol(oA(z,k))
@table(mZL,mO)
def oI(z: Nat, k: Nat) -> Real:
    return 1/oA(z,k)
def eeS(z: Nat, i: Nat, j: Nat, g: Nat) -> Real:
    return fS(oW(z,i),oA(z,i),oX(z,i),oY(z,i),oZ(z,i),oW(z,j),oA(z,j),oX(z,j),oY(z,j),oZ(z,j),g)
def eeT(z: Nat, i: Nat, j: Nat, g: Nat) -> Real:
    return fT(oW(z,i),oA(z,i),oX(z,i),oY(z,i),oZ(z,i),oW(z,j),oA(z,j),oX(z,j),oY(z,j),oZ(z,j),g)
def eeM(z: Nat, i: Nat, j: Nat, g: Nat) -> Real:
    return sum((sum((fS(oW(z,i),oA(z,i),oX(z,i),oY(z,i),oZ(z,i),puw(z,j,k,e),pra(z,nG(z)+j,k),pux(z,j,k,e),puy(z,j,k,e),puz(z,j,k),g)) for e in range(wmu(z,k)))) for k in range(nW(z)+1))
def eeW(z: Nat, q: Real, s: Real, x: Real, y: Real, w: Real, j: Nat, g: Nat) -> Real:
    return sum((sum((cC(q,s,x,y,w,puq(z,j,k,e),pus(z,j,k),pux(z,j,k,e),puy(z,j,k,e),puz(z,j,k),g)) for e in range(wmu(z,k)))) for k in range(nW(z)+1))
def cth(z: Nat) -> Real:
    return 1/(2*pi*tht(z))
@table(mZL,mG,mG,4)
def rgg(z: Nat, i: Nat, j: Nat, g: Nat) -> Real:
    return cth(z)*cC(oQ(z,i),oI(z,i),oX(z,i),oY(z,i),oZ(z,i),oQ(z,j),oI(z,j),oX(z,j),oY(z,j),oZ(z,j),g) if j<=i and i<nG(z) and can(g,oF(z,i),oF(z,j))==g else 0
@table(mZL,mG,mU,4)
def rgs2(z: Nat, i: Nat, j: Nat, g: Nat) -> Real:
    return eeS(z,i,nG(z)+j,g)
@table(mZL,mG,mU,4)
def rgu(z: Nat, i: Nat, j: Nat, g: Nat) -> Real:
    return (kap(z)/tht(z)-1)*rgs2(z,i,j,g)-cth(z)*eeW(z,oQ(z,i),oI(z,i),oX(z,i),oY(z,i),oZ(z,i),j,g) if j<nU(z) and i<nG(z) and can(g,oF(z,i),oF(z,nG(z)+j))==g else 0
@table(mZL,mU,mU,4)
def ruu(z: Nat, i: Nat, j: Nat, g: Nat) -> Real:
    return (kap(z)-kap(z)*kap(z)/tht(z))*eeT(z,nG(z)+i,nG(z)+j,g)+(2*kap(z)/tht(z)-1)*eeM(z,nG(z)+i,j,g)-cth(z)*sum((sum((eeW(z,puq(z,i,k,e),pus(z,i,k),pux(z,i,k,e),puy(z,i,k,e),puz(z,i,k),j,g)) for e in range(wmu(z,k)))) for k in range(nW(z)+1)) if j<=i and i<nU(z) and can(g,oF(z,nG(z)+i),oF(z,nG(z)+j))==g else 0
def hgg(z: Nat, s: Nat, i: Nat, j: Nat) -> Real:
    return sum((had(s,g)*rgg(z,i,j,can(g,oF(z,i),oF(z,j)))) for g in range(4))
def huu(z: Nat, s: Nat, i: Nat, j: Nat) -> Real:
    return sum((had(s,g)*ruu(z,i,j,can(g,oF(z,nG(z)+i),oF(z,nG(z)+j)))) for g in range(4))
@table(mZL,4,mG,mG)
def mgg(z: Nat, s: Nat, i: Nat, j: Nat) -> Real:
    return hgg(z,s,i,j) if j<=i else hgg(z,s,j,i)
@table(mZL,4,mU,mU)
def muu(z: Nat, s: Nat, i: Nat, j: Nat) -> Real:
    return huu(z,s,i,j) if j<=i else huu(z,s,j,i)
@table(mZL,4,mG,mU)
def mgu(z: Nat, s: Nat, i: Nat, j: Nat) -> Real:
    return sum((had(s,g)*rgu(z,i,j,can(g,oF(z,i),oF(z,nG(z)+j)))) for g in range(4))
@table(mZL,4,mG,mU)
def mgs(z: Nat, s: Nat, i: Nat, j: Nat) -> Real:
    return sum((had(s,g)*rgs2(z,i,j,g)) for g in range(4))
@table(mZL,4,mG,mR)
def tMX(z: Nat, s: Nat, i: Nat, r: Nat) -> Real:
    return sum((mgu(z,s,i,k)*dXx(z,s,k,r)) for k in range(nU(z)))
@table(mZL,4,mG,mR)
def tSX(z: Nat, s: Nat, i: Nat, r: Nat) -> Real:
    return sum((mgs(z,s,i,k)*dXx(z,s,k,r)) for k in range(nU(z)))
@table(mZL,4,mU,mR)
def tUX(z: Nat, s: Nat, i: Nat, r: Nat) -> Real:
    return sum((muu(z,s,i,k)*dXx(z,s,k,r)) for k in range(nU(z)))
@table(mZL,4,mG,mR)
def tGY(z: Nat, s: Nat, i: Nat, r: Nat) -> Real:
    return sum((mgg(z,s,i,k)*dYy(z,s,k,r)) for k in range(nG(z)))
@table(mZL,4,mG,mR)
def tMG(z: Nat, s: Nat, i: Nat, r: Nat) -> Real:
    return 2*tMX(z,s,i,r)-tGY(z,s,i,r)
@table(mZL,4,mR,mR)
def tHH(z: Nat, s: Nat, i: Nat, j: Nat) -> Real:
    return sum((dXx(z,s,k,i)*tUX(z,s,k,j)) for k in range(nU(z)))+sum((dYy(z,s,k,i)*tMG(z,s,k,j)) for k in range(nG(z)))-sum((tSX(z,s,k,i)*tSX(z,s,k,j)) for k in range(nG(z))) if i<nRk(z,s) and j<nRk(z,s) else 0
@table(mZL,4,mG,mR)
def tNN(z: Nat, s: Nat, i: Nat, r: Nat) -> Real:
    return 2*(tMX(z,s,i,r)+tSX(z,s,i,r)+dYy(z,s,i,r)-tGY(z,s,i,r))+sum((dLz(z,s,k,i)*tHH(z,s,k,r)) for k in range(nRk(z,s)))
@table(mZL,4,mML,mG)
def tCs(z: Nat, s: Nat, a: Nat, k: Nat) -> Real:
    return 16*cofL(z,a,k-nC(z)) if irrL(z,a)==s and nC(z)<=k and k<nG(z) else 0
@table(mZL,4,mML,mG)
def tAC(z: Nat, s: Nat, a: Nat, k: Nat) -> Real:
    return sum((aaa(z,a,b)*tCs(z,s,b,k)) for b in range(nML(z)))
@table(mZL,4,mG,mG)
def tFF(z: Nat, s: Nat, i: Nat, j: Nat) -> Real:
    return dlt(i,j)-mgg(z,s,i,j)+sum((tNN(z,s,i,k)*dLz(z,s,k,j)) for k in range(nRk(z,s)))-sum((tCs(z,s,a,i)*tAC(z,s,a,j)) for a in range(nML(z)))
assert all((all((psd(nG(z),lambda i,j: tFF(z,s,i,j))) for s in range(4))) for z in range(mZL))  # fo1
def dFf(i: Nat) -> Nat: ...
def dFo(z: Nat, t: Nat, p: Nat, q: Nat) -> Nat: ...
def dFs(z: Nat, t: Nat, h: Nat, k: Nat) -> Nat: ...
def dFr(z: Nat, t: Nat, h: Nat) -> Nat: ...
def dF0(z: Nat, k: Nat) -> Real: ...
def dNm(z: Nat, a: Nat, b: Nat) -> Real: ...
@table(mZL,3,mML,mML,mF)
def fac(z: Nat, t: Nat, p: Nat, q: Nat, k: Nat) -> Nat:
    return 67108864+dFf(dFo(z,t,p,q)+k)*dFs(z,t,irxL(z,p,q),k)-32896*dFs(z,t,irxL(z,p,q),k) if k<dFr(z,t,irxL(z,p,q)) else 0
def vvf(x: Nat) -> Real:
    return (real(x)-67108864)/524288
def gram(z: Nat, t: Nat, p: Nat, q: Nat, r: Nat, s: Nat) -> Real:
    return (real(sum((fac(z,t,p,q,k)*fac(z,t,r,s,k)+4503599627370496) for k in range(dFr(z,t,irxL(z,p,q)))))-real(67108864*sum((fac(z,t,p,q,k)+fac(z,t,r,s,k)) for k in range(dFr(z,t,irxL(z,p,q))))))/274877906944 if irxL(z,p,q)==irxL(z,r,s) else 0
def glin(z: Nat, p: Nat, q: Nat) -> Real:
    return sum((dF0(z,k)*vvf(fac(z,1,p,q,k))) for k in range(dFr(z,1,0))) if irxL(z,p,q)==0 else 0
@table(mZL,mML,mML)
def sBQ(z: Nat, a: Nat, b: Nat) -> Real:
    return sum((2*gram(z,0,x,a,x,b)+2*gram(z,0,a,x,b,x)-gram(z,0,x,a,b,x)-gram(z,0,a,x,x,b)) for x in range(nML(z)))
@table(mZL,mML,mML)
def sBG(z: Nat, a: Nat, b: Nat) -> Real:
    return sum((gram(z,1,x,a,x,b)+3*gram(z,2,x,a,x,b)/2) for x in range(nML(z)))
def sZZ(z: Nat, a: Nat, b: Nat, c: Nat, d: Nat) -> Real:
    return gram(z,0,c,d,a,b)+(gram(z,1,c,a,b,d)-gram(z,2,c,a,b,d)/2)-gram(z,2,d,a,b,c)
def sZ2(z: Nat, a: Nat, b: Nat, c: Nat, d: Nat) -> Real:
    return sZZ(z,a,b,c,d)+sZZ(z,b,a,d,c)
def sCon(z: Nat) -> Real:
    return sum((dF0(z,k)*dF0(z,k)) for k in range(dFr(z,1,0)))+sum((sBQ(z,a,a)+2*dNm(z,a,a)) for a in range(nML(z)))
assert all((psd(nML(z),lambda a,b: dNm(z,a,b)) and psd(nML(z),lambda a,b: aaa(z,a,b)+sBQ(z,a,b)+dNm(z,a,b)-sBG(z,a,b)-2*glin(z,a,b))) for z in range(mZL))  # fs1
assert all((psd(2*nML(z),lambda p,q: dlt(p,q)-dlt(p%2,q%2)*ovlL(z,p//2,q//2))) for z in range(mZL))  # fs2
def dPa(z: Nat, h: Nat, i: Nat) -> Nat: ...
def dPb(z: Nat, h: Nat, i: Nat) -> Nat: ...
def dPi(z: Nat, a: Nat, b: Nat) -> Nat: ...
def nQ(z: Nat, h: Nat) -> Nat:
    return dNn(z,16+h)
assert all((all((0<nQ(z,h) and nQ(z,h)<=2000 and all((dPa(z,h,i)<nML(z) and dPb(z,h,i)<=dPa(z,h,i) and irxL(z,dPa(z,h,i),dPb(z,h,i))==h and dPi(z,dPa(z,h,i),dPb(z,h,i))==i) for i in range(nQ(z,h)))) for h in range(4)) and all((all((dPi(z,a,b)<nQ(z,irxL(z,a,b)) and dPa(z,irxL(z,a,b),dPi(z,a,b))==a and dPb(z,irxL(z,a,b),dPi(z,a,b))==b) for b in range(a+1))) for a in range(nML(z)))) for z in range(mZL))  # fq0
def sgs(s: Nat) -> Real:
    return 1 if s==0 else -1
def nuu(z: Nat, h: Nat, s: Nat, i: Nat) -> Real:
    return (1+sgs(s))/2 if dPa(z,h,i)==dPb(z,h,i) else 2
def erP(z: Nat, h: Nat, i: Nat) -> Real:
    return erEL(z,dPa(z,h,i))*erEL(z,dPb(z,h,i))
def shf(z: Nat, h: Nat) -> Real:
    return real(nQ(z,h))/1099511627776
def vmd(z: Nat, h: Nat, s: Nat, i: Nat) -> Real:
    return shf(z,h)*(1+erP(z,h,i)*erP(z,h,i)/4)+(1 if s==1 and dPa(z,h,i)==dPb(z,h,i) else 0)
def vmx(z: Nat, h: Nat, s: Nat, i: Nat, j: Nat) -> Real:
    return nuu(z,h,s,i)*nuu(z,h,s,j)*((eriL(z,dPa(z,h,i),dPa(z,h,j),dPb(z,h,i),dPb(z,h,j))+sgs(s)*eriL(z,dPa(z,h,i),dPb(z,h,j),dPb(z,h,i),dPa(z,h,j)))/2)
def zmx(z: Nat, h: Nat, s: Nat, i: Nat, j: Nat) -> Real:
    return (sZ2(z,dPa(z,h,i),dPb(z,h,i),dPa(z,h,j),dPb(z,h,j))+sgs(s)*sZ2(z,dPa(z,h,i),dPb(z,h,i),dPb(z,h,j),dPa(z,h,j)))/2
def vml(z: Nat, h: Nat, s: Nat, i: Nat, j: Nat) -> Nat:
    return rnb(vmx(z,h,s,i,j)+vmd(z,h,s,i)*dlt(i,j))
def zml(z: Nat, h: Nat, s: Nat, i: Nat, j: Nat) -> Nat:
    return rnb(zmx(z,h,s,i,j)/zsc(z)+4*shf(z,h)*dlt(i,j))
@table(mZL,4,2,mQ,mQ+1)
def chT(z: Nat, h: Nat, s: Nat, i: Nat, j: Nat) -> Nat:
    return (vml(z,h,s,i,j) if j<=i else zml(z,h,s,j-1,i)) if i<nQ(z,h) and j<=nQ(z,h) else 0
@table(mZL,4,2,mQ,mQ)
def chM(z: Nat, h: Nat, s: Nat, i: Nat, j: Nat) -> Nat:
    return chT(z,h,s,max(i,j),min(i,j))
@table(mZL,4,2,mQ,mQ)
def chZ(z: Nat, h: Nat, s: Nat, i: Nat, j: Nat) -> Nat:
    return chT(z,h,s,min(i,j),max(i,j)+1)
@table(mZL,4,2,mQ,mQ)
def chP(z: Nat, h: Nat, s: Nat, i: Nat, j: Nat) -> Nat:
    return dfin(sum(dhB(chM(z,h,s,i,k),chZ(z,h,s,j,k)) for k in range(nQ(z,h))),sum(dmB(chM(z,h,s,i,k),chZ(z,h,s,j,k)) for k in range(nQ(z,h))),sum(chM(z,h,s,i,k)+chZ(z,h,s,j,k) for k in range(nQ(z,h))),nQ(z,h),16384,2048) if i<nQ(z,h) and j<nQ(z,h) else 0
def chQ(z: Nat, h: Nat, s: Nat, i: Nat, j: Nat) -> Nat:
    return dfin(sum(dhB(chP(z,h,s,i,k),chM(z,h,s,j,k)) for k in range(nQ(z,h))),sum(dmB(chP(z,h,s,i,k),chM(z,h,s,j,k)) for k in range(nQ(z,h))),sum(chP(z,h,s,i,k)+chM(z,h,s,j,k) for k in range(nQ(z,h))),nQ(z,h),16384,2048)
def chr(m: Real, a: Nat, b: Nat) -> Nat:
    return rnb(m-(vvb(a)+vvb(b))/2) if 0<a and 0<b else 0
@table(mZL,4,2,mQ,mQ)
def chR(z: Nat, h: Nat, s: Nat, i: Nat, j: Nat) -> Nat:
    return chr(vvb(chM(z,h,s,i,j))/zsc(z)-14*shf(z,h)*dlt(i,j),chQ(z,h,s,i,j),chQ(z,h,s,j,i)) if j<=i and i<nQ(z,h) else 0
def chf(r: Nat, d: Nat, p: Nat) -> Nat:
    return srch((sqrt(max(vvb(r)-vvb(d),0.000000000001)) if p==0 else (vvb(r)-vvb(d))/vvl(p))*35184372088832+2251799813685248+0.5001237)
@table(mZL,4,2,mQ,mQ)
def chL(z: Nat, h: Nat, s: Nat, i: Nat, j: Nat) -> Nat:
    return chf(chR(z,h,s,i,j),dfin(sum(dhB(chL(z,h,s,i,k),chL(z,h,s,j,k)) for k in range(j)),sum(dmB(chL(z,h,s,i,k),chL(z,h,s,j,k)) for k in range(j)),sum(chL(z,h,s,i,k)+chL(z,h,s,j,k) for k in range(j)),j,16777216,2) if j<i else dfin(sum(dhB(chL(z,h,s,i,k),chL(z,h,s,i,k)) for k in range(j)),sum(dmB(chL(z,h,s,i,k),chL(z,h,s,i,k)) for k in range(j)),sum(chL(z,h,s,i,k)+chL(z,h,s,i,k) for k in range(j)),j,16777216,2),chL(z,h,s,j,j) if j<i else 0) if j<=i and i<nQ(z,h) else 0
def nea(a: Nat, b: Nat) -> Nat:
    return 1 if 0<a and 0<b and a<=b+6 and b<=a+6 else 0
assert all((all((all((all((all((0<chM(z,h,s,i,j) and 0<chZ(z,h,s,i,j) and 0<chP(z,h,s,i,j)) for j in range(nQ(z,h)))) for i in range(nQ(z,h)))) for s in range(2))) for h in range(4))) for z in range(mZL))  # fq1
assert all((all((all((all((all((nea(chR(z,h,s,i,j),dfin(sum(dhB(chL(z,h,s,i,k),chL(z,h,s,j,k)) for k in range(j+1)),sum(dmB(chL(z,h,s,i,k),chL(z,h,s,j,k)) for k in range(j+1)),sum(chL(z,h,s,i,k)+chL(z,h,s,j,k) for k in range(j+1)),j+1,16777216,2))==1) for j in range(i+1))) for i in range(nQ(z,h)))) for s in range(2))) for h in range(4))) for z in range(mZL))  # fq2
def nuZ(a: Nat) -> Real:
    return 4 if a==0 else (7 if a==1 else 1)
def nuX(t: Real, a: Nat, k: Nat) -> Real:
    return 0 if k==0 else ((t*(-1.559) if a==3 else (t*1.559 if a==4 else 0)) if k==1 else t*sZ(a))
def vnn(t: Real) -> Real:
    return sum((sum((nuZ(a)*nuZ(b)/sqrt(sum(((nuX(t,a,k)-nuX(t,b,k))**2) for k in range(3)))) for b in range(a))) for a in range(5))
def ons(z: Nat, b: Real) -> Real:
    return sum((sum((sum((sum((sQ(s)*sQ(r)*gP(b,2.5,dsq(0,sgy(g)*(geo(z)*sY(s)),geo(z)*sZ(s),0,sgy(h)*(geo(z)*sY(r)),geo(z)*sZ(r)))) for h in range(4))) for r in range(4))) for g in range(4))) for s in range(4))
def kon1(z: Nat) -> Real:
    return vnn(geo(z))-91*cc0(z)-sum((lV(z,l)*(7+ons(z,lB(z,l))/2)) for l in range(nL(z)))
def kon2(z: Nat) -> Real:
    return eps(z)-4*sum((rcs(z,s)) for s in range(4))
def lowE(z: Nat) -> Real:
    return kon1(z)+14*kon2(z)-sCon(z)

def dNv(k: Nat) -> Nat: ...
def dAm(i: Nat, j: Nat, a: Nat, b: Nat) -> Real: ...
nVi = dNv(0)
def kd(i: Nat, j: Nat) -> Real:
    return 1 if i==j else 0
@table(7,7,nVi,nVi)
def amT(i: Nat, j: Nat, a: Nat, b: Nat) -> Real:
    return dAm(i,j,a,b)+dAm(j,i,b,a)
@table(nVi,nVi,7,7)
def amV(a: Nat, b: Nat, i: Nat, j: Nat) -> Real:
    return amT(i,j,a,b)
@table(nVi,nVi,7,7)
def amW(a: Nat, b: Nat, i: Nat, j: Nat) -> Real:
    return 2*amT(i,j,a,b)-amT(j,i,a,b)
def sRp(a: Nat, b: Nat, c: Nat, d: Nat) -> Real:
    return 2*sum((sum((amV(a,b,i,j)*amW(c,d,i,j)) for j in range(7))) for i in range(7))
@table(7,7,7,7)
def sRh(i: Nat, j: Nat, k: Nat, l: Nat) -> Real:
    return sum((sum((amT(i,j,a,b)*amW(a,b,k,l)+amT(j,i,a,b)*amW(a,b,l,k)) for b in range(nVi))) for a in range(nVi))
@table(nVi,nVi)
def rhp(a: Nat, c: Nat) -> Real:
    return sum((sRp(a,b,c,b)) for b in range(nVi))
@table(7,7)
def rhh(j: Nat, l: Nat) -> Real:
    return sum((sRh(i,j,i,l)) for i in range(7))
def nrmC(u: Nat) -> Real:
    return 1+sum((rhh(j,j)) for j in range(7))/2
@table(7,nVi,7,nVi)
def cJJ(i: Nat, a: Nat, k: Nat, c: Nat) -> Real:
    return sum((sum((2*(amT(i,j,a,b)*amW(c,b,k,j)+amT(j,i,a,b)*amW(c,b,j,k))) for j in range(7))) for b in range(nVi))
@table(7,nVi,7,nVi)
def cKK(i: Nat, a: Nat, k: Nat, c: Nat) -> Real:
    return sum((sum((2*(amW(a,b,i,j)*amW(c,b,k,j))) for j in range(7))) for b in range(nVi))
def gOO(i: Nat, k: Nat, j: Nat, l: Nat) -> Real:
    return 4*kd(j,l)*kd(i,k)*nrmC(0)-2*kd(j,l)*rhh(k,i)-2*kd(i,l)*kd(k,j)*nrmC(0)+kd(i,l)*rhh(k,j)+kd(k,j)*rhh(l,i)-2*kd(i,k)*rhh(l,j)+sRh(k,l,i,j)
def gJJ(a: Nat, c: Nat, i: Nat, k: Nat) -> Real:
    return 2*kd(i,k)*rhp(a,c)-cJJ(k,a,i,c)
def gKK(a: Nat, k: Nat, i: Nat, c: Nat) -> Real:
    return cKK(k,a,i,c)-kd(i,k)*rhp(a,c)
def gHo(p: Nat, q: Nat, r: Nat, s: Nat) -> Real:
    return ((gOO(p,q,r,s) if s<7 else 0) if r<7 else (0 if s<7 else gJJ(r-7,s-7,p,q))) if q<7 else ((0 if s<7 else 2*amW(q-7,s-7,p,r)) if r<7 else (gKK(r-7,s,p,q-7) if s<7 else 0))
def gHv(a: Nat, q: Nat, r: Nat, s: Nat) -> Real:
    return ((0 if s<7 else gKK(a,q,r,s-7)) if r<7 else (2*amW(a,r-7,q,s) if s<7 else 0)) if q<7 else ((gJJ(a,q-7,r,s) if s<7 else 0) if r<7 else (0 if s<7 else sRp(a,r-7,q-7,s-7)))
def gTwo(p: Nat, q: Nat, r: Nat, s: Nat) -> Real:
    return gHo(p,q,r,s) if p<7 else gHv(p-7,q,r,s)
def gOne(p: Nat, q: Nat) -> Real:
    return (2*kd(p,q)*nrmC(0)-rhh(q,p) if q<7 else 0) if p<7 else (0 if q<7 else rhp(p-7,q-7))

def dDu(k: Nat) -> Nat: ...
def dQu(j: Nat, k: Nat) -> Real: ...
mZU = dDu(0)
mPU = dDu(1)
mMU = 7+nVi
mBU = dDu(2)
def nPU(z: Nat) -> Nat:
    return mPU
def nMU(z: Nat) -> Nat:
    return 7+nVi
def nBU(z: Nat) -> Nat:
    return mBU
def qwU(z: Nat, j: Nat) -> Real:
    return dQu(j,4)
def qaU(z: Nat, j: Nat) -> Real:
    return posv(dQu(j,0))
def qxU(z: Nat, j: Nat) -> Real:
    return dQu(j,1)
def qyU(z: Nat, j: Nat) -> Real:
    return dQu(j,2)
def qzU(z: Nat, j: Nat) -> Real:
    return dQu(j,3)
def kerU(z: Nat, s: Real, d: Real) -> Real:
    return gC(s,d)
def dCoU(z: Nat, c: Nat, j: Nat) -> Nat: ...
def dIrU(z: Nat, c: Nat) -> Nat: ...
def dPrU(z: Nat, a: Nat, i: Nat) -> Nat: ...
def dIxU(z: Nat, i: Nat, m: Nat) -> Nat: ...
def irrU(z: Nat, c: Nat) -> Nat:
    return dIrU(z,c)%4
def cofU(z: Nat, c: Nat, j: Nat) -> Real:
    return 2*vvc(dCoU(z,c,j))
@table(mZU,mPU)
def qfU(z: Nat, j: Nat) -> Nat:
    return flg(qxU(z,j),qyU(z,j))
@table(mZU,mMU)
def erEU(z: Nat, c: Nat) -> Real:
    return 8+4*sum((abs(vvc(dCoU(z,c,j)))) for j in range(nPU(z)))
def piU(z: Nat, a: Nat) -> Nat:
    return dPrU(z,a,0)
def pjU(z: Nat, a: Nat) -> Nat:
    return dPrU(z,a,1)
def pgU(z: Nat, a: Nat) -> Nat:
    return dPrU(z,a,2)%4
@table(mZU,mBU)
def bqU(z: Nat, a: Nat) -> Real:
    i = piU(z,a)
    j = pjU(z,a)
    return mulw(qwU(z,i),qaU(z,i),qwU(z,j),qaU(z,j),dsq(qxU(z,i),qyU(z,i),qzU(z,i),sgx(pgU(z,a))*qxU(z,j),sgy(pgU(z,a))*qyU(z,j),qzU(z,j)))*vol(qaU(z,i)+qaU(z,j))
@table(mZU,mBU)
def bsU(z: Nat, a: Nat) -> Real:
    return 1/(qaU(z,piU(z,a))+qaU(z,pjU(z,a)))
@table(mZU,mBU)
def bxU(z: Nat, a: Nat) -> Real:
    return mulc(qaU(z,piU(z,a)),qxU(z,piU(z,a)),qaU(z,pjU(z,a)),sgx(pgU(z,a))*qxU(z,pjU(z,a)))
@table(mZU,mBU)
def byU(z: Nat, a: Nat) -> Real:
    return mulc(qaU(z,piU(z,a)),qyU(z,piU(z,a)),qaU(z,pjU(z,a)),sgy(pgU(z,a))*qyU(z,pjU(z,a)))
@table(mZU,mBU)
def bzU(z: Nat, a: Nat) -> Real:
    return mulc(qaU(z,piU(z,a)),qzU(z,piU(z,a)),qaU(z,pjU(z,a)),qzU(z,pjU(z,a)))
@table(mZU,mBU)
def bflU(z: Nat, a: Nat) -> Nat:
    return bior(qfU(z,piU(z,a)),qfU(z,pjU(z,a)))
def sameU(z: Nat, i: Nat, g: Nat, j: Nat, h: Nat) -> Nat:
    return 1 if i==j and bnd(g,qfU(z,i))==bnd(h,qfU(z,i)) else 0
def prokU(z: Nat, i: Nat, j: Nat, g: Nat, a: Nat, d: Nat) -> Nat:
    return 1 if sameU(z,i,0,piU(z,a),d)==1 and sameU(z,j,g,pjU(z,a),xr(pgU(z,a),d))==1 or sameU(z,j,g,piU(z,a),d)==1 and sameU(z,i,0,pjU(z,a),xr(pgU(z,a),d))==1 else 0
assert all((nPU(z)<=1000 and all((all((dCoU(z,c,j)<=72057594037927936) for j in range(nPU(z)))) for c in range(nMU(z))) and all((all((dIxU(z,i,m)//4<nBU(z) and prokU(z,i,m//4,m%4,dIxU(z,i,m)//4,dIxU(z,i,m)%4)==1) for m in range(4*nPU(z)))) for i in range(nPU(z)))) for z in range(mZU))  # ft0U
@table(mZU,mBU,mBU,4)
def klU(z: Nat, a: Nat, b: Nat, g: Nat) -> Nat:
    return rna(bqU(z,a)*bqU(z,b)*kerU(z,bsU(z,a)+bsU(z,b),dsq(bxU(z,a),byU(z,a),bzU(z,a),sgx(g)*bxU(z,b),sgy(g)*byU(z,b),bzU(z,b)))) if b<=a and a<nBU(z) and can(g,bflU(z,a),bflU(z,b))==g else 0
def kcU(z: Nat, a: Nat, b: Nat, g: Nat) -> Nat:
    return klU(z,a,b,can(g,bflU(z,a),bflU(z,b)))
@table(mZU,mBU,4*mBU)
def kfU(z: Nat, a: Nat, e: Nat) -> Nat:
    return kcU(z,a,e//4,e%4) if e//4<=a else kcU(z,e//4,a,e%4)
assert all((all((all((0<kfU(z,a,e)) for e in range(4*nBU(z)))) for a in range(nBU(z)))) for z in range(mZU))  # ft1U
@table(mZU,mMU,4,4*mPU)
def cfnU(z: Nat, c: Nat, h: Nat, m: Nat) -> Nat:
    return flp(h,m%4,flp(irrU(z,c),m%4,dCoU(z,c,m//4)))
@table(mZU,4*mPU,4*mPU)
def ixnU(z: Nat, e: Nat, m: Nat) -> Nat:
    return 4*(dIxU(z,e//4,m)//4)+xr(dIxU(z,e//4,m)%4,e%4)
@table(mZU,mBU,mMU,4*mPU)
def taU(z: Nat, a: Nat, c: Nat, e: Nat) -> Nat:
    return dfin(sum(dhA(cfnU(z,c,0,m),kfU(z,a,ixnU(z,e,m))) for m in range(4*nPU(z))),sum(dmA(cfnU(z,c,0,m),kfU(z,a,ixnU(z,e,m))) for m in range(4*nPU(z))),sum(cfnU(z,c,0,m)+kfU(z,a,ixnU(z,e,m)) for m in range(4*nPU(z))),4*nPU(z),2097152,64) if a<nBU(z) and c<nMU(z) and e<4*nPU(z) and bnd(e%4,bflU(z,a))==e%4 else 0
@table(4,4*mPU)
def cnmU(f: Nat, e: Nat) -> Nat:
    return 4*(e//4)+bnd(e%4,f)
assert all((all((all((all((0<taU(z,a,c,cnmU(bflU(z,a),e))) for e in range(4*nPU(z)))) for c in range(nMU(z)))) for a in range(nBU(z)))) for z in range(mZU))  # ft2U
@table(mZU,mMU,mMU,mBU)
def tbU(z: Nat, a: Nat, c: Nat, b: Nat) -> Nat:
    return dfin(sum(dhA(cfnU(z,a,irrU(z,c),m),taU(z,b,c,cnmU(bflU(z,b),m))) for m in range(4*nPU(z))),sum(dmA(cfnU(z,a,irrU(z,c),m),taU(z,b,c,cnmU(bflU(z,b),m))) for m in range(4*nPU(z))),sum(cfnU(z,a,irrU(z,c),m)+taU(z,b,c,cnmU(bflU(z,b),m)) for m in range(4*nPU(z))),4*nPU(z),2097152,64) if c<=a and a<nMU(z) and b<nBU(z) else 0
@table(mZU,mMU,4,mPU,4*mPU)
def cgnU(z: Nat, d: Nat, h: Nat, i: Nat, m: Nat) -> Nat:
    return flp(h,dIxU(z,i,m)%4,cfnU(z,d,0,m))
@table(mZU,mMU,mMU)
def irxU(z: Nat, a: Nat, c: Nat) -> Nat:
    return xr(irrU(z,a),irrU(z,c))
@table(mZU,mMU,mMU,mMU,mPU)
def tcU(z: Nat, a: Nat, c: Nat, d: Nat, i: Nat) -> Nat:
    return dfin(sum(dhA(cgnU(z,d,irxU(z,a,c),i,m),tbU(z,a,c,ixnU(z,4*i,m)//4)) for m in range(4*nPU(z))),sum(dmA(cgnU(z,d,irxU(z,a,c),i,m),tbU(z,a,c,ixnU(z,4*i,m)//4)) for m in range(4*nPU(z))),sum(cgnU(z,d,irxU(z,a,c),i,m)+tbU(z,a,c,ixnU(z,4*i,m)//4) for m in range(4*nPU(z))),4*nPU(z),2097152,64) if c<=a and a<nMU(z) and d<nMU(z) and i<nPU(z) else 0
def tdU(z: Nat, a: Nat, c: Nat, b: Nat, d: Nat) -> Nat:
    return dfin(sum(dhA(dCoU(z,b,i),tcU(z,a,c,d,i)) for i in range(nPU(z))),sum(dmA(dCoU(z,b,i),tcU(z,a,c,d,i)) for i in range(nPU(z))),sum(dCoU(z,b,i)+tcU(z,a,c,d,i) for i in range(nPU(z))),nPU(z),2097152,64)
assert all((all((all((all((0<tbU(z,a,c,b)) for b in range(nBU(z))) and all((all((0<tcU(z,a,c,d,i)) for i in range(nPU(z)))) for d in range(nMU(z))) and all((all((irxU(z,a,c)!=irxU(z,b,d) or 0<tdU(z,a,c,b,d)) for b in range(d+1))) for d in range(nMU(z)))) for c in range(a+1))) for a in range(nMU(z)))) for z in range(mZU))  # ft3U
def eriU(z: Nat, a: Nat, c: Nat, b: Nat, d: Nat) -> Real:
    return 4*vva(tdU(z,max(a,c),min(a,c),min(b,d),max(b,d))) if irxU(z,a,c)==irxU(z,b,d) else 0
@table(mZU,4,mPU,mPU)
def ovpU(z: Nat, s: Nat, i: Nat, j: Nat) -> Real:
    return sum((had(s,g)*fS(qwU(z,i),qaU(z,i),qxU(z,i),qyU(z,i),qzU(z,i),qwU(z,j),qaU(z,j),qxU(z,j),qyU(z,j),qzU(z,j),g)) for g in range(4))
@table(mZU,mMU,mPU)
def ovhU(z: Nat, b: Nat, i: Nat) -> Real:
    return sum((ovpU(z,irrU(z,b),i,j)*cofU(z,b,j)) for j in range(nPU(z)))
@table(mZU,mMU,mMU)
def ovlU(z: Nat, a: Nat, b: Nat) -> Real:
    return sum((cofU(z,a,i)*ovhU(z,b,i)) for i in range(nPU(z))) if irrU(z,a)==irrU(z,b) else 0
def hEl(w: Real, a: Real, x: Real, y: Real, u: Real, v: Real, b: Real, p: Real, q: Real, r: Real) -> Real:
    return gT(w,a,v,b,dsq(x,y,u,p,q,r))-sum((nuZ(n)*(mulw(w,a,v,b,dsq(x,y,u,p,q,r))*vol(a+b)*gC(1/(a+b),dsq(mulc(a,x,b,p),mulc(a,y,b,q),mulc(a,u,b,r),nuX(1,n,0),nuX(1,n,1),nuX(1,n,2))))) for n in range(5))
@table(mZU,mPU,4,mPU,4)
def hPp(z: Nat, i: Nat, g: Nat, j: Nat, h: Nat) -> Real:
    return hEl(qwU(z,i),qaU(z,i),sgx(g)*qxU(z,i),sgy(g)*qyU(z,i),qzU(z,i),qwU(z,j),qaU(z,j),sgx(h)*qxU(z,j),sgy(h)*qyU(z,j),qzU(z,j))
@table(mZU,4,4,mPU,mPU)
def hSs(z: Nat, s: Nat, t: Nat, i: Nat, j: Nat) -> Real:
    return sum((had(s,g)/2*sum((had(t,h)/2*hPp(z,i,g,j,h)) for h in range(4))) for g in range(4))
@table(mZU,4,mPU,mMU)
def hSv(z: Nat, s: Nat, i: Nat, b: Nat) -> Real:
    return sum((cofU(z,b,j)*hSs(z,s,irrU(z,b),i,j)) for j in range(nPU(z)))
@table(mZU,mMU,mMU)
def hMo(z: Nat, a: Nat, b: Nat) -> Real:
    return sum((cofU(z,a,i)*hSv(z,irrU(z,a),i,b)) for i in range(nPU(z)))
def uTrm(e: Real, r: Real, g: Real) -> Real:
    return e*g+r*abs(g)
@table(mZU,mMU,mMU)
def uEr(z: Nat, a: Nat, b: Nat) -> Real:
    return erEU(z,a)*erEU(z,b)/4194304
@table(mZU,mMU,mMU)
def uTwo(z: Nat, p: Nat, q: Nat) -> Real:
    return sum((sum((uTrm(eriU(z,p,q,r,s),uEr(z,p,q)*uEr(z,r,s)+0.0000003,gTwo(p,q,r,s))) for s in range(7+nVi))) for r in range(7+nVi))
def uNum(z: Nat) -> Real:
    return vnn(1)*nrmC(0)+sum((sum((uTrm(hMo(z,p,q),0.000013,gOne(p,q))) for q in range(7+nVi))) for p in range(7+nVi))+sum((sum((uTwo(z,p,q)) for q in range(7+nVi))) for p in range(7+nVi))/2
assert all((all((all((abs(ovlU(z,a,b)-dlt(a,b))<=0.0000000000002 and abs(hMo(z,a,b))<=2000 and abs(uEr(z,a,b))<=2) for b in range(7+nVi))) for a in range(7+nVi))) for z in range(mZU))  # fu1
assert all((all((all((all((all((abs(eriU(z,a,b,c,d))<=16) for d in range(7+nVi))) for c in range(7+nVi))) for b in range(7+nVi))) for a in range(7+nVi))) for z in range(mZU))  # fu2
assert all((nVi<=103 and uNum(z)<(-71.22673)*nrmC(0)) for z in range(mZU))  # fu3
assert 0<mZU  # fu4

bits = 112
assert 0<mZL and dNn(0,7)==400 and -66.905<lowE(0)
assert 1<mZL and dNn(1,7)==500 and -69.9244<lowE(1)
assert 0<mZU
```

The certificate's arrays, by value or by size: dCoL: 2 × 44 × 33; dIrL: 2 × 44; dPrL: 2 × 1413 × 3; dIxL: 2 × 33 × 132; dOo: 2 × 459 × 7; dSi: 2 × 459; dLl: 2 × 24 × 4; dAx: 2 × 3 × 534; dXx: 2 × 4 × 98 × 82; dYy: 2 × 4 × 360 × 82; dLz: 2 × 4 × 82 × 360; dAa: 2 × 44 × 44; dFo: 2 × 3 × 44 × 44; dFs: 2 × 3 × 4 × 139; dFr = [[[23, 7, 6, 1], [129, 77, 87, 52], [88, 43, 47, 25]], [[20, 7, 5, 2], [139, 81, 89, 54], [93, 46, 50, 29]]]; dF0: 2 × 139; dNm: 2 × 44 × 44; dPa: 2 × 4 × 341; dPb: 2 × 4 × 341; dPi: 2 × 44 × 44; dNn: 2 × 20; dRr: 2 × 14; dFf: 630025; dDm = [2, 459, 360, 98, 47, 33, 44, 1413, 534, 82, 341, 139, 63999, 8399]; dCoU: 1 × 56 × 49; dIrU: 1 × 56; dPrU: 1 × 2565 × 3; dIxU: 1 × 49 × 196; dDu = [1, 49, 2565]; dQu: 49 × 5; dNv = [49]; dAm: 7 × 7 × 49 × 49.

## Proof

Comments that start with `-->` or `/->` are Lean's own output: what is new in the first goal and its hypotheses before the next tactic, apart from very long entries. In them, … is a subterm that hasn't changed since that goal or hypothesis was last shown.

```lean
-- Left out here: 1327 repetitive declarations (Config, unit, unitOf, …, overlap_wave).
section
open MeasureTheory QM
namespace BN

theorem nr_dil (t : ℝ) (ht : 0 < t) (l : List (ℝ × Space)) :
    nuclearRepulsion (dilated t l) = nuclearRepulsion l / t := by
  induction l with
  | nil => simp [dilated, nuclearRepulsion]
  | cons n r ih =>
    simp only [dilated, List.map_cons, nuclearRepulsion, List.map_map] at ih ⊢
    rw [ih, add_div, div_eq_mul_inv (List.sum _), ← List.sum_map_mul_right]
    congr 3
    funext m
    simp only [Function.comp, ← smul_sub, norm_smul, Real.norm_eq_abs, abs_of_pos ht]
    ring

theorem pot_dil (t s : ℝ) (ht : 0 < t) (hs : 0 < s) (l : List (ℝ × Space)) (x : Config 14) :
    (molecule 14 7 (dilated t l)).potential x = s * (molecule 14 7 (dilated (s * t) l)).potential (s • x) := by
  simp only [molecule]
  --> ⊢ coulomb (dilated t l) x + nuclearRepulsion (dilated t l) = s * (coulomb (dilated (s * t) l) (s • x) + nuclearRepulsion (dilated (s * t) l))
  rw [nr_dil t ht, nr_dil _ (mul_pos hs ht), mul_add]
  --> ⊢ coulomb (dilated t l) x + nuclearRepulsion l / t = s * coulomb (dilated (s * t) l) (s • x) + s * (nuclearRepulsion l / (s * t))
  congr 1
  --> ⊢ coulomb (dilated t l) x = s * coulomb (dilated (s * t) l) (s • x)
  · simp only [coulomb, Finset.mul_sum, mul_sub, dilated, List.map_map, ← List.sum_map_mul_left]
    --> ⊢ ∑ x_1, (∑ j < x_1, 1 / ‖x x_1 - x j‖ - (List.map ((fun n => n.1 / ‖x x_1 - n.2‖) ∘ fun n => (n.1, t • n.2)) l).sum) = ∑ x_1, (∑ i < x_1, s * (1 / ‖(s • x) x_1 - (s • x) i‖) - (List.map (fun b => s * ((fun n => n.1 / ‖(s • x) x_1 - n.2‖) ∘ fun n => (n.1, (s * t) • n.2)) b) l).sum)
    refine Finset.sum_congr rfl fun i _ => ?_
    --> i : Fin 14;  x✝ : i ∈ Finset.univ
    --> ⊢ ∑ j < i, 1 / ‖x i - x j‖ - (List.map ((fun n => n.1 / ‖x i - n.2‖) ∘ fun n => (n.1, t • n.2)) l).sum = ∑ i_1 < i, s * (1 / ‖(s • x) i - (s • x) i_1‖) - (List.map (fun b => s * ((fun n => n.1 / ‖(s • x) i - n.2‖) ∘ fun n => (n.1, (s * t) • n.2)) b) l).sum
    congr 1
    --> ⊢ ∑ j < i, 1 / ‖x i - x j‖ = ∑ i_1 < i, s * (1 / ‖(s • x) i - (s • x) i_1‖)
    · refine Finset.sum_congr rfl fun j _ => ?_
      --> j : Fin 14;  x✝ : j ∈ Finset.Iio i  ⊢ 1 / ‖x i - x j‖ = s * (1 / ‖(s • x) i - (s • x) j‖)
      simp only [Pi.smul_apply, ← smul_sub, norm_smul, Real.norm_eq_abs, abs_of_pos hs]
      --> ⊢ 1 / ‖x i - x j‖ = s * (1 / (s * ‖x i - x j‖))
      field_simp
    --> ⊢ (List.map ((fun n => n.1 / ‖x i - n.2‖) ∘ fun n => (n.1, t • n.2)) l).sum = (List.map (fun b => s * ((fun n => n.1 / ‖(s • x) i - n.2‖) ∘ fun n => (n.1, (s * t) • n.2)) b) l).sum
    · congr 2
      --> ⊢ … = fun b => …
      funext m
      --> m : ℝ × Space
      --> ⊢ ((fun n => n.1 / ‖x i - n.2‖) ∘ fun n => (n.1, t • n.2)) m = s * ((fun n => n.1 / ‖(s • x) i - n.2‖) ∘ fun n => (n.1, (s * t) • n.2)) m
      simp only [Function.comp, Pi.smul_apply, mul_smul, ← smul_sub, norm_smul, Real.norm_eq_abs, abs_of_pos hs]
      --> ⊢ m.1 / ‖x i - t • m.2‖ = s * (m.1 / (s * ‖x i - t • m.2‖))
      field_simp
  --> ⊢ nuclearRepulsion l / t = s * (nuclearRepulsion l / (s * t))
  · field_simp

theorem scale_state (t : ℝ) (ht : 0 < t) (ψ : Config 14 → ℝ)
    (h : (molecule 14 7 (dilated t nuclei)).IsState ψ) :
    ∃ T V : ℝ, 0 ≤ T ∧ (molecule 14 7 (dilated t nuclei)).energy ψ = T + V ∧
      ∀ s, 0 < s → curve (t / s) ≤ s ^ 2 * T + s * V := by
  have hT : Test ψ := ⟨h.1, h.2.1⟩
  have i1 : Integrable fun x => kinetic (fun _ => 1) ψ x := by
    simp only [kinetic_eq, gradSqOf]; /-> ⊢ Integrable (fun x => ∑ i, (∑ k, pd (unitOf i k) ψ x ^ 2) / (2 * 1)) volume -/ fun_prop
  --> i1 : Integrable (fun x => kinetic (fun x => 1) ψ x) volume
  have hw := (regular_molecule 14 7 (dilated t nuclei)).weight
  --> hw : Weight (molecule 14 7 (dilated t nuclei)).potential
  have i2 : Integrable fun x => (molecule 14 7 (dilated t nuclei)).potential x * ψ x ^ 2 := by fun_prop
  refine ⟨∫ x, kinetic (fun _ => 1) ψ x, ∫ x, (molecule 14 7 (dilated t nuclei)).potential x * ψ x ^ 2,
    integral_nonneg fun x => by unfold kinetic; positivity, integral_add i1 i2, fun s hs => ?_⟩
  --> s : ℝ;  hs : 0 < s
  --> ⊢ curve (t / s) ≤ (s ^ 2 * ∫ (x : Fin 14 → Space), kinetic (fun x => 1) ψ x) + s * ∫ (x : Fin 14 → Space), (molecule 14 7 (dilated t nuclei)).potential x * ψ x ^ 2
  have A := (regular_molecule 14 7 (dilated (t / s) nuclei)).le_groundEnergy_iff.1 le_rfl
  --> A : AtLeast (molecule 14 7 (dilated (t / s) nuclei)) (molecule 14 7 (dilated (t / s) nuclei)).groundEnergy
  have B := A (fun x => ψ (s • x)) ⟨h.1.comp (contDiff_const_smul s), h.2.1.comp_smul hs.ne'⟩
    (fun i j a b x => h.2.2.1 i j a b (s • x))
  --> B : (molecule 14 7 (dilated (t / s) nuclei)).groundEnergy * ∫ (x : Fin 14 → Space), ψ (s • x) ^ 2 ≤ (molecule 14 7 (dilated (t / s) nuclei)).energy fun x => ψ (s • x)
  have e1 : (molecule 14 7 (dilated (t / s) nuclei)).energy (fun x => ψ (s • x)) =
      ∫ x : Config 14, (fun y => s ^ 2 * kinetic (fun _ => 1) ψ y +
        s * ((molecule 14 7 (dilated t nuclei)).potential y * ψ y ^ 2)) (s • x) := by
    unfold Particles.energy
    --> ⊢ ∫ (x : Fin 14 → Space), kinetic ….mass (fun x => ψ (s • x)) x + (molecule 14 7 (dilated (t / s) nuclei)).potential x * (fun x => ψ (s • x)) x ^ 2 = …
    congr 1; funext x
    --> x : Fin 14 → Space
    --> ⊢ kinetic (molecule 14 7 (dilated (t / s) nuclei)).mass (fun x => ψ (s • x)) x + (molecule 14 7 (dilated (t / s) nuclei)).potential x * (fun x => ψ (s • x)) x ^ 2 = (fun y => s ^ 2 * kinetic (fun x => 1) ψ y + s * ((molecule 14 7 (dilated t nuclei)).potential y * ψ y ^ 2)) (s • x)
    rw [pot_dil (t / s) s (by positivity) hs, mul_div_cancel₀ _ hs.ne', mul_assoc]
    --> ⊢ … + s * (… (s • x) * (fun x => ψ (s • x)) x ^ 2) = (fun y => s ^ 2 * kinetic (fun x => 1) ψ y + s * ((molecule 14 7 (dilated t nuclei)).potential y * ψ y ^ 2)) (s • x)
    congr 1
    --> ⊢ … = s ^ 2 * kinetic (fun x => 1) ψ (s • x)
    simp only [kinetic, molecule, Finset.mul_sum, fderiv_comp_smul]
    --> ⊢ ∑ x_1, ∑ k, (s • fderiv ℝ ψ (s • x)) (Pi.single x_1 (EuclideanSpace.single k 1)) ^ 2 / (2 * 1) = ∑ x_1, ∑ i, s ^ 2 * ((fderiv ℝ ψ (s • x)) (Pi.single x_1 (EuclideanSpace.single i 1)) ^ 2 / (2 * 1))
    refine Finset.sum_congr rfl fun i _ => Finset.sum_congr rfl fun k _ => ?_
    --> i : Fin 14;  x✝¹ : i ∈ Finset.univ;  k : Fin 3;  x✝ : k ∈ Finset.univ
    --> ⊢ (s • fderiv ℝ ψ (s • x)) (Pi.single i (EuclideanSpace.single k 1)) ^ 2 / (2 * 1) = s ^ 2 * ((fderiv ℝ ψ (s • x)) (Pi.single i (EuclideanSpace.single k 1)) ^ 2 / (2 * 1))
    simp; /-> ⊢ (s * …) ^ 2 / 2 = s ^ 2 * ((fderiv ℝ ψ (s • x)) (Pi.single i (EuclideanSpace.single k 1)) ^ 2 / 2) -/ ring
  --> e1 : ((molecule 14 7 (dilated (t / s) nuclei)).energy fun x => ψ (s • x)) = ∫ (x : Config 14), (fun y => s ^ 2 * kinetic (fun x => 1) ψ y + s * ((molecule 14 7 (dilated t nuclei)).potential y * ψ y ^ 2)) (s • x)
  rw [e1, Measure.integral_comp_smul volume (fun y => s ^ 2 * kinetic (fun _ => 1) ψ y +
        s * ((molecule 14 7 (dilated t nuclei)).potential y * ψ y ^ 2)),
    Measure.integral_comp_smul volume (fun y => ψ y ^ 2), h.2.2.2,
    integral_add (i1.const_mul _) (i2.const_mul _), integral_const_mul, integral_const_mul] at B
  --> B : … * |(s ^ Module.finrank ℝ (Config 14))⁻¹| • 1 ≤ |(s ^ Module.finrank ℝ (Fin 14 → Space))⁻¹| • ((s ^ 2 * ∫ (a : Fin 14 → Space), kinetic (fun x => 1) ψ a) + s * ∫ (a : Fin 14 → Space), (molecule 14 7 (dilated t nuclei)).potential a * ψ a ^ 2)
  have p : 0 < |(s ^ Module.finrank ℝ (Config 14))⁻¹| := by positivity
  simp only [smul_eq_mul, mul_one] at B
  --> B : (molecule 14 7 (dilated (t / s) nuclei)).groundEnergy * |(s ^ Module.finrank ℝ (Config 14))⁻¹| ≤ |(s ^ Module.finrank ℝ (Fin 14 → Space))⁻¹| * ((s ^ 2 * ∫ (a : Fin 14 → Space), kinetic (fun x => 1) ψ a) + s * ∫ (a : Fin 14 → Space), (molecule 14 7 (dilated t nuclei)).potential a * ψ a ^ 2)
  rw [mul_comm] at B
  --> B : … * (molecule 14 7 (dilated (t / s) nuclei)).groundEnergy ≤ …
  exact le_of_mul_le_mul_left B p

theorem curve_bdd : BddBelow (curve '' Set.Icc 0.4 2.2) := …  -- left out, as it's proved elsewhere

def Near (U t : ℝ) : Prop := ∀ s, 1 / 2 ≤ s → s ≤ 3 / 2 → (1 ≤ s ∨ 0.41 ≤ t) →
  curve (t / s) ≤ U * (1 - (s - 1) ^ 2 - 0.000003)

theorem near_of (t0 U : ℝ) (h0 : t0 ∈ Set.Icc 0.4 2.2) (hU : curve t0 ≤ U) (hU' : U ≤ -10)
    (t : ℝ) (h1 : 0.4 ≤ t) (h2 : t ≤ 2) (h : curve t ≤ sInf (curve '' Set.Icc 0.4 2.2) + 1e-13) : Near U t := by
  have hm : ∀ t ∈ Set.Icc (0.4:ℝ) 2.2, sInf (curve '' Set.Icc 0.4 2.2) ≤ curve t :=
    fun t h => csInf_le curve_bdd ⟨t, h, rfl⟩
  generalize sInf (curve '' Set.Icc 0.4 2.2) = m at *
  --> m : ℝ;  h : curve t ≤ m + 1e-13;  hm : ∀ t ∈ Set.Icc 0.4 2.2, m ≤ curve t
  have mU := (hm t0 h0).trans hU
  --> mU : m ≤ U
  obtain ⟨ψ, hψ, hE⟩ : ∃ ψ, (molecule 14 7 (dilated t nuclei)).IsState ψ ∧
      (molecule 14 7 (dilated t nuclei)).energy ψ < m + 2e-13 := by
    by_contra! c
    --> c : ∀ (ψ : (Fin 14 → Space) → ℝ), (molecule 14 7 (dilated t nuclei)).IsState ψ → m + 2e-13 ≤ (molecule 14 7 (dilated t nuclei)).energy ψ
    --> ⊢ False
    have : _ ≤ curve t := (regular_molecule 14 7 _).le_groundEnergy_iff_states.2 c
    --> this : m + 2e-13 ≤ curve t
    linarith
  obtain ⟨T, V, hT, e, k⟩ := scale_state t (by linarith) ψ hψ
  --> T V : ℝ;  hT : 0 ≤ T;  e : (molecule 14 7 (dilated t nuclei)).energy ψ = T + V
  --> k : ∀ (s : ℝ), 0 < s → curve (t / s) ≤ s ^ 2 * T + s * V
  rw [e] at hE
  --> hE : T + V < m + 2e-13
  intro s s1 s2 s3
  --> s : ℝ;  s1 : 1 / 2 ≤ s;  s2 : s ≤ 3 / 2;  s3 : 1 ≤ s ∨ 0.41 ≤ t
  --> ⊢ curve (t / s) ≤ U * (1 - (s - 1) ^ 2 - 3e-6)
  have d1 : 2 * T + V ≤ -0.000002 * (T + V) := by
    have := (hm (t / 0.999999) ⟨by rw [le_div_iff₀ (by norm_num)]; /-> ⊢ 0.4 * 0.999999 ≤ t -/ linarith,
      by rw [div_le_iff₀ (by norm_num)]; linarith⟩).trans (k _ (by norm_num))
    --> this : m ≤ 0.999999 ^ 2 * T + 0.999999 * V
    linarith
  have d : (s ^ 2 - s) * (2 * T + V) ≤ -0.000002 * (T + V) := by
    have n : 0 ≤ -(T + V) := by linarith
    rcases le_or_gt 1 s with q | q
    --> q : 1 ≤ s
    · have a : 0 ≤ s ^ 2 - s := by nlinarith
      have b : 0 ≤ 1 - (s ^ 2 - s) := by nlinarith
      linarith [mul_le_mul_of_nonneg_left d1 a, mul_nonneg b n]
    --> q : s < 1
    · have t1 := s3.resolve_left q.not_ge
      --> t1 : 0.41 ≤ t
      have := (hm (t / 1.000001) ⟨by rw [le_div_iff₀ (by norm_num)]; /-> ⊢ 0.4 * 1.000001 ≤ t -/ linarith,
        by rw [div_le_iff₀ (by norm_num)]; linarith⟩).trans (k _ (by norm_num))
      --> this : m ≤ 1.000001 ^ 2 * T + 1.000001 * V
      have d2 : -(2 * T + V) ≤ -0.000002 * (T + V) := by linarith
      have a : 0 ≤ s - s ^ 2 := by nlinarith
      have b : 0 ≤ 1 - (s - s ^ 2) := by nlinarith
      linarith [mul_le_mul_of_nonneg_left d2 a, mul_nonneg b n]
  have k := k s (by linarith)
  --> k : curve (t / s) ≤ s ^ 2 * T + s * V
  have a : 0 ≤ 1 - (s - 1) ^ 2 - 0.000002 := by nlinarith
  have := mul_le_mul_of_nonneg_left (show T + V ≤ U + 2e-13 by linarith) a
  --> this : (1 - (s - 1) ^ 2 - 2e-6) * (T + V) ≤ (1 - (s - 1) ^ 2 - 2e-6) * (U + 2e-13)
  linarith [sq_nonneg (s - 1)]

theorem set_le (a : ℝ) (h : ∃ ε > 0, ∀ t ∈ Set.Icc (0.4:ℝ) 2.2,
    curve t ≤ sInf (curve '' Set.Icc 0.4 2.2) + ε → a ≤ t) : a ≤ 2.2 := by
  obtain ⟨ε, hε, h⟩ := h
  --> ε : ℝ;  hε : ε > 0;  h : ∀ t ∈ Set.Icc 0.4 2.2, curve t ≤ sInf (curve '' Set.Icc 0.4 2.2) + ε → a ≤ t
  obtain ⟨_, ⟨t, ht, rfl⟩, k⟩ := Real.lt_sInf_add_pos (s := curve '' Set.Icc 0.4 2.2)
    ⟨_, 1, ⟨by norm_num, by norm_num⟩, rfl⟩ hε
  --> t : ℝ;  ht : t ∈ Set.Icc 0.4 2.2;  k : curve t < sInf (curve '' Set.Icc 0.4 2.2) + ε
  exact (h t ht k.le).trans ht.2

theorem not_claim (b : ℝ) (hb : 2.2 < b) : ¬Claim b :=
  not_le.2 <| lt_of_le_of_lt (Real.sSup_le set_le (by norm_num)) hb

theorem claim_triv : Claim 0.4 := le_csSup ⟨_, set_le⟩ ⟨1, one_pos, fun _ h _ => h.1⟩

def Upto (U b : ℝ) : Prop := ∀ t, 0.4 ≤ t → Near U t → b ≤ t

theorem upto_start (U : ℝ) : Upto U 0.4 := fun _ h _ => h

theorem Upto.step {U lo a L : ℝ} (h : Upto U lo) (hL : L ≤ curve a) (hi r : ℝ)
    (c : U ≤ 0 ∧ 0 < a ∧ r ≤ 1 / 2 ∧ a * (1 - r) ≤ lo ∧ hi ≤ a * (1 + r) ∧ (a ≤ lo ∨ 0.41 ≤ lo) ∧
      U * (1 - r ^ 2 - 0.000003) < L) : Upto U hi := by
  obtain ⟨c1, c2, c3, c4, c5, c6, c7⟩ := c
  --> c1 : U ≤ 0;  c2 : 0 < a;  c3 : r ≤ 1 / 2;  c4 : a * (1 - r) ≤ lo;  c5 : hi ≤ a * (1 + r)
  --> c6 : a ≤ lo ∨ 0.41 ≤ lo;  c7 : U * (1 - r ^ 2 - 3e-6) < L
  intro t t1 n
  --> t : ℝ;  t1 : 0.4 ≤ t;  n : Near U t  ⊢ hi ≤ t
  have l := h t t1 n
  --> l : lo ≤ t
  by_contra! q
  --> q : t < hi  ⊢ False
  have s1 : 1 - r ≤ t / a := by rw [le_div_iff₀ c2]; /-> ⊢ (1 - r) * a ≤ t -/ linarith
  have s2 : t / a ≤ 1 + r := by rw [div_le_iff₀ c2]; /-> ⊢ t ≤ (1 + r) * a -/ linarith
  have := n (t / a) (by linarith) (by linarith)
    (c6.imp (fun k => by rw [le_div_iff₀ c2]; linarith) fun k => by linarith)
  --> this : curve (t / (t / a)) ≤ U * (1 - (t / a - 1) ^ 2 - 3e-6)
  rw [div_div_cancel₀ (by linarith)] at this
  --> this : curve a ≤ U * (1 - (t / a - 1) ^ 2 - 3e-6)
  have b : (t / a - 1) ^ 2 ≤ r ^ 2 := sq_le_sq' (by linarith) (by linarith)
  linarith [mul_le_mul_of_nonpos_left b c1]

theorem Upto.claim {U b t0 : ℝ} (h : Upto U b) (hU : curve t0 ≤ U)
    (c : 0.4 ≤ t0 ∧ t0 ≤ 2.2 ∧ U ≤ -10 ∧ b ≤ 2) : Claim b := by
  refine le_csSup ⟨_, set_le⟩ ⟨1e-13, by norm_num, fun t ht k => ?_⟩
  --> t : ℝ;  ht : t ∈ Set.Icc 0.4 2.2;  k : curve t ≤ sInf (curve '' Set.Icc 0.4 2.2) + 1e-13  ⊢ b ≤ t
  rcases le_total t 2 with q | q
  --> q : t ≤ 2
  · exact h t ht.1 (near_of t0 U ⟨c.1, c.2.1⟩ hU c.2.2.1 t ht.1 q k)
  --> q : 2 ≤ t
  · exact c.2.2.2.trans q
end BN
end

-- Module Poi
section
open MeasureTheory QM
namespace BN
open Filter Topology Real

lemma ibp {g h f : Space → ℝ} (v : Space) (hg : Slow g) (hh : Slow h) (hc : ContDiff ℝ 1 g)
    (hd : ∀ x, pd v g x = h x) (hf : Trial f) : ∫ x, g x * pd v f x = -∫ x, h x * f x := by
  have := by_parts_singular (g := fun _ : Unit => g) (h := h) (f := f) (fun _ => v) (∅ : Finset Unit)
    (fun _ x => x) (by simp) (fun _ => hg) (by fun_prop) hf
    (fun x _ => ⟨fun _ => hc.contDiffAt, by simp [hd]⟩)
  --> this : ∑ a, ∫ (x : Space), g x * pd v f x = -∫ (x : Space), h x * f x
  simpa using this

lemma pd_coord (k : Fin 3) (c : ℝ) (y : Space) : pd (unit k) (fun y : Space => y k - c) y = 1 := by
  have : HasFDerivAt (fun y : Space => y k - c) (EuclideanSpace.proj k : Space →L[ℝ] ℝ) y :=
    (EuclideanSpace.proj k : Space →L[ℝ] ℝ).hasFDerivAt.sub_const c
  simp [pd, this.fderiv, unit]

lemma pd_nsq (k : Fin 3) (x y : Space) : pd (unit k) (fun y : Space => ‖y - x‖ ^ 2) y = 2 * (y k - x k) := by
  have := ((hasFDerivAt_id (𝕜 := ℝ) y).sub_const x).norm_sq
  simp only [id] at this
  simp [pd, this.fderiv, unit, EuclideanSpace.inner_single_right]

lemma reg_ibp {f : Space → ℝ} (hf : Trial f) (hf' : ∀ k, Trial (pd (unit k) f)) (x : Space) {e : ℝ} (he : 0 < e) :
    ∫ y, (√(‖y - x‖ ^ 2 + e ^ 2))⁻¹ * ∑ k, pd (unit k) (pd (unit k) f) y =
      ∫ y, -3 * e ^ 2 * (√(‖y - x‖ ^ 2 + e ^ 2))⁻¹ ^ 5 * f y := by
  obtain ⟨K, hK⟩ : ∃ K : Space → ℝ, K = fun y => (√(‖y - x‖ ^ 2 + e ^ 2))⁻¹ := ⟨_, rfl⟩
  have hK' : ∀ y, (√(‖y - x‖ ^ 2 + e ^ 2))⁻¹ = K y := by simp [hK]
  simp only [hK']
  --> ⊢ ∫ (y : Space), K y * ∑ k, pd (unit k) (pd (unit k) f) y = ∫ (y : Space), -3 * e ^ 2 * K y ^ 5 * f y
  have n2 : ContDiff ℝ 1 fun y : Space => ‖y - x‖ ^ 2 := (contDiff_id.sub contDiff_const).norm_sq ℝ
  have c : ContDiff ℝ 1 K := hK ▸ ((n2.add contDiff_const).sqrt fun y => by positivity).inv fun y => by positivity
  have dK := c.differentiable one_ne_zero
  --> dK : Differentiable ℝ K
  have s : Slow K := ⟨c.continuous.measurable, e⁻¹, 0, fun y => by
    --> y : Space  ⊢ |K y| ≤ e⁻¹ * (1 + ‖y‖) ^ 0
    rw [← hK', abs_of_nonneg (by positivity), pow_zero, mul_one]
    --> ⊢ (√(‖y - x‖ ^ 2 + e ^ 2))⁻¹ ≤ e⁻¹
    exact inv_anti₀ he (le_sqrt_of_sq_le (by nlinarith [sq_nonneg ‖y - x‖]))⟩
  have d1 : ∀ k y, pd (unit k) K y = (y k - x k) * -K y ^ 3 := by
    intro k y
    --> k : Fin 3;  y : Space
    have p : 0 < ‖y - x‖ ^ 2 + e ^ 2 := by positivity
    have := pd_comp (v := unit k) (f := fun y : Space => ‖y - x‖ ^ 2) (x := y)
      ((((hasDerivAt_id' _).add_const (e ^ 2)).sqrt p.ne').fun_inv (by positivity)) (n2.differentiable one_ne_zero y)
    --> this : pd (unit k) (fun y => (√(‖y - x‖ ^ 2 + e ^ 2))⁻¹) y = -(1 / (2 * √(‖y - x‖ ^ 2 + e ^ 2))) / √(‖y - x‖ ^ 2 + e ^ 2) ^ 2 * pd (unit k) (fun y => ‖y - x‖ ^ 2) y
    rw [hK, this, pd_nsq]
    --> ⊢ -(1 / (2 * √(‖y - x‖ ^ 2 + e ^ 2))) / √(‖y - x‖ ^ 2 + e ^ 2) ^ 2 * (2 * (y.ofLp k - x.ofLp k)) = (y.ofLp k - x.ofLp k) * -(fun y => (√(‖y - x‖ ^ 2 + e ^ 2))⁻¹) y ^ 3
    have := sqrt_pos.2 p
    --> this : 0 < √(‖y - x‖ ^ 2 + e ^ 2)
    field_simp
  have d2 : ∀ k y, pd (unit k) (fun y => (y k - x k) * -K y ^ 3) y = 3 * (y k - x k) ^ 2 * K y ^ 5 - K y ^ 3 := by
    intro k y
    --> k : Fin 3;  y : Space
    rw [pd_mul (by fun_prop) (by fun_prop), pd_coord, pd_comp (f := K) (hasDerivAt_pow 3 _).fun_neg (dK y), d1]
    --> ⊢ 1 * -K y ^ 3 + (y.ofLp k - x.ofLp k) * (-(↑3 * K y ^ (3 - 1)) * ((y.ofLp k - x.ofLp k) * -K y ^ 3)) = …
    norm_num; /-> ⊢ -K y ^ 3 + (y.ofLp k - x.ofLp k) * (3 * K y ^ 2 * ((y.ofLp k - x.ofLp k) * K y ^ 3)) = … -/ ring
  have : ∀ k, ∫ y, K y * pd (unit k) (pd (unit k) f) y = ∫ y, (3 * (y k - x k) ^ 2 * K y ^ 5 - K y ^ 3) * f y := by
    intro k
    --> k : Fin 3
    rw [ibp _ s (by fun_prop) c (d1 k) (hf' k), ibp _ (by fun_prop) (by fun_prop) (by fun_prop) (d2 k) hf, neg_neg]
  simp only [Finset.mul_sum]
  --> ⊢ ∫ (y : Space), ∑ i, K y * pd (unit i) (pd (unit i) f) y = ∫ (y : Space), -3 * e ^ 2 * K y ^ 5 * f y
  rw [integral_finsetSum _ fun k _ => by have := hf' k; /-> k : Fin 3;  x✝ : k ∈ Finset.univ;  this : Trial (pd (unit k) f)  ⊢ Integrable (fun y => K y * pd (unit k) (pd (unit k) f) y) volume -/ fun_prop]
  --> ⊢ ∑ i, ∫ (a : Space), K a * pd (unit i) (pd (unit i) f) a = ∫ (y : Space), -3 * e ^ 2 * K y ^ 5 * f y
  simp only [this]
  --> ⊢ ∑ x_1, ∫ (y : Space), (3 * (y.ofLp x_1 - x.ofLp x_1) ^ 2 * K y ^ 5 - K y ^ 3) * f y = …
  rw [← integral_finsetSum _ fun k _ => by fun_prop]
  --> ⊢ ∫ (a : Space), ∑ i, (3 * (a.ofLp i - x.ofLp i) ^ 2 * K a ^ 5 - K a ^ 3) * f a = …
  congr 1; ext y
  --> y : Space
  --> ⊢ ∑ i, (3 * (y.ofLp i - x.ofLp i) ^ 2 * K y ^ 5 - K y ^ 3) * f y = -3 * e ^ 2 * K y ^ 5 * f y
  have : K y ^ 2 * (‖y - x‖ ^ 2 + e ^ 2) = 1 := by
    rw [← hK', inv_pow, sq_sqrt (by positivity)]; /-> ⊢ (‖y - x‖ ^ 2 + e ^ 2)⁻¹ * (‖y - x‖ ^ 2 + e ^ 2) = 1 -/ field_simp
  rw [EuclideanSpace.real_norm_sq_eq] at this
  --> this : K y ^ 2 * (∑ i, (y - x).ofLp i ^ 2 + e ^ 2) = 1
  simp only [Fin.sum_univ_three, PiLp.sub_apply] at this ⊢
  --> this : K y ^ 2 * ((y.ofLp 0 - x.ofLp 0) ^ 2 + (y.ofLp 1 - x.ofLp 1) ^ 2 + (y.ofLp 2 - x.ofLp 2) ^ 2 + e ^ 2) = 1
  --> ⊢ (3 * (y.ofLp 0 - x.ofLp 0) ^ 2 * K y ^ 5 - K y ^ 3) * f y + (3 * (y.ofLp 1 - x.ofLp 1) ^ 2 * K y ^ 5 - K y ^ 3) * f y + (3 * (y.ofLp 2 - x.ofLp 2) ^ 2 * K y ^ 5 - K y ^ 3) * f y = -3 * e ^ 2 * K y ^ 5 * f y
  linear_combination 3 * K y ^ 3 * f y * this

lemma poisson0 : ∃ c : ℝ, ∀ f : Space → ℝ, Trial f → (∀ k, Trial (pd (unit k) f)) → ∀ x,
    ∫ y, 1 / ‖y - x‖ * ∑ k, pd (unit k) (pd (unit k) f) y = c * f x := by
  refine ⟨∫ y : Space, -3 * (√(‖y‖ ^ 2 + 1))⁻¹ ^ 5, fun f hf hf' x => ?_⟩
  --> f : Space → ℝ;  hf : Trial f;  hf' : ∀ (k : Fin 3), Trial (pd (unit k) f);  x : Space
  --> ⊢ … = (∫ (y : Space), -3 * (√(‖y‖ ^ 2 + 1))⁻¹ ^ 5) * f x
  have hL : Rapid fun y => ∑ k, pd (unit k) (pd (unit k) f) y := by
    simp only [Fin.sum_univ_three]; have := hf' 0; have := hf' 1; have := hf' 2; /-> this✝¹ : Trial (pd (unit 0) f);  this✝ : Trial (pd (unit 1) f);  this : Trial (pd (unit 2) f)  ⊢ Rapid fun y => pd (unit 0) (pd (unit 0) f) y + pd (unit 1) (pd (unit 1) f) y + pd (unit 2) (pd (unit 2) f) y -/ fun_prop
  have R := fun e => reg_ibp hf hf' x (e := e)
  --> R : ∀ (e : ℝ), 0 < e → ∫ (y : Space), (√(‖y - x‖ ^ 2 + e ^ 2))⁻¹ * ∑ k, pd (unit k) (pd (unit k) f) y = ∫ (y : Space), -3 * e ^ 2 * (√(‖y - x‖ ^ 2 + e ^ 2))⁻¹ ^ 5 * f y
  obtain ⟨L, hL'⟩ : ∃ L : Space → ℝ, ∀ y, ∑ k, pd (unit k) (pd (unit k) f) y = L y := ⟨_, fun _ => rfl⟩
  simp only [hL'] at hL R ⊢
  --> hL : Rapid fun y => L y;  R : ∀ (e : ℝ), 0 < e → ∫ (y : Space), (√(‖y - x‖ ^ 2 + e ^ 2))⁻¹ * L y = …
  --> ⊢ ∫ (y : Space), 1 / ‖y - x‖ * L y = (∫ (y : Space), -3 * (√(‖y‖ ^ 2 + 1))⁻¹ ^ 5) * f x
  have mL := hL.measurable
  --> mL : Measurable fun y => L y
  have t1 : Tendsto (fun e : ℝ => ∫ y, (√(‖y - x‖ ^ 2 + e ^ 2))⁻¹ * L y) (𝓝[>] 0) (𝓝 (∫ y, 1 / ‖y - x‖ * L y)) := by
    have ae : ∀ᵐ y : Space, 0 < ‖y - x‖ := by
      filter_upwards [Measure.ae_ne volume x] with y hy using norm_pos_iff.2 (sub_ne_zero.2 hy)
    refine tendsto_integral_filter_of_dominated_convergence (fun y => ‖1 / ‖y - x‖ * L y‖)
      (.of_forall fun e => (by fun_prop : Measurable _).aestronglyMeasurable) (.of_forall fun e => ?_) (Integrable.norm (by fun_prop)) ?_
    --> e : ℝ  ⊢ ∀ᵐ (a : Space), ‖(√(‖a - x‖ ^ 2 + e ^ 2))⁻¹ * L a‖ ≤ ‖1 / ‖a - x‖ * L a‖
    · filter_upwards [ae] with y hy
      --> y : Space;  hy : 0 < ‖y - x‖  ⊢ ‖(√(‖y - x‖ ^ 2 + e ^ 2))⁻¹ * L y‖ ≤ ‖1 / ‖y - x‖ * L y‖
      rw [norm_mul, norm_mul, one_div, norm_inv, norm_inv, norm_norm, norm_of_nonneg (sqrt_nonneg _)]
      --> ⊢ (√(‖y - x‖ ^ 2 + e ^ 2))⁻¹ * ‖L y‖ ≤ ‖y - x‖⁻¹ * ‖L y‖
      gcongr
      --> ⊢ ‖y - x‖ ≤ √(‖y - x‖ ^ 2 + e ^ 2)
      exact le_sqrt_of_sq_le (by nlinarith [sq_nonneg e])
    --> ⊢ ∀ᵐ (a : Space), Tendsto (fun n => (√(‖a - x‖ ^ 2 + n ^ 2))⁻¹ * L a) (𝓝[>] 0) (𝓝 (1 / ‖a - x‖ * L a))
    · filter_upwards [ae] with y hy
      --> y : Space;  hy : 0 < ‖y - x‖
      --> ⊢ Tendsto (fun n => (√(‖y - x‖ ^ 2 + n ^ 2))⁻¹ * L y) (𝓝[>] 0) (𝓝 (1 / ‖y - x‖ * L y))
      have : ContinuousAt (fun e : ℝ => (√(‖y - x‖ ^ 2 + e ^ 2))⁻¹ * L y) 0 :=
        (ContinuousAt.inv₀ (by fun_prop) (by positivity)).mul continuousAt_const
      simpa using this.tendsto.mono_left nhdsWithin_le_nhds
  have cf : Continuous f := hf.continuous
  obtain ⟨C, hC⟩ := (by fun_prop : Rapid f).decay 0
  --> C : ℝ;  hC : ∀ (x : Space), (1 + ‖x‖) ^ 0 * |f x| ≤ C
  have t2 : Tendsto (fun e : ℝ => ∫ y : Space, -3 * (√(‖y‖ ^ 2 + 1))⁻¹ ^ 5 * f (x + e • y)) (𝓝[>] 0)
      (𝓝 (∫ y : Space, -3 * (√(‖y‖ ^ 2 + 1))⁻¹ ^ 5 * f x)) := by
    refine tendsto_integral_filter_of_dominated_convergence (fun y => ‖-3 * (√(‖y‖ ^ 2 + 1))⁻¹ ^ 5‖ * C)
      (.of_forall fun e => (by fun_prop : Measurable _).aestronglyMeasurable) (.of_forall fun e => .of_forall fun y => ?_) ?_ (.of_forall fun y => ?_)
    --> e : ℝ;  y : Space
    --> ⊢ ‖-3 * (√(‖y‖ ^ 2 + 1))⁻¹ ^ 5 * f (x + e • y)‖ ≤ ‖-3 * (√(‖y‖ ^ 2 + 1))⁻¹ ^ 5‖ * C
    · rw [norm_mul]; gcongr; /-> ⊢ ‖f (x + e • y)‖ ≤ C -/ simpa using hC _
    --> ⊢ Integrable (fun y => ‖-3 * (√(‖y‖ ^ 2 + 1))⁻¹ ^ 5‖ * C) volume
    · refine ((Integrable.const_mul ?_ _).norm).mul_const _
      --> ⊢ Integrable (fun x => (√(‖x‖ ^ 2 + 1))⁻¹ ^ 5) volume
      refine (integrable_rpow_neg_one_add_norm_sq (E := Space) (μ := volume) (r := 5) (by norm_num)).congr (.of_forall fun y => ?_)
      --> y : Space  ⊢ (fun x => (1 + ‖x‖ ^ 2) ^ (-5 / 2)) y = (fun x => (√(‖x‖ ^ 2 + 1))⁻¹ ^ 5) y
      simp only []
      --> ⊢ (1 + ‖y‖ ^ 2) ^ (-5 / 2) = (√(‖y‖ ^ 2 + 1))⁻¹ ^ 5
      rw [sqrt_eq_rpow, ← rpow_neg (by positivity), ← rpow_natCast _ 5, ← rpow_mul (by positivity), add_comm]
      --> ⊢ (‖y‖ ^ 2 + 1) ^ (-5 / 2) = (‖y‖ ^ 2 + 1) ^ (-(1 / 2) * ↑5)
      norm_num
    --> y : Space
    --> ⊢ Tendsto (fun n => -3 * (√(‖y‖ ^ 2 + 1))⁻¹ ^ 5 * f (x + n • y)) (𝓝[>] 0) (𝓝 (-3 * (√(‖y‖ ^ 2 + 1))⁻¹ ^ 5 * f x))
    · have : Continuous fun e : ℝ => -3 * (√(‖y‖ ^ 2 + 1))⁻¹ ^ 5 * f (x + e • y) := by fun_prop
      simpa using (this.tendsto 0).mono_left nhdsWithin_le_nhds
  rw [← integral_mul_const]
  --> ⊢ ∫ (y : Space), 1 / ‖y - x‖ * L y = ∫ (a : Space), -3 * (√(‖a‖ ^ 2 + 1))⁻¹ ^ 5 * f x
  refine tendsto_nhds_unique t1 (t2.congr' ?_)
  --> ⊢ (fun e => ∫ (y : Space), -3 * (√(‖y‖ ^ 2 + 1))⁻¹ ^ 5 * f (x + e • y)) =ᶠ[𝓝[>] 0] fun e => ∫ (y : Space), (√(‖y - x‖ ^ 2 + e ^ 2))⁻¹ * L y
  filter_upwards [self_mem_nhdsWithin] with e (he : 0 < e)
  --> e : ℝ;  he : 0 < e
  --> ⊢ ∫ (y : Space), -3 * (√(‖y‖ ^ 2 + 1))⁻¹ ^ 5 * f (x + e • y) = ∫ (y : Space), (√(‖y - x‖ ^ 2 + e ^ 2))⁻¹ * L y
  rw [R e he, ← integral_add_left_eq_self (fun y => -3 * e ^ 2 * (√(‖y - x‖ ^ 2 + e ^ 2))⁻¹ ^ 5 * f y) x]
  --> ⊢ … = ∫ (x_1 : Space), -3 * e ^ 2 * (√(‖x + x_1 - x‖ ^ 2 + e ^ 2))⁻¹ ^ 5 * f (x + x_1) ∂volume
  have := Measure.integral_comp_smul_of_nonneg (volume : Measure Space)
    (fun y => e ^ 3 * (-3 * e ^ 2 * (√(‖x + y - x‖ ^ 2 + e ^ 2))⁻¹ ^ 5 * f (x + y))) e (hR := he.le)
  --> this : ∫ (x_1 : Space), e ^ 3 * (-3 * e ^ 2 * (√(‖x + e • x_1 - x‖ ^ 2 + e ^ 2))⁻¹ ^ 5 * f (x + e • x_1)) = (e ^ Module.finrank ℝ Space)⁻¹ • ∫ (x_1 : Space), e ^ 3 * (-3 * e ^ 2 * (√(‖x + x_1 - x‖ ^ 2 + e ^ 2))⁻¹ ^ 5 * f (x + x_1))
  conv_rhs at this => rw [integral_const_mul, finrank_euclideanSpace_fin, smul_eq_mul, inv_mul_cancel_left₀ (by positivity)]
  --> this : … = ∫ (a : Space), -3 * e ^ 2 * (√(‖x + a - x‖ ^ 2 + e ^ 2))⁻¹ ^ 5 * f (x + a)
  rw [← this]
  --> ⊢ … = ∫ (x_1 : Space), e ^ 3 * (-3 * e ^ 2 * (√(‖x + e • x_1 - x‖ ^ 2 + e ^ 2))⁻¹ ^ 5 * f (x + e • x_1))
  congr 1; ext y
  --> y : Space  ⊢ … = e ^ 3 * (-3 * e ^ 2 * (√(‖x + e • y - x‖ ^ 2 + e ^ 2))⁻¹ ^ 5 * f (x + e • y))
  rw [add_sub_cancel_left, norm_smul, norm_of_nonneg he.le, show (e * ‖y‖) ^ 2 + e ^ 2 = e ^ 2 * (‖y‖ ^ 2 + 1) by ring,
    sqrt_mul (by positivity), sqrt_sq he.le]
  --> ⊢ … = e ^ 3 * (-3 * e ^ 2 * (e * √(‖y‖ ^ 2 + 1))⁻¹ ^ 5 * f (x + e • y))
  field_simp
end BN
end

-- Module Ni
section
open MeasureTheory QM Finset
namespace BN
set_option maxHeartbeats 40000
noncomputable section
def Good (f : Space → ℝ) : Prop := Differentiable ℝ f ∧ Trial f ∧ ∀ k, Trial (pd (unit k) f)
lemma pd_add' {f g : Space → ℝ} (hf : Differentiable ℝ f) (hg : Differentiable ℝ g) (v) :
    pd v (fun x => f x + g x) = fun x => pd v f x + pd v g x := by
  funext x; /-> x : Space  ⊢ pd v (fun x => f x + g x) x = pd v f x + pd v g x -/ simp [pd, fderiv_fun_add (hf x) (hg x)]
lemma pd_mul' {f g : Space → ℝ} (hf : Differentiable ℝ f) (hg : Differentiable ℝ g) (v) :
    pd v (fun x => f x * g x) = fun x => f x * pd v g x + g x * pd v f x := by
  funext x; simp [pd, fderiv_fun_mul (hf x) (hg x)]
lemma pd_smul' {f : Space → ℝ} (hf : Differentiable ℝ f) (c : ℝ) (v) :
    pd v (fun x => c * f x) = fun x => c * pd v f x := by
  funext x; /-> x : Space  ⊢ pd v (fun x => c * f x) x = c * pd v f x -/ simp [pd, fderiv_const_mul (hf x)]
lemma good_test {f : Space → ℝ} (h : Test f) : Good f :=
  ⟨h.smooth.differentiable (by simp), by fun_prop, fun k => by
    --> ⊢ Trial (pd (unit k) f)
    have : Test (pd (unit k) f) := by fun_prop
    exact this.trial⟩
lemma Good.smul {f} (h : Good f) (c : ℝ) : Good fun x => c * f x := by
  obtain ⟨a, b, d⟩ := h
  --> a : Differentiable ℝ f;  b : Trial f;  d : ∀ (k : Fin 3), Trial (pd (unit k) f)
  exact ⟨a.const_mul c, by fun_prop, fun k => by rw [pd_smul' a]; have := d k; generalize pd (unit k) f = u at *; /-> k : Fin 3;  u : Space → ℝ;  this : Trial u  ⊢ Trial fun x => c * u x -/ fun_prop⟩
def alg : NonUnitalSubalgebra ℝ (Space → ℝ) where
  carrier := {f | Good f}
  zero_mem' := good_test ⟨contDiff_const, HasCompactSupport.zero⟩
  add_mem' := by
    --> ⊢ ∀ {a b : Space → ℝ}, a ∈ {f | Good f} → b ∈ {f | Good f} → a + b ∈ {f | Good f}
    rintro f g ⟨a, b, c⟩ ⟨a', b', c'⟩
    --> f g : Space → ℝ;  a : Differentiable ℝ f;  b : Trial f;  c : ∀ (k : Fin 3), Trial (pd (unit k) f)
    --> a' : Differentiable ℝ g;  b' : Trial g;  c' : ∀ (k : Fin 3), Trial (pd (unit k) g)
    --> ⊢ f + g ∈ {f | Good f}
    show Good fun x => f x + g x
    refine ⟨a.add a', by fun_prop, fun k => ?_⟩
    --> k : Fin 3  ⊢ Trial (pd (unit k) fun x => f x + g x)
    rw [pd_add' a a']; have := c k; have := c' k
    --> this✝ : Trial (pd (unit k) f);  this : Trial (pd (unit k) g)
    --> ⊢ Trial fun x => pd (unit k) f x + pd (unit k) g x
    generalize pd (unit k) f = u at *; generalize pd (unit k) g = v at *; /-> u : Space → ℝ;  this✝ : Trial u;  v : Space → ℝ;  this : Trial v  ⊢ Trial fun x => u x + v x -/ fun_prop
  mul_mem' := by
    --> ⊢ ∀ {a b : Space → ℝ}, a ∈ {f | Good f} → b ∈ {f | Good f} → a * b ∈ {f | Good f}
    rintro f g ⟨a, b, c⟩ ⟨a', b', c'⟩
    --> f g : Space → ℝ;  a : Differentiable ℝ f;  b : Trial f;  c : ∀ (k : Fin 3), Trial (pd (unit k) f)
    --> a' : Differentiable ℝ g;  b' : Trial g;  c' : ∀ (k : Fin 3), Trial (pd (unit k) g)
    --> ⊢ f * g ∈ {f | Good f}
    show Good fun x => f x * g x
    refine ⟨a.mul a', by fun_prop, fun k => ?_⟩
    --> k : Fin 3  ⊢ Trial (pd (unit k) fun x => f x * g x)
    rw [pd_mul' a a']; have := c k; have := c' k
    --> this✝ : Trial (pd (unit k) f);  this : Trial (pd (unit k) g)
    --> ⊢ Trial fun x => f x * pd (unit k) g x + g x * pd (unit k) f x
    generalize pd (unit k) f = u at *; generalize pd (unit k) g = v at *; /-> u : Space → ℝ;  this✝ : Trial u;  v : Space → ℝ;  this : Trial v  ⊢ Trial fun x => f x * v x + g x * u x -/ fun_prop
  smul_mem' := fun c _ h => Good.smul h c
def Nice : Type := ↥alg
instance : NonUnitalCommRing Nice := inferInstanceAs (NonUnitalCommRing ↥alg)
instance : Module ℝ Nice := inferInstanceAs (Module ℝ ↥alg)
def Nice.f (u : Nice) : Space → ℝ := (show ↥alg from u).1
def Nice.of (f) (h : Good f) : Nice := (⟨f, h⟩ : ↥alg)
@[simp] lemma Nice.of_f (f h) : (Nice.of f h).f = f := rfl
@[ext] lemma Nice.ext {u v : Nice} (h : ∀ x, u.f x = v.f x) : u = v := Subtype.ext (funext h)
lemma Nice.good (u : Nice) : Good u.f := (show ↥alg from u).2
@[simp] lemma Nice.add_f (u v : Nice) (x) : (u + v).f x = u.f x + v.f x := rfl
@[simp] lemma Nice.sub_f (u v : Nice) (x) : (u - v).f x = u.f x - v.f x := rfl
@[simp] lemma Nice.mul_f (u v : Nice) (x) : (u * v).f x = u.f x * v.f x := rfl
@[simp] lemma Nice.smul_f (c : ℝ) (v : Nice) (x) : (c • v).f x = c * v.f x := rfl
@[simp] lemma Nice.zero_f (x) : (0 : Nice).f x = 0 := rfl
@[simp] lemma Nice.sum_f {ι} (s : Finset ι) (u : ι → Nice) (x) : (∑ i ∈ s, u i).f x = ∑ i ∈ s, (u i).f x := by
  classical induction s using Finset.induction <;> simp [*]
instance : IsScalarTower ℝ Nice Nice := ⟨fun a b c => by ext x; /-> x : Space  ⊢ ((a • b) • c).f x = (a • b • c).f x -/ simp [mul_assoc]⟩
instance : SMulCommClass ℝ Nice Nice := ⟨fun a b c => by ext x; /-> x : Space  ⊢ (a • b • c).f x = (b • a • c).f x -/ simp [mul_left_comm]⟩
@[fun_prop] lemma Nice.trial (u : Nice) : Trial u.f := u.good.2.1
@[fun_prop] lemma Nice.rapid (u : Nice) : Rapid u.f := u.trial.rapid
def Nice.d (u : Nice) (k : Fin 3) : Space → ℝ := pd (unit k) u.f
@[fun_prop] lemma Nice.trial_d (u : Nice) (k) : Trial (u.d k) := u.good.2.2 k
@[fun_prop] lemma Nice.rapid_d (u : Nice) (k) : Rapid (u.d k) := (u.trial_d k).rapid
lemma Nice.add_d (u v : Nice) (k x) : (u + v).d k x = u.d k x + v.d k x := congrFun (pd_add' u.good.1 v.good.1 _) x
lemma Nice.smul_d (c : ℝ) (v : Nice) (k x) : (c • v).d k x = c * v.d k x := congrFun (pd_smul' v.good.1 c _) x
abbrev Bil := Nice →ₗ[ℝ] Nice →ₗ[ℝ] ℝ
def mkSym (B : Nice → Nice → ℝ) (hs : ∀ u v, B u v = B v u) (ha : ∀ u v w, B (u + v) w = B u w + B v w)
    (hm : ∀ (c : ℝ) u v, B (c • u) v = c * B u v) : Bil :=
  LinearMap.mk₂ ℝ B ha hm (fun u v w => by rw [hs, ha, hs v, hs w]) (fun c u v => by rw [hs, hm, hs]; /-> ⊢ c * B u v = c • B u v -/ rfl)
def BS : Bil := mkSym (fun u v => ∫ x, u.f x * v.f x) (by simp [mul_comm])
  (fun u v w => by simp only [Nice.add_f, add_mul]; /-> ⊢ ∫ (x : Space), u.f x * w.f x + v.f x * w.f x = (∫ (x : Space), u.f x * w.f x) + ∫ (x : Space), v.f x * w.f x -/ exact integral_add (by fun_prop) (by fun_prop))
  (fun c u v => by simp [mul_assoc, integral_const_mul])
def BT : Bil := mkSym (fun u v => (∑ k, ∫ x, u.d k x * v.d k x) / 2) (by simp [mul_comm])
  (fun u v w => by
    --> ⊢ (∑ k, ∫ (x : Space), (u + v).d k x * w.d k x) / 2 = (∑ k, ∫ (x : Space), u.d k x * w.d k x) / 2 + (∑ k, ∫ (x : Space), v.d k x * w.d k x) / 2
    simp only [Nice.add_d, add_mul]; rw [← add_div, ← sum_add_distrib]; congr 2; funext k
    --> k : Fin 3
    --> ⊢ ∫ (x : Space), u.d k x * w.d k x + v.d k x * w.d k x = (∫ (x : Space), u.d k x * w.d k x) + ∫ (x : Space), v.d k x * w.d k x
    exact integral_add (by fun_prop) (by fun_prop))
  (fun c u v => by simp [Nice.smul_d, mul_assoc, integral_const_mul, ← mul_sum, mul_div_assoc])
lemma BS_eq (u v) : BS u v = ∫ x, u.f x * v.f x := rfl
lemma BT_eq (u v) : BT u v = (∑ k, ∫ x, u.d k x * v.d k x) / 2 := rfl
lemma BS_comm (u v) : BS u v = BS v u := by simp [BS_eq, mul_comm]
lemma BT_comm (u v) : BT u v = BT v u := by simp [BT_eq, mul_comm]
lemma BS_mul (w u v) : BS (w * u) v = BS (w * v) u := by simp only [BS_eq, Nice.mul_f]; congr 1; funext x; /-> x : Space  ⊢ w.f x * u.f x * v.f x = w.f x * v.f x * u.f x -/ ring
lemma BT_self (u) : BT u u = (∫ x, gradSq u.f x) / 2 := by
  rw [BT_eq, ← integral_finsetSum _ (fun k _ => by fun_prop)]; /-> ⊢ (∫ (a : Space), ∑ i, u.d i a * u.d i a) / 2 = (∫ (x : Space), gradSq u.f x) / 2 -/ simp [gradSq, Nice.d, sq]
lemma rapid2 (u v : Nice) : Rapid fun y : Config 2 => u.f (y 0) * v.f (y 1) := by
  have a := u.rapid; have b := v.rapid
  --> a : Rapid u.f;  b : Rapid v.f
  exact a.pair b
lemma int2 {w : Config 2 → ℝ} (hw : Weight w) (u v : Nice) : Integrable fun y : Config 2 => w y * (u.f (y 0) * v.f (y 1)) := by
  have : ∀ f : Config 2 → ℝ, Rapid f → Integrable fun y => w y * f y := fun f hf => by fun_prop
  exact this _ (rapid2 u v)
def BK (w : Config 2 → ℝ) (hw : Weight w) : Bil := LinearMap.mk₂ ℝ (fun u v => ∫ y, w y * (u.f (y 0) * v.f (y 1)))
  (fun u v t => by rw [← integral_add (int2 hw _ _) (int2 hw _ _)]; /-> ⊢ ∫ (y : Config 2), w y * ((u + v).f (y 0) * t.f (y 1)) = ∫ (a : Config 2), w a * (u.f (a 0) * t.f (a 1)) + w a * (v.f (a 0) * t.f (a 1)) -/ simp [add_mul, mul_add])
  (fun c u v => by simp only [Nice.smul_f, smul_eq_mul, ← integral_const_mul]; congr 1; funext y; /-> y : Config 2  ⊢ w y * (c * u.f (y 0) * v.f (y 1)) = c * (w y * (u.f (y 0) * v.f (y 1))) -/ ring)
  (fun u v t => by rw [← integral_add (int2 hw _ _) (int2 hw _ _)]; /-> ⊢ ∫ (y : Config 2), w y * (u.f (y 0) * (v + t).f (y 1)) = ∫ (a : Config 2), w a * (u.f (a 0) * v.f (a 1)) + w a * (u.f (a 0) * t.f (a 1)) -/ simp [mul_add])
  (fun c u v => by simp only [Nice.smul_f, smul_eq_mul, ← integral_const_mul]; congr 1; funext y; /-> y : Config 2  ⊢ w y * (u.f (y 0) * (c * v.f (y 1))) = c * (w y * (u.f (y 0) * v.f (y 1))) -/ ring)
lemma BK_eq (w hw u v) : BK w hw u v = ∫ y, w y * (u.f (y 0) * v.f (y 1)) := rfl
lemma BK_iter (w hw u v) : BK w hw u v = ∫ x, ∫ y, w ![x, y] * (u.f x * v.f y) :=
  (integral_two_particles (int2 hw u v)).1
lemma wcoul : Weight fun y : Config 2 => 1 / ‖y 0 - y 1‖ := by
  have : Onto fun y : Config 2 => y 0 - y 1 :=
    Onto.clm (ContinuousLinearMap.proj (R := ℝ) (φ := fun _ : Fin 2 => Space) 0 - ContinuousLinearMap.proj (R := ℝ) (φ := fun _ : Fin 2 => Space) 1) fun y => ⟨![y, 0], by simp⟩
  simp only [one_div]; exact Weight.inv_norm this
def BC : Bil := BK _ wcoul
lemma BC_eq (u v) : BC u v = ∫ x, ∫ y, u.f x * v.f y / ‖x - y‖ := by
  rw [BC, BK_iter]; /-> ⊢ ∫ (x : Space) (y : Space), 1 / ‖![x, y] 0 - ![x, y] 1‖ * (u.f x * v.f y) = … -/ simp [div_eq_inv_mul]
lemma BC_comm (u v) : BC u v = BC v u := by
  rw [BC_eq v u, BC, BK_eq, (integral_two_particles (int2 wcoul u v)).2]
  --> ⊢ ∫ (z : Space) (y : Space), 1 / ‖![y, z] 0 - ![y, z] 1‖ * (u.f (![y, z] 0) * v.f (![y, z] 1)) = ∫ (x : Space) (y : Space), v.f x * u.f y / ‖x - y‖
  congr 1; funext x; congr 1; funext y; simp [norm_sub_rev x y]; /-> x y : Space  ⊢ ‖y - x‖⁻¹ * (u.f y * v.f x) = v.f x * u.f y / ‖y - x‖ -/ ring
lemma good_gto {a : ℝ} (ha : 0 < a) (A l) : Good (gto a A l) := by
  refine ⟨?_, trial_gto ha .., fun k => ?_⟩
  --> ⊢ Differentiable ℝ (gto a A l)
  · unfold gto; simp only [EuclideanSpace.real_norm_sq_eq, Fin.prod_univ_three, Fin.sum_univ_three, PiLp.sub_apply]; /-> ⊢ Differentiable ℝ fun x => (x.ofLp 0 - A.ofLp 0) ^ l 0 * (x.ofLp 1 - A.ofLp 1) ^ l 1 * (x.ofLp 2 - A.ofLp 2) ^ l 2 * Real.exp (-a * ((x.ofLp 0 - A.ofLp 0) ^ 2 + (x.ofLp 1 - A.ofLp 1) ^ 2 + (x.ofLp 2 - A.ofLp 2) ^ 2)) -/ fun_prop
  --> k : Fin 3  ⊢ Trial (pd (unit k) (gto a A l))
  · rw [pd_gto]; /-> ⊢ Trial fun x => ↑(l k) * gto a A (Function.update l k (l k - 1)) x - 2 * a * gto a A (Function.update l k (l k + 1)) x -/ fun_prop (disch := assumption)
lemma rad1 : ∫ r in Set.Ioi (0:ℝ), r ^ 2 * (1 / r * ((4 * r ^ 2 - 6) * Real.exp (-r ^ 2))) = -1 := by
  have a := integral_rpow_mul_exp_neg_rpow (p := 2) (q := 3) (by norm_num) (by norm_num)
  --> a : ∫ (x : ℝ) in Set.Ioi 0, x ^ 3 * Real.exp (-x ^ 2) = 1 / 2 * Real.Gamma ((3 + 1) / 2)
  have b := integral_rpow_mul_exp_neg_rpow (p := 2) (q := 1) (by norm_num) (by norm_num)
  --> b : ∫ (x : ℝ) in Set.Ioi 0, x ^ 1 * Real.exp (-x ^ 2) = 1 / 2 * Real.Gamma ((1 + 1) / 2)
  have c := integrableOn_rpow_mul_exp_neg_rpow (p := 2) (s := 3) (by norm_num) (by norm_num)
  --> c : IntegrableOn (fun x => x ^ 3 * Real.exp (-x ^ 2)) (Set.Ioi 0) volume
  have d := integrableOn_rpow_mul_exp_neg_rpow (p := 2) (s := 1) (by norm_num) (by norm_num)
  --> d : IntegrableOn (fun x => x ^ 1 * Real.exp (-x ^ 2)) (Set.Ioi 0) volume
  have e := integral_sub (c.const_mul 4) (d.const_mul 6)
  --> e : ∫ (a : ℝ) in Set.Ioi 0, 4 * (a ^ 3 * Real.exp (-a ^ 2)) - 6 * (a ^ 1 * Real.exp (-a ^ 2)) = (∫ (a : ℝ) in Set.Ioi 0, 4 * (a ^ 3 * Real.exp (-a ^ 2))) - ∫ (a : ℝ) in Set.Ioi 0, 6 * (a ^ 1 * Real.exp (-a ^ 2))
  rw [integral_const_mul, integral_const_mul, a, b] at e
  --> e : … = 4 * (1 / 2 * Real.Gamma ((3 + 1) / 2)) - 6 * (1 / 2 * Real.Gamma ((1 + 1) / 2))
  norm_num at e
  --> e : ∫ (a : ℝ) in Set.Ioi 0, 4 * (a ^ 3 * Real.exp (-a ^ 2)) - 6 * (a * Real.exp (-a ^ 2)) = -1
  rw [← e]; refine setIntegral_congr_fun measurableSet_Ioi fun r (hr : 0 < r) => ?_
  --> r : ℝ;  hr : 0 < r  ⊢ … = 4 * (r ^ 3 * Real.exp (-r ^ 2)) - 6 * (r * Real.exp (-r ^ 2))
  field_simp
lemma rad0 (y : Space) : lap (gto 1 0 0) y = (4 * ‖y‖ ^ 2 - 6) * Real.exp (-‖y‖ ^ 2) := by
  rw [lap_gto]; simp [gto, Fin.sum_univ_three, Fin.prod_univ_three, EuclideanSpace.real_norm_sq_eq]; ring
lemma rad2 : ∫ y : Space, 1 / ‖y - 0‖ * lap (gto 1 0 0) y = -(4 * Real.pi) := by
  simp only [rad0, sub_zero]
  --> ⊢ ∫ (y : Space), 1 / ‖y‖ * ((4 * ‖y‖ ^ 2 - 6) * Real.exp (-‖y‖ ^ 2)) = -(4 * Real.pi)
  rw [integral_fun_norm_addHaar volume fun r : ℝ => 1 / r * ((4 * r ^ 2 - 6) * Real.exp (-r ^ 2))]
  --> ⊢ Module.finrank ℝ Space • volume.real (Metric.ball 0 1) • ∫ (y : ℝ) in Set.Ioi 0, y ^ (Module.finrank ℝ Space - 1) • (1 / y * ((4 * y ^ 2 - 6) * Real.exp (-y ^ 2))) = -(4 * Real.pi)
  simp only [finrank_euclideanSpace_fin, smul_eq_mul, Nat.add_one_sub_one, rad1, Measure.real, EuclideanSpace.volume_ball_fin_three]
  --> ⊢ 3 • ((ENNReal.ofReal 1 ^ 3 * ENNReal.ofReal (Real.pi * 4 / 3)).toReal * -1) = -(4 * Real.pi)
  rw [ENNReal.toReal_mul, ENNReal.toReal_ofReal (by positivity)]; simp; /-> ⊢ 3 * (Real.pi * 4 / 3) = 4 * Real.pi -/ ring
lemma poisson1 (u : Nice) (x) : ∫ y, 1 / ‖y - x‖ * lap u.f y = -(4 * Real.pi) * u.f x := by
  obtain ⟨c, hc⟩ := poisson0
  --> c : ℝ
  --> hc : ∀ (f : Space → ℝ), Trial f → (∀ (k : Fin 3), Trial (pd (unit k) f)) → ∀ (x : Space), ∫ (y : Space), 1 / ‖y - x‖ * ∑ k, pd (unit k) (pd (unit k) f) y = c * f x
  suffices c = -(4 * Real.pi) from this ▸ hc _ u.good.2.1 u.good.2.2 x
  --> ⊢ c = -(4 * Real.pi)
  have g := good_gto one_pos 0 0
  --> g : Good (gto 1 0 0)
  have h : ∫ y, 1 / ‖y - 0‖ * lap (gto 1 0 0) y = _ := hc _ g.2.1 g.2.2 0
  --> h : ∫ (y : Space), 1 / ‖y - 0‖ * lap (gto 1 0 0) y = c * gto 1 0 0 0
  rw [rad2] at h; /-> h : -(4 * Real.pi) = c * gto 1 0 0 0 -/ simpa [gto] using h.symm
lemma dual_T (s u : Nice) : 2 * BS s u ≤ BT u u + BC s s / (2 * Real.pi) := by
  have r (k) : Rapid (pd (unit k) (u.d k)) := by have := u.trial_d k; generalize u.d k = f at *; /-> f : Space → ℝ;  this : Trial f  ⊢ Rapid (pd (unit k) f) -/ fun_prop
  have hl : Rapid (lap u.f) := by
    have : lap u.f = fun x => pd (unit 0) (u.d 0) x + pd (unit 1) (u.d 1) x + pd (unit 2) (u.d 2) x := by
      funext x; /-> x : Space  ⊢ lap u.f x = pd (unit 0) (u.d 0) x + pd (unit 1) (u.d 1) x + pd (unit 2) (u.d 2) x -/ simp [lap, Fin.sum_univ_three, Nice.d]
    rw [this]; have := r 0; have := r 1; have := r 2; /-> this✝¹ : Rapid (pd (unit 0) (u.d 0));  this✝ : Rapid (pd (unit 1) (u.d 1));  this : Rapid (pd (unit 2) (u.d 2))  ⊢ Rapid fun x => pd (unit 0) (u.d 0) x + pd (unit 1) (u.d 1) x + pd (unit 2) (u.d 2) x -/ fun_prop
  have h := coulomb_tangent_le s.rapid (g := fun x => (-1/2) * lap u.f x) (by generalize lap u.f = f at *; /-> f : Space → ℝ;  hl : Rapid f  ⊢ Rapid fun x => -1 / 2 * f x -/ fun_prop)
  --> h : (2 * ∫ (x : Space) (y : Space), s.f x * (-1 / 2 * lap u.f y) / ‖x - y‖) - ∫ (x : Space) (y : Space), -1 / 2 * lap u.f x * (-1 / 2 * lap u.f y) / ‖x - y‖ ≤ ∫ (x : Space) (y : Space), s.f x * s.f y / ‖x - y‖
  have e (c : ℝ) (x) : ∫ y, c * ((-1/2) * lap u.f y) / ‖x - y‖ = 2 * Real.pi * (c * u.f x) := by
    have : ∀ y, c * ((-1/2) * lap u.f y) / ‖x - y‖ = (-c/2) * (1 / ‖y - x‖ * lap u.f y) := fun y => by rw [norm_sub_rev]; /-> y : Space  ⊢ c * (-1 / 2 * lap u.f y) / ‖y - x‖ = -c / 2 * (1 / ‖y - x‖ * lap u.f y) -/ ring
    simp only [this]; rw [integral_const_mul, poisson1]; /-> ⊢ -c / 2 * (-(4 * Real.pi) * u.f x) = 2 * Real.pi * (c * u.f x) -/ ring
  simp only [e, integral_const_mul] at h
  --> h : 2 * (2 * Real.pi * ∫ (a : Space), s.f a * u.f a) - 2 * Real.pi * ∫ (a : Space), -1 / 2 * lap u.f a * u.f a ≤ …
  have t : ∫ x, (-1/2) * lap u.f x * u.f x = BT u u := by
    have : ∀ x, (-1/2) * lap u.f x * u.f x = (-1/2) * ∑ k, u.f x * pd (unit k) (u.d k) x := fun x => by
      --> x : Space  ⊢ -1 / 2 * lap u.f x * u.f x = -1 / 2 * ∑ k, u.f x * pd (unit k) (u.d k) x
      simp only [lap, Nice.d, ← mul_sum]; /-> ⊢ (-1 / 2 * ∑ k, pd (unit k) (pd (unit k) u.f) x) * u.f x = -1 / 2 * (u.f x * ∑ k, pd (unit k) (pd (unit k) u.f) x) -/ ring
    simp only [this]; rw [integral_const_mul, integral_finsetSum _ (fun k _ => by have := r k; fun_prop), BT_eq]
    --> ⊢ -1 / 2 * ∑ i, ∫ (a : Space), u.f a * pd (unit i) (u.d i) a = (∑ k, ∫ (x : Space), u.d k x * u.d k x) / 2
    simp only [fun k => by_parts (f := u.f) (by fun_prop) (u.trial_d k) (unit k), sum_neg_distrib]
    --> ⊢ -1 / 2 * -∑ x, ∫ (x_1 : Space), pd (unit x) u.f x_1 * u.d x x_1 = (∑ k, ∫ (x : Space), u.d k x * u.d k x) / 2
    simp only [Nice.d]; /-> ⊢ -1 / 2 * -∑ x, ∫ (x_1 : Space), pd (unit x) u.f x_1 * pd (unit x) u.f x_1 = (∑ x, ∫ (x_1 : Space), pd (unit x) u.f x_1 * pd (unit x) u.f x_1) / 2 -/ ring
  rw [t, ← BS_eq, ← BC_eq] at h
  --> h : 2 * (2 * Real.pi * (BS s) u) - 2 * Real.pi * (BT u) u ≤ (BC s) s
  rw [← sub_le_iff_le_add', le_div_iff₀ (by positivity)]; /-> ⊢ (2 * (BS s) u - (BT u) u) * (2 * Real.pi) ≤ (BC s) s -/ linarith
end
end BN
end

-- Module SG
section
open MeasureTheory QM Finset Numerics
namespace BN
set_option maxHeartbeats 100000
noncomputable section
@[simp] lemma Nice.neg_f (u : Nice) (x) : (-u).f x = -u.f x := rfl
@[ext] structure Gs where
  (w a x y z : ℝ)
  pos : 0 < a
lemma posv_pos (a) : 0 < posv a := by unfold posv; /-> ⊢ 0 < if a > 0 then a else 1 -/ split_ifs <;> simp_all
namespace Gs
def c (g : Gs) : Space := !₂[g.x, g.y, g.z]
def dd (g h : Gs) : ℝ := dsq g.x g.y g.z h.x h.y h.z
def mul (g h : Gs) : Gs := ⟨mulw g.w g.a h.w h.a (g.dd h), g.a + h.a, mulc g.a g.x h.a h.x, mulc g.a g.y h.a h.y, mulc g.a g.z h.a h.z, add_pos g.pos h.pos⟩
def img (g : Gs) (γ : ℕ) : Gs := ⟨g.w, g.a, sgx γ * g.x, sgy γ * g.y, g.z, g.pos⟩
def q (g : Gs) : ℝ := g.w * vol g.a
end Gs
def el (g : Gs) : Nice := Nice.of _ ((good_gto g.pos g.c 0).smul g.w)
lemma el_gto (g r) : (el g).f r = g.w * gto g.a g.c 0 r := rfl
lemma el_f (g r) : (el g).f r = g.w * Real.exp (-g.a * ‖r - g.c‖ ^ 2) := by simp [el_gto, gto]
lemma nsq3 (r s : Space) : ‖r - s‖ ^ 2 = (r 0 - s 0) ^ 2 + (r 1 - s 1) ^ 2 + (r 2 - s 2) ^ 2 := by
  simp [EuclideanSpace.real_norm_sq_eq, Fin.sum_univ_three]
lemma dsq_eq (x y z X Y Z) : dsq x y z X Y Z = (x - X) ^ 2 + (y - Y) ^ 2 + (z - Z) ^ 2 := by simp [dsq, sqr, sq]
lemma dd_eq (g h : Gs) : g.dd h = ‖g.c - h.c‖ ^ 2 := by simp [nsq3, Gs.dd, dsq_eq, Gs.c]
lemma el_xyz (g r) : (el g).f r = g.w * Real.exp (-g.a * ((r 0 - g.x) ^ 2 + (r 1 - g.y) ^ 2 + (r 2 - g.z) ^ 2)) := by
  rw [el_f, nsq3]; rfl
lemma el_mul (g h : Gs) : el g * el h = el (g.mul h) := by
  ext r; simp only [Nice.mul_f, el_xyz, Gs.mul, mulw, mulc, Gs.dd, dsq_eq]
  --> r : Space  ⊢ (long)
  have := (add_pos g.pos h.pos).ne'
  --> this : g.a + h.a ≠ 0  ⊢ (long)
  rw [mul_mul_mul_comm, mul_assoc (g.w * h.w), ← Real.exp_add, ← Real.exp_add]; congr 2; field_simp; /-> ⊢ (-(g.a * ((r.ofLp 0 - g.x) ^ 2 + (r.ofLp 1 - g.y) ^ 2 + (r.ofLp 2 - g.z) ^ 2)) + -(h.a * ((r.ofLp 0 - h.x) ^ 2 + (r.ofLp 1 - h.y) ^ 2 + (r.ofLp 2 - h.z) ^ 2))) * (g.a + h.a) = -(g.a * h.a * ((g.x - h.x) ^ 2 + (g.y - h.y) ^ 2 + (g.z - h.z) ^ 2)) + -((r.ofLp 0 * (g.a + h.a) - (g.a * g.x + h.a * h.x)) ^ 2 + (r.ofLp 1 * (g.a + h.a) - (g.a * g.y + h.a * h.y)) ^ 2 + (r.ofLp 2 * (g.a + h.a) - (g.a * g.z + h.a * h.z)) ^ 2) -/ ring
lemma ov0 (a A b B) : qm_overlap a A 0 b B 0 = Real.exp (-(a * b / (a + b)) * (A - B) ^ 2) * √(Real.pi / (a + b)) := by
  simp [qm_overlap, qm_product, qm_expansion]
lemma ov3 {a b : ℝ} (hp : 0 < a + b) (A B : Space) : ∏ k, qm_overlap a (A k) 0 b (B k) 0 = Real.exp (-(a * b / (a + b)) * ‖A - B‖ ^ 2) * vol (a + b) := by
  simp only [ov0, Fin.prod_univ_three, nsq3, mul_add, Real.exp_add, vol, pw32]
  have := Real.mul_self_sqrt (show 0 ≤ Real.pi / (a + b) by positivity)
  --> this : √(Real.pi / (a + b)) * √(Real.pi / (a + b)) = Real.pi / (a + b)  ⊢ (long)
  generalize √(Real.pi / (a + b)) = s at *; rw [← this]; ring
lemma BS_el (g h : Gs) : BS (el g) (el h) = gS g.w g.a h.w h.a (g.dd h) := by
  have hp := add_pos g.pos h.pos
  --> hp : 0 < g.a + h.a
  simp only [BS_eq, el_gto, mul_mul_mul_comm g.w _ h.w, integral_const_mul]
  --> ⊢ g.w * h.w * ∫ (a : Space), gto g.a g.c 0 a * gto h.a h.c 0 a = gS g.w g.a h.w h.a (g.dd h)
  rw [gto_overlap hp]; simp only [Pi.zero_apply, ov3 hp, gS, mulw, dd_eq]; /-> ⊢ g.w * h.w * (Real.exp (-(g.a * h.a / (g.a + h.a)) * ‖g.c - h.c‖ ^ 2) * vol (g.a + h.a)) = g.w * h.w * Real.exp (-(g.a * h.a / (g.a + h.a)) * ‖g.c - h.c‖ ^ 2) * vol (g.a + h.a) -/ ring
lemma BT_el (g h : Gs) : BT (el g) (el h) = gT g.w g.a h.w h.a (g.dd h) := by
  have hp := add_pos g.pos h.pos
  --> hp : 0 < g.a + h.a
  have d (g : Gs) (k x) : (el g).d k x = g.w * pd (unit k) (gto g.a g.c 0) x := congrFun (pd_smul' (good_gto g.pos _ _).1 _ _) x
  have s (A B) : qm_slopes g.a A 0 h.a B 0 = 2 * (g.a * h.a / (g.a + h.a)) * (1 - 2 * (g.a * h.a / (g.a + h.a)) * (A - B) ^ 2) * qm_overlap g.a A 0 h.a B 0 := by
    simp [qm_slopes, qm_overlap, qm_product, qm_expansion]; field_simp; /-> ⊢ g.a * h.a * (2 * g.a * h.a * (A - B) * (B - A) + (g.a + h.a)) = g.a * h.a * (g.a + h.a - 2 * g.a * h.a * (A - B) ^ 2) -/ ring
  have o : gS g.w g.a h.w h.a (g.dd h) = g.w * h.w * ∏ k, qm_overlap g.a (g.c k) 0 h.a (h.c k) 0 := by
    simp only [ov3 hp, gS, mulw, dd_eq]; /-> ⊢ g.w * h.w * Real.exp (-(g.a * h.a / (g.a + h.a)) * ‖g.c - h.c‖ ^ 2) * vol (g.a + h.a) = g.w * h.w * (Real.exp (-(g.a * h.a / (g.a + h.a)) * ‖g.c - h.c‖ ^ 2) * vol (g.a + h.a)) -/ ring
  simp only [BT_eq, d, mul_mul_mul_comm g.w _ h.w, integral_const_mul, gto_slopes hp, gT, o]
  --> ⊢ (∑ x, g.w * h.w * ∏ x_1, if x_1 = x then qm_slopes g.a (g.c.ofLp x_1) (0 x_1) h.a (h.c.ofLp x_1) (0 x_1) else qm_overlap g.a (g.c.ofLp x_1) (0 x_1) h.a (h.c.ofLp x_1) (0 x_1)) / 2 = g.a * h.a / (g.a + h.a) * (3 - 2 * (g.a * h.a / (g.a + h.a)) * g.dd h) * (g.w * h.w * ∏ x, qm_overlap g.a (g.c.ofLp x) 0 h.a (h.c.ofLp x) 0)
  simp [Fin.sum_univ_three, Fin.prod_univ_three, s, dd_eq, nsq3]; ring
lemma pw32_mul {a b : ℝ} (ha : 0 ≤ a) : pw32 (a * b) = pw32 a * pw32 b := by simp only [pw32, Real.sqrt_mul ha]; ring
lemma conv_el (g : Gs) {b : ℝ} (hb : 0 ≤ b) (X : Space) :
    ∫ y, (el g).f y * Real.exp (-b * ‖y - X‖ ^ 2) = g.q * gP b (1 / g.a) (‖g.c - X‖ ^ 2) := by
  have ha := g.pos
  --> ha : 0 < g.a
  have hp : 0 < g.a + b := by positivity
  have (y : Space) : Real.exp (-b * ‖y - X‖ ^ 2) = gto b X 0 y := by simp [gto]
  simp only [this, el_gto, mul_assoc g.w, integral_const_mul]; rw [gto_overlap hp]
  --> ⊢ g.w * ∏ k, qm_overlap g.a (g.c.ofLp k) (0 k) b (X.ofLp k) (0 k) = g.q * gP b (1 / g.a) (‖g.c - X‖ ^ 2)
  simp only [Pi.zero_apply, ov3 hp, Gs.q, gP, vol]
  --> ⊢ g.w * (Real.exp (-(g.a * b / (g.a + b)) * ‖g.c - X‖ ^ 2) * pw32 (Real.pi / (g.a + b))) = g.w * pw32 (Real.pi / g.a) * (pw32 (1 / (1 + b * (1 / g.a))) * Real.exp (-(b * (1 / (1 + b * (1 / g.a)))) * ‖g.c - X‖ ^ 2))
  rw [show Real.pi / (g.a + b) = Real.pi / g.a * (1 / (1 + b * (1 / g.a))) by field_simp, pw32_mul (by positivity),
    show g.a * b / (g.a + b) = b * (1 / (1 + b * (1 / g.a))) by field_simp]
  --> ⊢ g.w * (… * (pw32 (Real.pi / g.a) * pw32 (1 / (1 + b * (1 / g.a))))) = g.w * pw32 (Real.pi / g.a) * (pw32 (1 / (1 + b * (1 / g.a))) * Real.exp (-(b * (1 / (1 + b * (1 / g.a)))) * ‖g.c - X‖ ^ 2))
  ring
lemma wgauss {b : ℝ} (hb : 0 ≤ b) : Weight fun y : Config 2 => Real.exp (-b * ‖y 0 - y 1‖ ^ 2) := by
  have : Slow fun y : Config 2 => Real.exp (-b * ‖y 0 - y 1‖ ^ 2) :=
    ⟨by fun_prop, 1, 0, fun y => by simp; positivity⟩
  exact this.weight
lemma BG_el {b : ℝ} (hb : 0 ≤ b) (g h : Gs) : BK _ (wgauss hb) (el g) (el h) = g.q * h.q * gP b (1 / g.a + 1 / h.a) (g.dd h) := by
  have h1 := g.pos; have h2 := h.pos
  --> h1 : 0 < g.a;  h2 : 0 < h.a
  have e (x : Space) : ∫ y, Real.exp (-b * ‖x - y‖ ^ 2) * ((el g).f x * (el h).f y) = h.q * pw32 (1 / (1 + b * (1 / h.a))) * ((el g).f x * Real.exp (-(b * (1 / (1 + b * (1 / h.a)))) * ‖x - h.c‖ ^ 2)) := by
    have (y : Space) : Real.exp (-b * ‖x - y‖ ^ 2) * ((el g).f x * (el h).f y) = (el g).f x * ((el h).f y * Real.exp (-b * ‖y - x‖ ^ 2)) := by
      rw [norm_sub_rev]; /-> ⊢ Real.exp (-b * ‖y - x‖ ^ 2) * ((el g).f x * (el h).f y) = … -/ ring
    simp only [this]; rw [integral_const_mul, conv_el h hb, norm_sub_rev]; simp only [gP]; /-> ⊢ (el g).f x * (h.q * (pw32 (1 / (1 + b * (1 / h.a))) * …)) = h.q * pw32 (1 / (1 + b * (1 / h.a))) * ((el g).f x * Real.exp (-(b * (1 / (1 + b * (1 / h.a)))) * ‖x - h.c‖ ^ 2)) -/ ring
  rw [BK_iter]; simp only [Matrix.cons_val_zero, Matrix.cons_val_one, e]
  --> ⊢ ∫ (x : Space), h.q * pw32 (1 / (1 + b * (1 / h.a))) * ((el g).f x * Real.exp (-(b * (1 / (1 + b * (1 / h.a)))) * ‖x - h.c‖ ^ 2)) = …
  rw [integral_const_mul, conv_el g (by positivity), dd_eq]; simp only [gP]
  --> ⊢ … * (g.q * (pw32 (1 / (1 + b * (1 / (1 + b * (1 / h.a))) * (1 / g.a))) * Real.exp (-(b * (1 / (1 + b * (1 / h.a))) * (1 / (1 + b * (1 / (1 + b * (1 / h.a))) * (1 / g.a)))) * ‖g.c - h.c‖ ^ 2))) = g.q * h.q * (pw32 (1 / (1 + b * (1 / g.a + 1 / h.a))) * Real.exp (-(b * (1 / (1 + b * (1 / g.a + 1 / h.a)))) * ‖g.c - h.c‖ ^ 2))
  rw [show 1 / (1 + b * (1 / g.a + 1 / h.a)) = (1 / (1 + b * (1 / h.a))) * (1 / (1 + b * (1 / (1 + b * (1 / h.a))) * (1 / g.a))) by field_simp; /-> ⊢ g.a * (h.a + b) + b * h.a = g.a * h.a + b * (h.a + g.a) -/ ring,
    pw32_mul (a := 1 / (1 + b * (1 / h.a))) (by positivity), ← mul_assoc b]
  --> ⊢ … = g.q * h.q * (pw32 (1 / (1 + b * (1 / h.a))) * pw32 (1 / (1 + b * (1 / (1 + b * (1 / h.a))) * (1 / g.a))) * Real.exp (-(b * (1 / (1 + b * (1 / h.a))) * (1 / (1 + b * (1 / (1 + b * (1 / h.a))) * (1 / g.a)))) * ‖g.c - h.c‖ ^ 2))
  ring
lemma gC_eq {s d : ℝ} (hs : 0 < s) : gC s d = 2 / √(Real.pi * s) * boys 0 (d / s) := by
  unfold gC; split_ifs with h
  --> h : d < 1e-16  ⊢ 2 / √(Real.pi * s) * boys 0 (d / s) = 2 / √(Real.pi * s) * boys 0 (d / s)
  · rfl
  --> h : ¬d < 1e-16  ⊢ erf √(d / s) / √d = 2 / √(Real.pi * s) * boys 0 (d / s)
  have hd : 0 < d := lt_of_lt_of_le (by norm_num) (not_lt.1 h)
  have := intervalIntegral.smul_integral_comp_mul_left (a := 0) (b := 1) (fun t => Real.exp (-t ^ 2)) √(d / s)
  --> this : √(d / s) • ∫ (x : ℝ) in 0..1, Real.exp (-(√(d / s) * x) ^ 2) = ∫ (x : ℝ) in √(d / s) * 0..√(d / s) * 1, Real.exp (-x ^ 2)
  simp only [mul_zero, mul_one, mul_pow, Real.sq_sqrt (div_pos hd hs).le, smul_eq_mul] at this
  --> this : √(d / s) * ∫ (x : ℝ) in 0..1, Real.exp (-(d / s * x ^ 2)) = ∫ (x : ℝ) in 0..√(d / s), Real.exp (-x ^ 2)
  simp only [erf, boys, ← this, mul_zero, pow_zero, one_mul, neg_mul]
  --> ⊢ 2 / √Real.pi * (√(d / s) * ∫ (x : ℝ) in 0..1, Real.exp (-(d / s * x ^ 2))) / √d = 2 / √(Real.pi * s) * ∫ (t : ℝ) in 0..1, Real.exp (-(d / s * t ^ 2))
  rw [Real.sqrt_div hd.le, Real.sqrt_mul Real.pi_pos.le]; /-> ⊢ 2 / √Real.pi * (√d / √s * …) / √d = 2 / (√Real.pi * √s) * … -/ field_simp
lemma nsq3' (X : Space) : X 0 ^ 2 + X 1 ^ 2 + X 2 ^ 2 = ‖X‖ ^ 2 := by
  rw [EuclideanSpace.norm_sq_eq, Fin.sum_univ_three]; simp
lemma hg0 (p : ℝ) (P x : Space) : hermiteGauss p ![0,0,0] (P - x) = gto p P 0 x := by
  rw [show (![0,0,0] : Fin 3 → ℕ) = 0 by decide]
  --> ⊢ hermiteGauss p 0 (P - x) = gto p P 0 x
  have (y : ℝ) : qm_gauss_derivative 0 p y = 1 := by
    unfold qm_gauss_derivative; /-> ⊢ (if 0 = 0 then 1 else -2 * p * if 0 = 1 then y else y * qm_gauss_derivative (0 - 1) p y + ↑(0 - 1) * qm_gauss_derivative (0 - 2) p y) = 1 -/ first | (simp; done) | (simp; unfold qm_gauss_coefficient; simp)
  simp [hermiteGauss, gto, this, norm_sub_rev]
lemma BN_el (g : Gs) (C : Space) : ∫ x, 1 / ‖x - C‖ * (el g).f x = g.q * gC (1 / g.a) (‖g.c - C‖ ^ 2) := by
  have h1 := g.pos
  --> h1 : 0 < g.a
  have J := hermiteGauss_coulomb (p := g.a) (P := g.c) (l := ![0,0,0]) (C := C) h1
  --> J : ∫ (x : Space), 1 / ‖x - C‖ * hermiteGauss g.a ![0, 0, 0] (g.c - x) = 2 * Real.pi / g.a * hermiteCoulomb 0 g.a ![0, 0, 0] (g.c - C)
  rw [hermiteCoulomb_zero, nsq3'] at J
  --> J : … = 2 * Real.pi / g.a * ((-2 * g.a) ^ 0 * boys 0 (g.a * ‖g.c - C‖ ^ 2))
  simp only [hg0, pow_zero, one_mul] at J
  --> J : ∫ (x : Space), 1 / ‖x - C‖ * gto g.a g.c 0 x = 2 * Real.pi / g.a * boys 0 (g.a * ‖g.c - C‖ ^ 2)
  simp only [el_gto, mul_left_comm _ g.w, integral_const_mul]
  --> ⊢ g.w * ∫ (a : Space), 1 / ‖a - C‖ * gto g.a g.c 0 a = g.q * gC (1 / g.a) (‖g.c - C‖ ^ 2)
  rw [J, gC_eq (by positivity), show ‖g.c - C‖ ^ 2 / (1 / g.a) = g.a * ‖g.c - C‖ ^ 2 by field_simp, mul_one_div]
  --> ⊢ g.w * (2 * Real.pi / g.a * boys 0 (g.a * ‖g.c - C‖ ^ 2)) = g.q * (2 / √(Real.pi / g.a) * boys 0 (g.a * ‖g.c - C‖ ^ 2))
  have : 0 < √(Real.pi / g.a) := by positivity
  simp only [Gs.q, vol, pw32]; /-> ⊢ … = g.w * (Real.pi / g.a * √(Real.pi / g.a)) * … -/ field_simp
lemma BC_el (g h : Gs) : BC (el g) (el h) = g.q * h.q * gC (1 / g.a + 1 / h.a) (g.dd h) := by
  have h1 := g.pos; have h2 := h.pos
  --> h1 : 0 < g.a;  h2 : 0 < h.a
  have J := hermiteGauss_repulsion (p := g.a) (P := g.c) (l := ![0,0,0]) (m := ![0,0,0]) (q := h.a) (Q := h.c) h1 h2
  --> J : ∫ (x : Space) (y : Space), hermiteGauss g.a ![0, 0, 0] (g.c - x) * hermiteGauss h.a ![0, 0, 0] (h.c - y) / ‖x - y‖ = 2 * Real.pi ^ 2 * √(Real.pi / (g.a + h.a)) / (g.a * h.a) * ((-1) ^ (![0, 0, 0] 0 + ![0, 0, 0] 1 + ![0, 0, 0] 2) * hermiteCoulomb 0 (g.a * h.a / (g.a + h.a)) (![0, 0, 0] + ![0, 0, 0]) (g.c - h.c))
  rw [show (![0,0,0] + ![0,0,0] : Fin 3 → ℕ) = ![0,0,0] by decide, hermiteCoulomb_zero, nsq3',
    show (![0,0,0] : Fin 3 → ℕ) 0 + (![0,0,0] : Fin 3 → ℕ) 1 + (![0,0,0] : Fin 3 → ℕ) 2 = 0 from rfl] at J
  --> J : … = … * ((-1) ^ 0 * ((-2 * (g.a * h.a / (g.a + h.a))) ^ 0 * boys 0 (g.a * h.a / (g.a + h.a) * ‖g.c - h.c‖ ^ 2)))
  simp only [hg0, pow_zero, one_mul] at J
  --> J : ∫ (x : Space) (y : Space), gto g.a g.c 0 x * gto h.a h.c 0 y / ‖x - y‖ = … * …
  simp only [BC_eq, el_gto, mul_mul_mul_comm g.w _ h.w, mul_div_assoc (g.w * h.w), integral_const_mul]
  --> ⊢ g.w * h.w * ∫ (a : Space) (a_1 : Space), gto g.a g.c 0 a * gto h.a h.c 0 a_1 / ‖a - a_1‖ = …
  rw [J, gC_eq (by positivity), dd_eq]
  --> ⊢ g.w * h.w * (2 * Real.pi ^ 2 * √(Real.pi / (g.a + h.a)) / (g.a * h.a) * boys 0 (g.a * h.a / (g.a + h.a) * ‖g.c - h.c‖ ^ 2)) = g.q * h.q * (2 / √(Real.pi * (1 / g.a + 1 / h.a)) * boys 0 (‖g.c - h.c‖ ^ 2 / (1 / g.a + 1 / h.a)))
  have b : ‖g.c - h.c‖ ^ 2 / (1 / g.a + 1 / h.a) = g.a * h.a / (g.a + h.a) * ‖g.c - h.c‖ ^ 2 := by field_simp; /-> ⊢ ‖g.c - h.c‖ ^ 2 * (g.a + h.a) = ‖g.c - h.c‖ ^ 2 * (h.a + g.a) -/ ring
  have k : 2 * Real.pi ^ 2 * √(Real.pi / (g.a + h.a)) / (g.a * h.a) = vol g.a * vol h.a * (2 / √(Real.pi * (1 / g.a + 1 / h.a))) := by
    rw [show Real.pi / (g.a + h.a) = Real.pi / g.a * (Real.pi / h.a) / (Real.pi * (1 / g.a + 1 / h.a)) by field_simp; /-> ⊢ h.a + g.a = g.a + h.a -/ ring,
      Real.sqrt_div (by positivity), Real.sqrt_mul (by positivity)]
    --> ⊢ 2 * Real.pi ^ 2 * (√(Real.pi / g.a) * √(Real.pi / h.a) / √(Real.pi * (1 / g.a + 1 / h.a))) / (g.a * h.a) = …
    simp only [vol, pw32]; /-> ⊢ … = Real.pi / g.a * √(Real.pi / g.a) * (Real.pi / h.a * √(Real.pi / h.a)) * … -/ ring
  rw [b, k]; simp only [Gs.q]; /-> ⊢ g.w * h.w * (vol g.a * vol h.a * (2 / √(Real.pi * (1 / g.a + 1 / h.a))) * …) = g.w * vol g.a * (h.w * vol h.a) * (… * boys 0 (g.a * h.a / (g.a + h.a) * ‖g.c - h.c‖ ^ 2)) -/ ring
lemma BS_img (g h : Gs) (γ) : BS (el g) (el (h.img γ)) = fS g.w g.a g.x g.y g.z h.w h.a h.x h.y h.z γ := BS_el _ _
lemma BT_img (g h : Gs) (γ) : BT (el g) (el (h.img γ)) = fT g.w g.a g.x g.y g.z h.w h.a h.x h.y h.z γ := BT_el _ _
lemma BC_img (g h : Gs) (γ) : BC (el g) (el (h.img γ)) = cC g.q (1 / g.a) g.x g.y g.z h.q (1 / h.a) h.x h.y h.z γ := BC_el _ _
lemma dd_img (g h : Gs) (γ) : (g.img γ).dd (h.img γ) = g.dd h := by
  simp only [Gs.dd, Gs.img, dsq_eq, sgx, sgy]; /-> ⊢ ((if γ % 2 = 0 then 1 else -1) * g.x - (if γ % 2 = 0 then 1 else -1) * h.x) ^ 2 + ((if γ / 2 % 2 = 0 then 1 else -1) * g.y - (if γ / 2 % 2 = 0 then 1 else -1) * h.y) ^ 2 + (g.z - h.z) ^ 2 = (g.x - h.x) ^ 2 + (g.y - h.y) ^ 2 + (g.z - h.z) ^ 2 -/ split_ifs <;> ring
lemma mul_img (g h : Gs) (γ) : (g.img γ).mul (h.img γ) = (g.mul h).img γ := by
  simp only [Gs.mul, dd_img]; ext <;> simp only [Gs.img, mulc] <;> ring
lemma gmul_comm (g h : Gs) : g.mul h = h.mul g := by
  ext <;> simp only [Gs.mul, mulc, mulw, Gs.dd, dsq_eq] <;> ring_nf
@[simp] lemma img_zero (g : Gs) : g.img 0 = g := by simp [Gs.img, sgx, sgy]
lemma img_img (g : Gs) {γ δ} (h : γ < 4) (k : δ < 4) : (g.img γ).img δ = g.img (xr γ δ) := by
  interval_cases γ <;> interval_cases δ <;> simp [Gs.img, sgx, sgy, xr]
lemma xr_lt (a b) : xr a b < 4 := by unfold xr; omega
lemma xr_comm (a b) : xr a b = xr b a := by simp [xr, add_comm]
def Inv (B : Bil) : Prop := ∀ γ < 4, ∀ g h : Gs, B (el (g.img γ)) (el (h.img γ)) = B (el g) (el h)
lemma inv_S : Inv BS := fun γ _ g h => by rw [BS_el, BS_el, dd_img]; /-> ⊢ gS (g.img γ).w (g.img γ).a (h.img γ).w (h.img γ).a (g.dd h) = gS g.w g.a h.w h.a (g.dd h) -/ rfl
lemma inv_T : Inv BT := fun γ _ g h => by rw [BT_el, BT_el, dd_img]; /-> ⊢ gT (g.img γ).w (g.img γ).a (h.img γ).w (h.img γ).a (g.dd h) = gT g.w g.a h.w h.a (g.dd h) -/ rfl
lemma inv_C : Inv BC := fun γ _ g h => by rw [BC_el, BC_el, dd_img]; /-> ⊢ (g.img γ).q * (h.img γ).q * gC (1 / (g.img γ).a + 1 / (h.img γ).a) (g.dd h) = g.q * h.q * gC (1 / g.a + 1 / h.a) (g.dd h) -/ rfl
def sy (s : ℕ) (g : Gs) : Nice := ∑ γ ∈ range 4, (had s γ / 2) • el (g.img γ)
lemma Inv.sy {B} (hB : Inv B) {s t} (hs : s < 4) (ht : t < 4) (g h : Gs) :
    B (sy s g) (sy t h) = if s = t then ∑ γ ∈ range 4, had s γ * B (el g) (el (h.img γ)) else 0 := by
  have e : B (BN.sy s g) (BN.sy t h) = ∑ δ ∈ range 4, ∑ γ ∈ range 4, had s γ * had t δ / 4 * B (el g) (el (h.img (xr δ γ))) := by
    simp only [BN.sy, map_sum, map_smul, LinearMap.sum_apply, LinearMap.smul_apply, smul_eq_mul, mul_sum]
    --> ⊢ ∑ x ∈ range 4, ∑ i ∈ range 4, had t x / 2 * (had s i / 2 * (B (el (g.img i))) (el (h.img x))) = …
    refine sum_congr rfl fun δ hδ => sum_congr rfl fun γ hγ => ?_
    --> δ : ℕ;  hδ : δ ∈ range 4;  γ : ℕ;  hγ : γ ∈ range 4
    --> ⊢ had t δ / 2 * (had s γ / 2 * (B (el (g.img γ))) (el (h.img δ))) = …
    rw [mem_range] at hδ hγ
    --> hδ : δ < 4;  hγ : γ < 4
    rw [← hB γ hγ, img_img _ hγ hγ, img_img _ hδ hγ, show xr γ γ = 0 by unfold xr; omega, img_zero]; /-> ⊢ had t δ / 2 * (had s γ / 2 * (B (el g)) (el (h.img (xr δ γ)))) = … -/ ring
  rw [e]
  --> ⊢ ∑ δ ∈ range 4, ∑ γ ∈ range 4, had s γ * had t δ / 4 * (B (el g)) (el (h.img (xr δ γ))) = …
  suffices ∀ F : ℕ → ℝ, ∑ δ ∈ range 4, ∑ γ ∈ range 4, had s γ * had t δ / 4 * F (xr δ γ) = if s = t then ∑ γ ∈ range 4, had s γ * F γ else 0 from this fun γ => B (el g) (el (h.img γ))
  intro F; clear e
  --> F : ℕ → ℝ
  --> ⊢ ∑ δ ∈ range 4, ∑ γ ∈ range 4, had s γ * had t δ / 4 * F (xr δ γ) = if s = t then ∑ γ ∈ range 4, had s γ * F γ else 0
  interval_cases s <;> interval_cases t <;> simp [sum_range_succ, had, hbit, xr] <;> ring
lemma sy_img {s δ} (hs : s < 4) (hδ : δ < 4) (g : Gs) : sy s (g.img δ) = had s δ • sy s g := by
  ext r
  --> r : Space  ⊢ (sy s (g.img δ)).f r = (had s δ • sy s g).f r
  interval_cases s <;> interval_cases δ <;> simp [sy, sum_range_succ, had, hbit, img_img, xr] <;> ring
lemma sy_mul {s t} (hs : s < 4) (ht : t < 4) (g h : Gs) :
    sy s g * sy t h = ∑ γ ∈ range 4, (had t γ / 2) • sy (xr s t) (g.mul (h.img γ)) := by
  ext r
  --> r : Space
  --> ⊢ (sy s g * sy t h).f r = (∑ γ ∈ range 4, (had t γ / 2) • sy (xr s t) (g.mul (h.img γ))).f r
  simp only [sy, ← mul_img, ← el_mul, Nice.mul_f, Nice.sum_f, Nice.smul_f]
  --> ⊢ (∑ i ∈ range 4, had s i / 2 * (el (g.img i)).f r) * ∑ i ∈ range 4, had t i / 2 * (el (h.img i)).f r = ∑ i ∈ range 4, had t i / 2 * ∑ i_1 ∈ range 4, had (xr s t) i_1 / 2 * ((el (g.img i_1)).f r * (el ((h.img i).img i_1)).f r)
  generalize hu : xr s t = u
  --> u : ℕ;  hu : xr s t = u  ⊢ … = ∑ i ∈ range 4, had t i / 2 * ∑ i_1 ∈ range 4, had u i_1 / 2 * …
  simp [sum_range_succ, img_img, xr]; subst hu
  interval_cases s <;> interval_cases t <;> simp [had, hbit, xr] <;> ring
lemma dd_cang (g h : Gs) {γ} (hγ : γ < 4) {x y X Y : ℝ} (h1 : x = 0 → g.x = 0) (h2 : y = 0 → g.y = 0) (h3 : X = 0 → h.x = 0) (h4 : Y = 0 → h.y = 0) :
    g.dd (h.img (cang x y X Y γ)) = g.dd (h.img γ) := by
  simp only [Gs.dd, Gs.img, dsq_eq]; congr 2
  --> ⊢ (g.x - sgx (cang x y X Y γ) * h.x) ^ 2 = (g.x - sgx γ * h.x) ^ 2
  · by_cases a : x = 0 ∨ X = 0
    --> a : x = 0 ∨ X = 0
    · rcases a with a | a <;> simp only [sgx] <;> split_ifs <;> simp [h1, h3, a]
    --> a : ¬(x = 0 ∨ X = 0)
    · have : cang x y X Y γ % 2 = γ % 2 := by simp only [cang, if_neg a]; /-> ⊢ (γ % 2 + 2 * if y = 0 ∨ Y = 0 then 0 else γ / 2) % 2 = γ % 2 -/ omega
      simp only [sgx, this]
  --> ⊢ (g.y - sgy (cang x y X Y γ) * h.y) ^ 2 = (g.y - sgy γ * h.y) ^ 2
  · by_cases a : y = 0 ∨ Y = 0
    --> a : y = 0 ∨ Y = 0
    · rcases a with a | a <;> simp only [sgy] <;> split_ifs <;> simp [h2, h4, a]
    --> a : ¬(y = 0 ∨ Y = 0)
    · have : cang x y X Y γ / 2 = γ / 2 := by simp only [cang, if_neg a]; /-> ⊢ ((if x = 0 ∨ X = 0 then 0 else γ % 2) + 2 * (γ / 2)) / 2 = γ / 2 -/ split_ifs <;> omega
      simp only [sgy, this]
lemma cang_idem (x y X Y γ) : cang x y X Y (cang x y X Y γ) = cang x y X Y γ := by
  simp only [cang]; /-> ⊢ ((if x = 0 ∨ X = 0 then 0 else ((if x = 0 ∨ X = 0 then 0 else γ % 2) + 2 * if y = 0 ∨ Y = 0 then 0 else γ / 2) % 2) + 2 * if y = 0 ∨ Y = 0 then 0 else ((if x = 0 ∨ X = 0 then 0 else γ % 2) + 2 * if y = 0 ∨ Y = 0 then 0 else γ / 2) / 2) = (if x = 0 ∨ X = 0 then 0 else γ % 2) + 2 * if y = 0 ∨ Y = 0 then 0 else γ / 2 -/ split_ifs <;> omega
lemma had_abs (s γ) : |had s γ| = 1 := by unfold had; /-> ⊢ |if hbit s γ = 0 then 1 else -1| = 1 -/ split_ifs <;> simp
end
end BN
end

-- Module Lw
def Lw.Facts : Prop :=
  (∀ «z» : ℕ, «z» < Numerics.«mZL» → (∀ «i» : ℕ, «i» < Numerics.«nNP» → (((0 : ℝ) < ((Numerics.«ndP» «i») + (Numerics.«ndP» («i» + (1 : ℕ))))) ∧ (((Numerics.«pcel» «z» (Numerics.«ndP» «i») (Numerics.«ndP» («i» + (1 : ℕ))) (Numerics.«ndP» «i»)) = (1 : ℕ)) ∧ ((Numerics.«pcel» … (the rest restates the numerics in Lean)
section
open MeasureTheory QM Finset Numerics
open scoped RealInnerProductSpace
namespace BN
noncomputable section
set_option maxHeartbeats 150000

lemma dlt_eq (i j : ℕ) : dlt i j = if i = j then 1 else 0 := by
  simp [dlt]
lemma dlt_comm (i j : ℕ) : dlt i j = dlt j i := by
  simp [dlt_eq, eq_comm]
lemma smul_mulN (c : ℝ) (u v : Nice) : (c • u) * v = c • (u * v) := by
  ext; simp; /-> x✝ : Space  ⊢ c * u.f x✝ * v.f x✝ = c * (u.f x✝ * v.f x✝) -/ ring
lemma mul_smulN (c : ℝ) (u v : Nice) : u * (c • v) = c • (u * v) := by
  ext; simp; /-> x✝ : Space  ⊢ u.f x✝ * (c * v.f x✝) = c * (u.f x✝ * v.f x✝) -/ ring
lemma el3 (g : Gs) (r : Space) : (el g).f r = g.w * Real.exp (-g.a * ((r 0 - g.x)^2 + (r 1 - g.y)^2 + (r 2 - g.z)^2)) := by
  rw [el_f, EuclideanSpace.real_norm_sq_eq]; simp [Fin.sum_univ_three, Gs.c]
inductive Rf (δ : ℕ) : Nice → Nice → Prop
  | one (g : Gs) : Rf δ (el g) (el (g.img δ))
  | zero : Rf δ 0 0
  | add {u u' v v'} : Rf δ u u' → Rf δ v v' → Rf δ (u+v) (u'+v')
  | smul (c : ℝ) {u u'} : Rf δ u u' → Rf δ (c•u) (c•u')
lemma Rf.sum {δ n : ℕ} {u v : ℕ → Nice} (h : ∀ i < n, Rf δ (u i) (v i)) : Rf δ (∑ i ∈ range n, u i) (∑ i ∈ range n, v i) := by
  induction n with
  --> h : ∀ i < 0, Rf δ (u i) (v i)  ⊢ Rf δ (∑ i ∈ range 0, u i) (∑ i ∈ range 0, v i)
  | zero => simpa using Rf.zero
  --> ih : (∀ i < n, Rf δ (u i) (v i)) → Rf δ (∑ i ∈ range n, u i) (∑ i ∈ range n, v i)
  --> h : ∀ i < n + 1, Rf δ (u i) (v i)  ⊢ Rf δ (∑ i ∈ range (n + 1), u i) (∑ i ∈ range (n + 1), v i)
  | succ n ih => rw [sum_range_succ, sum_range_succ]; /-> ⊢ Rf δ (∑ x ∈ range n, u x + u n) (∑ x ∈ range n, v x + v n) -/ exact (ih fun i hi => h i (by omega)).add (h n (by omega))
lemma Rf.mul {δ u u' v v'} (h : Rf δ u u') (k : Rf δ v v') : Rf δ (u*v) (u'*v') := by
  induction h with
  --> g : Gs  ⊢ Rf δ (el g * v) (el (g.img δ) * v')
  | one g => induction k with
    --> h : Gs  ⊢ Rf δ (el g * el h) (el (g.img δ) * el (h.img δ))
    | one h => rw [el_mul, el_mul, mul_img]; /-> ⊢ Rf δ (el (g.mul h)) (el ((g.mul h).img δ)) -/ exact .one _
    --> ⊢ Rf δ (el g * 0) (el (g.img δ) * 0)
    | zero => simpa using Rf.zero
    --> a✝¹ : Rf δ u✝ u'✝;  a✝ : Rf δ v✝ v'✝;  a : Rf δ (el g * u✝) (el (g.img δ) * u'✝)
    --> b : Rf δ (el g * v✝) (el (g.img δ) * v'✝)  ⊢ Rf δ (el g * (u✝ + v✝)) (el (g.img δ) * (u'✝ + v'✝))
    | add _ _ a b => rw [mul_add, mul_add]; /-> ⊢ Rf δ (el g * u✝ + el g * v✝) (el (g.img δ) * u'✝ + el (g.img δ) * v'✝) -/ exact a.add b
    --> c : ℝ;  a✝ : Rf δ u✝ u'✝;  a : Rf δ (el g * u✝) (el (g.img δ) * u'✝)
    --> ⊢ Rf δ (el g * c • u✝) (el (g.img δ) * c • u'✝)
    | smul c _ a => rw [mul_smulN, mul_smulN]; /-> ⊢ Rf δ (c • (el g * u✝)) (c • (el (g.img δ) * u'✝)) -/ exact a.smul c
  --> ⊢ Rf δ (0 * v) (0 * v')
  | zero => simpa using Rf.zero
  --> a✝¹ : Rf δ u✝ u'✝;  a✝ : Rf δ v✝ v'✝;  a : Rf δ (u✝ * v) (u'✝ * v');  b : Rf δ (v✝ * v) (v'✝ * v')
  --> ⊢ Rf δ ((u✝ + v✝) * v) ((u'✝ + v'✝) * v')
  | add _ _ a b => rw [add_mul, add_mul]; /-> ⊢ Rf δ (u✝ * v + v✝ * v) (u'✝ * v' + v'✝ * v') -/ exact a.add b
  --> c : ℝ;  a✝ : Rf δ u✝ u'✝;  a : Rf δ (u✝ * v) (u'✝ * v')  ⊢ Rf δ (c • u✝ * v) (c • u'✝ * v')
  | smul c _ a => rw [smul_mulN, smul_mulN]; /-> ⊢ Rf δ (c • (u✝ * v)) (c • (u'✝ * v')) -/ exact a.smul c
lemma Rf.val {δ u v} (hd : δ < 4) (h : Rf δ u v) (r : Space) : v.f r = u.f !₂[sgx δ * r 0, sgy δ * r 1, r 2] := by
  induction h with
  | one g =>
    --> g : Gs  ⊢ (el (g.img δ)).f r = (el g).f !₂[sgx δ * r.ofLp 0, sgy δ * r.ofLp 1, r.ofLp 2]
    rw [el3, el3]; simp only [Gs.img]; congr 3
    --> ⊢ (r.ofLp 0 - sgx δ * g.x) ^ 2 + (r.ofLp 1 - sgy δ * g.y) ^ 2 + (r.ofLp 2 - g.z) ^ 2 = (![sgx δ * r.ofLp 0, sgy δ * r.ofLp 1, r.ofLp 2] 0 - g.x) ^ 2 + (![sgx δ * r.ofLp 0, sgy δ * r.ofLp 1, r.ofLp 2] 1 - g.y) ^ 2 + (![sgx δ * r.ofLp 0, sgy δ * r.ofLp 1, r.ofLp 2] 2 - g.z) ^ 2
    interval_cases δ <;> simp [sgx, sgy] <;> ring
  --> ⊢ Nice.f 0 r = Nice.f 0 !₂[sgx δ * r.ofLp 0, sgy δ * r.ofLp 1, r.ofLp 2]
  | zero => simp
  --> a✝¹ : Rf δ u✝ u'✝;  a✝ : Rf δ v✝ v'✝
  --> a : u'✝.f r = u✝.f !₂[sgx δ * r.ofLp 0, sgy δ * r.ofLp 1, r.ofLp 2]
  --> b : v'✝.f r = v✝.f !₂[sgx δ * r.ofLp 0, sgy δ * r.ofLp 1, r.ofLp 2]
  --> ⊢ (u'✝ + v'✝).f r = (u✝ + v✝).f !₂[sgx δ * r.ofLp 0, sgy δ * r.ofLp 1, r.ofLp 2]
  | add _ _ a b => simp [a, b]
  --> c : ℝ;  a✝ : Rf δ u✝ u'✝;  a : u'✝.f r = u✝.f !₂[sgx δ * r.ofLp 0, sgy δ * r.ofLp 1, r.ofLp 2]
  --> ⊢ (c • u'✝).f r = (c • u✝).f !₂[sgx δ * r.ofLp 0, sgy δ * r.ofLp 1, r.ofLp 2]
  | smul c _ a => simp [a]
lemma Inv.rf {B : Bil} (hB : Inv B) {δ u u' v v'} (hd : δ < 4) (h : Rf δ u u') (k : Rf δ v v') : B u' v' = B u v := by
  induction h with
  --> g : Gs  ⊢ (B (el (g.img δ))) v' = (B (el g)) v
  | one g => induction k with
    --> h : Gs  ⊢ (B (el (g.img δ))) (el (h.img δ)) = (B (el g)) (el h)
    | one h => exact hB δ hd g h
    --> ⊢ (B (el (g.img δ))) 0 = (B (el g)) 0
    | zero => simp
    --> a✝¹ : Rf δ u✝ u'✝;  a✝ : Rf δ v✝ v'✝;  a : (B (el (g.img δ))) u'✝ = (B (el g)) u✝
    --> b : (B (el (g.img δ))) v'✝ = (B (el g)) v✝  ⊢ (B (el (g.img δ))) (u'✝ + v'✝) = (B (el g)) (u✝ + v✝)
    | add _ _ a b => simp [a, b]
    --> c : ℝ;  a✝ : Rf δ u✝ u'✝;  a : (B (el (g.img δ))) u'✝ = (B (el g)) u✝
    --> ⊢ (B (el (g.img δ))) (c • u'✝) = (B (el g)) (c • u✝)
    | smul c _ a => simp [a]
  --> ⊢ (B 0) v' = (B 0) v
  | zero => simp
  --> a✝¹ : Rf δ u✝ u'✝;  a✝ : Rf δ v✝ v'✝;  a : (B u'✝) v' = (B u✝) v;  b : (B v'✝) v' = (B v✝) v
  --> ⊢ (B (u'✝ + v'✝)) v' = (B (u✝ + v✝)) v
  | add _ _ a b => simp [a, b]
  --> c : ℝ;  a✝ : Rf δ u✝ u'✝;  a : (B u'✝) v' = (B u✝) v  ⊢ (B (c • u'✝)) v' = (B (c • u✝)) v
  | smul c _ a => simp [a]
def Ev (s : ℕ) (u : Nice) : Prop := ∀ δ < 4, Rf δ u (had s δ • u)
lemma xr4 {s t : ℕ} (hs : s < 4) (ht : t < 4) : xr s t < 4 := by
  interval_cases s <;> interval_cases t <;> simp [xr]
lemma xrc {s t : ℕ} (hs : s < 4) (ht : t < 4) : xr s t = xr t s := by
  interval_cases s <;> interval_cases t <;> simp [xr]
lemma had_xr' {s t δ : ℕ} (hs : s < 4) (ht : t < 4) (hd : δ < 4) : had (xr s t) δ = had s δ * had t δ := by
  interval_cases s <;> interval_cases t <;> interval_cases δ <;> norm_num [xr, had, hbit]
lemma had_pm {s δ : ℕ} (hs : s < 4) (hd : δ < 4) : had s δ = 1 ∨ had s δ = -1 := by
  interval_cases s <;> interval_cases δ <;> norm_num [had, hbit]
lemma had0 (δ : ℕ) : had 0 δ = 1 := by
  simp [had, hbit]
lemma img2 (g : Gs) {δ : ℕ} (hd : δ < 4) : (g.img δ).img δ = g := by
  interval_cases δ <;> simp [Gs.img, sgx, sgy]
lemma imgc (g : Gs) (γ δ : ℕ) : (g.img γ).img δ = (g.img δ).img γ := by
  simp [Gs.img, mul_left_comm]
lemma ev_sy {s : ℕ} (hs : s < 4) (g : Gs) : Ev s (sy s g) := by
  intro δ hd
  --> δ : ℕ;  hd : δ < 4  ⊢ Rf δ (sy s g) (had s δ • sy s g)
  rw [← sy_img hs hd]
  --> ⊢ Rf δ (sy s g) (sy s (g.img δ))
  exact Rf.sum fun γ _ => .smul _ (by rw [imgc]; /-> γ : ℕ;  x✝ : γ < 4  ⊢ Rf δ (el (g.img γ)) (el ((g.img γ).img δ)) -/ exact .one _)
lemma Ev.smul {s u} (h : Ev s u) (c : ℝ) : Ev s (c • u) := by
  intro δ hd; rw [smul_comm]; /-> δ : ℕ;  hd : δ < 4  ⊢ Rf δ (c • u) (c • had s δ • u) -/ exact (h δ hd).smul c
lemma Ev.sum {s n : ℕ} {u : ℕ → Nice} (h : ∀ i < n, Ev s (u i)) : Ev s (∑ i ∈ range n, u i) := by
  intro δ hd; rw [smul_sum]; /-> δ : ℕ;  hd : δ < 4  ⊢ Rf δ (∑ i ∈ range n, u i) (∑ x ∈ range n, had s δ • u x) -/ exact Rf.sum fun i hi => h i hi δ hd
lemma Ev.mul {s t u v} (hs : s < 4) (ht : t < 4) (h : Ev s u) (k : Ev t v) : Ev (xr s t) (u*v) := by
  intro δ hd
  --> δ : ℕ;  hd : δ < 4  ⊢ Rf δ (u * v) (had (xr s t) δ • (u * v))
  have := (h δ hd).mul (k δ hd)
  --> this : Rf δ (u * v) (had s δ • u * had t δ • v)
  rwa [smul_mulN, mul_smulN, smul_smul, ← had_xr' hs ht hd] at this
lemma Inv.ev {B : Bil} (hB : Inv B) {δ s u v v'} (hs : s < 4) (hd : δ < 4) (h : Ev s u) (k : Rf δ v v') : B u v' = had s δ * B u v := by
  rw [← hB.rf hd (h δ hd) k]
  --> ⊢ (B u) v' = had s δ * (B (had s δ • u)) v'
  rcases had_pm hs hd with e | e <;> simp [e]
lemma Inv.orth {B : Bil} (hB : Inv B) {s t u v} (hs : s < 4) (ht : t < 4) (h : Ev s u) (k : Ev t v) (ne : s ≠ t) : B u v = 0 := by
  have a := hB.ev hs (by norm_num) h (k 1 (by norm_num))
  --> a : (B u) (had t 1 • v) = had s 1 * (B u) v
  have b := hB.ev hs (by norm_num) h (k 2 (by norm_num))
  --> b : (B u) (had t 2 • v) = had s 2 * (B u) v
  simp only [map_smul, smul_eq_mul] at a b
  --> a : had t 1 * (B u) v = had s 1 * (B u) v;  b : had t 2 * (B u) v = had s 2 * (B u) v
  generalize B u v = x at *
  --> x : ℝ;  a : had t 1 * x = had s 1 * x;  b : had t 2 * x = had s 2 * x  ⊢ x = 0
  interval_cases s <;> interval_cases t <;> first | exact absurd rfl ne | (norm_num [had, hbit] at a b; linarith)
lemma Inv.mov {B : Bil} (hB : Inv B) {γ : ℕ} (hg : γ < 4) (g h : Gs) : B (el g) (el (h.img γ)) = B (el (g.img γ)) (el h) := by
  rw [← hB γ hg, img2 _ hg]
def Flg (g : Gs) (f : ℕ) : Prop := f < 4 ∧ (f % 2 = 0 → g.x = 0) ∧ (f / 2 = 0 → g.y = 0)
lemma flg_ok (g : Gs) : Flg g (flg g.x g.y) := by
  unfold Flg flg; /-> ⊢ ((if g.x = 0 then 0 else 1) + if g.y = 0 then 0 else 2) < 4 ∧ (((if g.x = 0 then 0 else 1) + if g.y = 0 then 0 else 2) % 2 = 0 → g.x = 0) ∧ (((if g.x = 0 then 0 else 1) + if g.y = 0 then 0 else 2) / 2 = 0 → g.y = 0) -/ split_ifs <;> simp [*]
lemma Flg.img {g f} (h : Flg g f) {γ : ℕ} (hg : γ < 4) : g.img (bnd γ f) = g.img γ := by
  obtain ⟨a, b, c⟩ := h
  --> a : f < 4;  b : f % 2 = 0 → g.x = 0;  c : f / 2 = 0 → g.y = 0
  interval_cases f <;> interval_cases γ <;> simp at b c <;> simp [bnd, Gs.img, sgx, sgy, *]
lemma Flg.mul {g f h e} (a : Flg g f) (b : Flg h e) (γ : ℕ) : Flg (g.mul (h.img γ)) (bior f e) := by
  obtain ⟨a, a1, a2⟩ := a; obtain ⟨b, b1, b2⟩ := b
  --> a : f < 4;  a1 : f % 2 = 0 → g.x = 0;  a2 : f / 2 = 0 → g.y = 0;  b : e < 4;  b1 : e % 2 = 0 → h.x = 0
  --> b2 : e / 2 = 0 → h.y = 0
  unfold bior
  --> ⊢ Flg (g.mul (h.img γ)) (max (f % 2) (e % 2) + 2 * max (f / 2) (e / 2))
  refine ⟨by omega, fun k => ?_, fun k => ?_⟩
  --> k : (max (f % 2) (e % 2) + 2 * max (f / 2) (e / 2)) % 2 = 0  ⊢ (g.mul (h.img γ)).x = 0
  · simp [Gs.mul, Gs.img, mulc, a1 (by omega), b1 (by omega)]
  --> k : (max (f % 2) (e % 2) + 2 * max (f / 2) (e / 2)) / 2 = 0  ⊢ (g.mul (h.img γ)).y = 0
  · simp [Gs.mul, Gs.img, mulc, a2 (by omega), b2 (by omega)]
lemma can_f : ∀ γ < 4, ∀ f < 4, ∀ e < 4, bnd γ e < 4 ∧ can γ f e < 4 ∧ can (can γ f e) f e = can γ f e := by
  unfold can bnd; decide
lemma Inv.cn {B : Bil} (hB : Inv B) {γ f e : ℕ} (hg : γ < 4) {g h : Gs} (a : Flg g f) (b : Flg h e) : B (el g) (el (h.img (can γ f e))) = B (el g) (el (h.img γ)) := by
  obtain ⟨x, y, -⟩ := can_f γ hg f a.1 e b.1
  --> x : bnd γ e < 4;  y : can γ f e < 4
  rw [hB.mov y, can, a.img x, ← hB.mov x, b.img hg]
lemma sum4m {E : Type} [AddCommMonoid E] (n : ℕ) (f : ℕ → ℕ → E) : ∑ m ∈ range (4*n), f (m/4) (m%4) = ∑ j ∈ range n, ∑ γ ∈ range 4, f j γ := by
  induction n with
  --> ⊢ ∑ m ∈ range (4 * 0), f (m / 4) (m % 4) = ∑ j ∈ range 0, ∑ γ ∈ range 4, f j γ
  | zero => simp
  | succ n ih =>
    --> ih : ∑ m ∈ range (4 * n), f (m / 4) (m % 4) = ∑ j ∈ range n, ∑ γ ∈ range 4, f j γ
    --> ⊢ ∑ m ∈ range (4 * (n + 1)), f (m / 4) (m % 4) = ∑ j ∈ range (n + 1), ∑ γ ∈ range 4, f j γ
    rw [mul_add, sum_range_add, ih, sum_range_succ _ n]; congr 1
    --> ⊢ ∑ x ∈ range (4 * 1), f ((4 * n + x) / 4) ((4 * n + x) % 4) = ∑ γ ∈ range 4, f n γ
    refine sum_congr rfl fun γ h => ?_
    --> γ : ℕ;  h : γ ∈ range 4  ⊢ f ((4 * n + γ) / 4) ((4 * n + γ) % 4) = f n γ
    have := mem_range.1 h
    --> this : γ < 4
    congr 1 <;> omega
lemma scg {E : Type} [AddCommMonoid E] {n : ℕ} {f g : ℕ → E} (h : ∀ i < n, f i = g i) : ∑ i ∈ range n, f i = ∑ i ∈ range n, g i := by
  exact sum_congr rfl fun i hi => h i (mem_range.1 hi)
lemma sle {n : ℕ} {f g : ℕ → ℝ} (h : ∀ i < n, f i ≤ g i) : ∑ i ∈ range n, f i ≤ ∑ i ∈ range n, g i := by
  exact sum_le_sum fun i hi => h i (mem_range.1 hi)
def ndot (B D E n : ℕ) (x y : ℕ → ℕ) : ℕ := dfin (∑ k ∈ range n, x k / B * (y k / B))
  (∑ k ∈ range n, (x k / B * (y k % B) + x k % B * (y k / B) + x k % B * (y k % B) / B)) (∑ k ∈ range n, (x k + y k)) n D E
lemma dfin_eq {hh md ss n D E : ℕ} (h : 0 < dfin hh md ss n D E) : (dfin hh md ss n D E : ℝ) = E*(2*hh+n*(2*D*E*D*E)+2*D*E*D-ss) + (md / D : ℕ) := by
  simp only [dfin] at h ⊢
  --> h : 0 < if ss ≤ 2 * hh + n * (2 * D * E * D * E) + 2 * D * E * D + md / (D * E) then (2 * hh + n * (2 * D * E * D * E) + 2 * D * E * D + md / (D * E) - ss) * E + md % (D * E) / D else 0
  --> ⊢ ↑(if ss ≤ 2 * hh + n * (2 * D * E * D * E) + 2 * D * E * D + md / (D * E) then (2 * hh + n * (2 * D * E * D * E) + 2 * D * E * D + md / (D * E) - ss) * E + md % (D * E) / D else 0) = …
  split_ifs at h ⊢ with c
  --> c : ss ≤ 2 * hh + n * (2 * D * E * D * E) + 2 * D * E * D + md / (D * E)
  --> h : 0 < (2 * hh + n * (2 * D * E * D * E) + 2 * D * E * D + md / (D * E) - ss) * E + md % (D * E) / D
  --> ⊢ ↑(… + md % (D * E) / D) = …
  · have e : md / D = E * (md / (D*E)) + md % (D*E) / D := by
      rw [Nat.mod_mul_right_div_self, ← Nat.div_div_eq_div_mul, Nat.div_add_mod]
    rw [e]; push_cast [Nat.cast_sub c]; /-> ⊢ (… + ↑(md / (D * E)) - ↑ss) * ↑E + ↑(md % (D * E) / D) = ↑E * (2 * ↑hh + ↑n * (2 * ↑D * ↑E * ↑D * ↑E) + 2 * ↑D * ↑E * ↑D - ↑ss) + (↑E * ↑(md / (D * E)) + ↑(md % (D * E) / D)) -/ ring
  --> c : ¬ss ≤ 2 * hh + n * (2 * D * E * D * E) + 2 * D * E * D + md / (D * E);  h : 0 < 0
  --> ⊢ ↑0 = ↑E * (2 * ↑hh + ↑n * (2 * ↑D * ↑E * ↑D * ↑E) + 2 * ↑D * ↑E * ↑D - ↑ss) + ↑(md / D)
  · omega
lemma ndiv (x : ℕ) {B : ℕ} (hB : 0 < B) : (B:ℝ) * (x / B : ℕ) ≤ x ∧ (x:ℝ) ≤ B * (x / B : ℕ) + B := by
  have := Nat.div_add_mod x B; have := Nat.mod_lt x hB
  constructor <;> norm_cast <;> omega
lemma ndot_ok {B D E n : ℕ} {x y : ℕ → ℕ} (hB : B = 2*D*E) (hD : 0 < D) (hE : 0 < E) (hn : n ≤ D) (h : 0 < ndot B D E n x y) :
    |((ndot B D E n x y : ℝ) - B*D*E)*(B*D) - ∑ k ∈ range n, ((x k : ℝ) - B*D*E)*(y k - B*D*E)| ≤ 2*(B*D) := by
  have B0 : 0 < B := by rw [hB]; /-> ⊢ 0 < 2 * D * E -/ positivity
  have B1 : (0:ℝ) < B := by exact_mod_cast B0
  have t (x y : ℕ) : |(B:ℝ)^2*(x/B*(y/B) : ℕ) + B*(x/B*(y%B)+x%B*(y/B)+x%B*(y%B)/B : ℕ) - B*D*E*(x+y : ℕ) + (B*D*E)^2 - (x - B*D*E)*(y - B*D*E)| ≤ B := by
    have a : (x:ℝ) = B*(x/B : ℕ) + (x%B : ℕ) := by exact_mod_cast (Nat.div_add_mod x B).symm
    have b : (y:ℝ) = B*(y/B : ℕ) + (y%B : ℕ) := by exact_mod_cast (Nat.div_add_mod y B).symm
    have c := ndiv (x%B*(y%B)) B0
    --> c : ↑B * ↑(x % B * (y % B) / B) ≤ ↑(x % B * (y % B)) ∧ ↑(x % B * (y % B)) ≤ ↑B * ↑(x % B * (y % B) / B) + ↑B
    have d := congrArg₂ (·*·) a b
    --> d : ↑x * ↑y = (↑B * ↑(x / B) + ↑(x % B)) * (↑B * ↑(y / B) + ↑(y % B))
    push_cast at c d ⊢; rw [abs_le]; constructor <;> linarith [c.1, c.2]
  have s := (abs_sum_le_sum_abs _ _).trans (sle (n := n) fun k _ => t (x k) (y k))
  --> s : |∑ i ∈ range n, (↑B ^ 2 * ↑(x i / B * (y i / B)) + ↑B * ↑(x i / B * (y i % B) + x i % B * (y i / B) + x i % B * (y i % B) / B) - ↑B * ↑D * ↑E * ↑(x i + y i) + (↑B * ↑D * ↑E) ^ 2 - (↑(x i) - ↑B * ↑D * ↑E) * (↑(y i) - ↑B * ↑D * ↑E))| ≤ ∑ i ∈ range n, ↑B
  rw [sum_sub_distrib, sum_add_distrib, sum_sub_distrib, sum_add_distrib, ← mul_sum, ← mul_sum, ← mul_sum, ← Nat.cast_sum, ← Nat.cast_sum, ← Nat.cast_sum] at s
  --> s : |↑B ^ 2 * ↑(∑ x_1 ∈ range n, x x_1 / B * (y x_1 / B)) + ↑B * ↑(∑ x_1 ∈ range n, (x x_1 / B * (y x_1 % B) + x x_1 % B * (y x_1 / B) + x x_1 % B * (y x_1 % B) / B)) - ↑B * ↑D * ↑E * ↑(∑ x_1 ∈ range n, (x x_1 + y x_1)) + ∑ x ∈ range n, (↑B * ↑D * ↑E) ^ 2 - ∑ x_1 ∈ range n, (↑(x x_1) - ↑B * ↑D * ↑E) * (↑(y x_1) - ↑B * ↑D * ↑E)| ≤ ∑ i ∈ range n, ↑B
  simp only [sum_const, card_range, nsmul_eq_mul] at s
  --> s : |… + ↑n * (↑B * ↑D * ↑E) ^ 2 - …| ≤ ↑n * ↑B
  unfold ndot at h ⊢; rw [dfin_eq h]
  --> h : 0 < dfin (∑ k ∈ range n, x k / B * (y k / B)) (∑ k ∈ range n, (x k / B * (y k % B) + x k % B * (y k / B) + x k % B * (y k % B) / B)) (∑ k ∈ range n, (x k + y k)) n D E
  --> ⊢ |(↑E * (2 * ↑(∑ k ∈ range n, x k / B * (y k / B)) + ↑n * (2 * ↑D * ↑E * ↑D * ↑E) + 2 * ↑D * ↑E * ↑D - ↑(∑ k ∈ range n, (x k + y k))) + ↑((∑ k ∈ range n, (x k / B * (y k % B) + x k % B * (y k / B) + x k % B * (y k % B) / B)) / D) - ↑B * ↑D * ↑E) * (↑B * ↑D) - …| ≤ 2 * (↑B * ↑D)
  generalize ∑ k ∈ range n, (x k / B * (y k % B) + x k % B * (y k / B) + x k % B * (y k % B) / B) = md at *
  --> md : ℕ;  h : 0 < dfin (∑ k ∈ range n, x k / B * (y k / B)) md (∑ k ∈ range n, (x k + y k)) n D E
  --> s : |… + ↑B * ↑md - … + ↑n * (↑B * ↑D * ↑E) ^ 2 - …| ≤ ↑n * ↑B
  --> ⊢ |(… + ↑(md / D) - ↑B * ↑D * ↑E) * (↑B * ↑D) - …| ≤ 2 * (↑B * ↑D)
  have c1 := mul_le_mul_of_nonneg_left (ndiv md hD).1 B1.le
  --> c1 : ↑B * (↑D * ↑(md / D)) ≤ ↑B * ↑md
  have c2 := mul_le_mul_of_nonneg_left (ndiv md hD).2 B1.le
  --> c2 : ↑B * ↑md ≤ ↑B * (↑D * ↑(md / D) + ↑D)
  have c3 := mul_le_mul_of_nonneg_left (Nat.cast_le.2 hn : (n:ℝ) ≤ D) B1.le
  --> c3 : ↑B * ↑n ≤ ↑B * ↑D
  have e : (B:ℝ) = 2*D*E := by exact_mod_cast hB
  rw [abs_le] at s ⊢; rw [e] at s c1 c2 c3 ⊢
  --> c1 : 2 * ↑D * ↑E * (↑D * ↑(md / D)) ≤ 2 * ↑D * ↑E * ↑md
  --> c2 : 2 * ↑D * ↑E * ↑md ≤ 2 * ↑D * ↑E * (↑D * ↑(md / D) + ↑D)
  --> c3 : 2 * ↑D * ↑E * ↑n ≤ 2 * ↑D * ↑E * ↑D  ⊢ (long)
  have : (0:ℝ) ≤ 2*D*E*D := by positivity
  constructor <;> linarith [s.1, s.2]
lemma dotA {n : ℕ} {x y : ℕ → ℕ} (hn : n ≤ 10000) (h : 0 < ndot 268435456 2097152 64 n x y) : |vva (ndot 268435456 2097152 64 n x y) - ∑ k ∈ range n, vvc (x k) * vva (y k)| ≤ 2/2^44 := by
  have := ndot_ok (by norm_num) (by norm_num) (by norm_num) (by omega) h
  --> this : |(↑(ndot 268435456 2097152 64 n x y) - ↑268435456 * ↑2097152 * ↑64) * (↑268435456 * ↑2097152) - ∑ k ∈ range n, (↑(x k) - ↑268435456 * ↑2097152 * ↑64) * (↑(y k) - ↑268435456 * ↑2097152 * ↑64)| ≤ 2 * (↑268435456 * ↑2097152)
  simp only [vva, vvc, div_mul_div_comm, ← sum_div]
  --> ⊢ |(↑(ndot 268435456 2097152 64 n x y) - 36028797018963968) / 17592186044416 - (∑ i ∈ range n, (↑(x i) - 36028797018963968) * (↑(y i) - 36028797018963968)) / (562949953421312 * 17592186044416)| ≤ 2 / 2 ^ 44
  norm_num [abs_le] at this ⊢; constructor <;> linarith [this.1, this.2]
lemma dotB {n : ℕ} {x y : ℕ → ℕ} (hn : n ≤ 10000) (h : 0 < ndot 67108864 16384 2048 n x y) : |vvb (ndot 67108864 16384 2048 n x y) - ∑ k ∈ range n, vvb (x k) * vvb (y k)| ≤ 2/2^40 := by
  have := ndot_ok (by norm_num) (by norm_num) (by norm_num) (by omega) h
  --> this : |(↑(ndot 67108864 16384 2048 n x y) - ↑67108864 * ↑16384 * ↑2048) * (↑67108864 * ↑16384) - ∑ k ∈ range n, (↑(x k) - ↑67108864 * ↑16384 * ↑2048) * (↑(y k) - ↑67108864 * ↑16384 * ↑2048)| ≤ 2 * (↑67108864 * ↑16384)
  simp only [vvb, div_mul_div_comm, ← sum_div]
  --> ⊢ |(↑(ndot 67108864 16384 2048 n x y) - 2251799813685248) / 1099511627776 - (∑ i ∈ range n, (↑(x i) - 2251799813685248) * (↑(y i) - 2251799813685248)) / (1099511627776 * 1099511627776)| ≤ 2 / 2 ^ 40
  norm_num [abs_le] at this ⊢; constructor <;> linarith [this.1, this.2]
lemma dotL {n : ℕ} {x y : ℕ → ℕ} (hn : n ≤ 10000) (h : 0 < ndot 67108864 16777216 2 n x y) : |vvb (ndot 67108864 16777216 2 n x y) - ∑ k ∈ range n, vvl (x k) * vvl (y k)| ≤ 2/2^40 := by
  have := ndot_ok (by norm_num) (by norm_num) (by norm_num) (by omega) h
  --> this : |(↑(ndot 67108864 16777216 2 n x y) - ↑67108864 * ↑16777216 * ↑2) * (↑67108864 * ↑16777216) - ∑ k ∈ range n, (↑(x k) - ↑67108864 * ↑16777216 * ↑2) * (↑(y k) - ↑67108864 * ↑16777216 * ↑2)| ≤ 2 * (↑67108864 * ↑16777216)
  simp only [vvb, vvl, div_mul_div_comm, ← sum_div]
  --> ⊢ |(↑(ndot 67108864 16777216 2 n x y) - 2251799813685248) / 1099511627776 - (∑ i ∈ range n, (↑(x i) - 2251799813685248) * (↑(y i) - 2251799813685248)) / (35184372088832 * 35184372088832)| ≤ 2 / 2 ^ 40
  norm_num [abs_le] at this ⊢; constructor <;> linarith [this.1, this.2]
lemma rnd_ok {x : ℝ} (h : 0 < rnd x) : |(rnd x : ℝ) - x| ≤ 1 := by
  have k (n : ℕ) (h : 0 < rok n x) : |(rok n x : ℝ) - x| ≤ 1 := by
    unfold rok at h ⊢; split_ifs at h ⊢ with c
    --> c : |↑n - x| ≤ 1;  h : 0 < n  ⊢ |↑n - x| ≤ 1
    · simpa using c
    --> c : ¬|↑n - x| ≤ 1;  h : 0 < 0  ⊢ |↑0 - x| ≤ 1
    · omega
  unfold rnd at h ⊢; /-> h : 0 < rok (srch (x + 0.5001237)) x  ⊢ |↑(rok (srch (x + 0.5001237)) x) - x| ≤ 1 -/ exact k _ h
attribute [local irreducible] srch rnd dfin
lemma rna_ok {x : ℝ} (h : 0 < rna x) : |vva (rna x) - x| ≤ 1/2^44 := by
  unfold rna vva at *; have := abs_le.1 (rnd_ok h); rw [abs_le]; constructor <;> linarith [this.1, this.2]
lemma rnb_ok {x : ℝ} (h : 0 < rnb x) : |vvb (rnb x) - x| ≤ 1/2^40 := by
  unfold rnb vvb at *; have := abs_le.1 (rnd_ok h); rw [abs_le]; constructor <;> linarith [this.1, this.2]
lemma flp_ok {s g x : ℕ} (hs : s < 4) (hg : g < 4) (hx : x ≤ 72057594037927936) : flp s g x ≤ 72057594037927936 ∧ vvc (flp s g x) = had s g * vvc x ∧ |vvc (flp s g x)| = |vvc x| := by
  have e : vvc (72057594037927936 - x) = - vvc x := by unfold vvc; rw [Nat.cast_sub hx]; push_cast; /-> ⊢ (72057594037927936 - ↑x - 36028797018963968) / 562949953421312 = -((↑x - 36028797018963968) / 562949953421312) -/ ring
  interval_cases s <;> interval_cases g <;> norm_num [flp, had, hbit, e, hx]
lemma stepA {n o : ℕ} {x y : ℕ → ℕ} {Y : ℕ → ℝ} {E F T : ℝ} (ho : o = ndot 268435456 2097152 64 n x y) (hn : n ≤ 10000) (h : 0 < o)
    (hE : ∑ k ∈ range n, |vvc (x k)| + 2 ≤ E) (hF : 1 ≤ F) (hy : ∀ k < n, |vva (y k) - Y k| ≤ F/2^44) (hT : T = ∑ k ∈ range n, vvc (x k) * Y k) : |vva o - T| ≤ E*F/2^44 := by
  subst ho hT
  --> h : 0 < ndot 268435456 2097152 64 n x y
  --> ⊢ |vva (ndot 268435456 2097152 64 n x y) - ∑ k ∈ range n, vvc (x k) * Y k| ≤ E * F / 2 ^ 44
  have a := dotA hn h
  --> a : |vva (ndot 268435456 2097152 64 n x y) - ∑ k ∈ range n, vvc (x k) * vva (y k)| ≤ 2 / 2 ^ 44
  have b : |∑ k ∈ range n, vvc (x k) * vva (y k) - ∑ k ∈ range n, vvc (x k) * Y k| ≤ (∑ k ∈ range n, |vvc (x k)|) * (F/2^44) := by
    rw [← sum_sub_distrib, sum_mul]
    --> ⊢ |∑ x_1 ∈ range n, (vvc (x x_1) * vva (y x_1) - vvc (x x_1) * Y x_1)| ≤ ∑ i ∈ range n, |vvc (x i)| * (F / 2 ^ 44)
    refine (abs_sum_le_sum_abs _ _).trans (sle fun k hk => ?_)
    --> k : ℕ;  hk : k < n  ⊢ |vvc (x k) * vva (y k) - vvc (x k) * Y k| ≤ |vvc (x k)| * (F / 2 ^ 44)
    rw [← mul_sub, abs_mul]; gcongr; /-> ⊢ |vva (y k) - Y k| ≤ F / 2 ^ 44 -/ exact hy k hk
  refine (abs_sub_le _ _ _).trans ((add_le_add a b).trans ?_)
  --> ⊢ 2 / 2 ^ 44 + (∑ k ∈ range n, |vvc (x k)|) * (F / 2 ^ 44) ≤ E * F / 2 ^ 44
  nlinarith
def mv (n : ℕ) (A : ℕ → ℕ → ℝ) (x : ℕ → ℝ) (i : ℕ) : ℝ := ∑ j ∈ range n, A i j * x j
def dt (n : ℕ) (x y : ℕ → ℝ) : ℝ := ∑ i ∈ range n, x i * y i
def bf (n m : ℕ) (A : ℕ → ℕ → ℝ) (x y : ℕ → ℝ) : ℝ := ∑ i ∈ range n, ∑ j ∈ range m, x i * A i j * y j
section
variable {n m r : ℕ} (A B : ℕ → ℕ → ℝ) (x y w : ℕ → ℝ) (c : ℝ)
lemma bf_eq : bf n m A x y = dt n x (mv m A y) := by
  simp only [bf, dt, mv, mul_sum, mul_assoc]
lemma dt_comm : dt n x y = dt n y x := by
  simp only [dt, mul_comm]
lemma dt_nn : 0 ≤ dt n x x := by
  exact sum_nonneg fun _ _ => mul_self_nonneg _
lemma bf_add : bf n m (fun i j => A i j + B i j) x y = bf n m A x y + bf n m B x y := by
  simp only [bf, mul_add, add_mul, sum_add_distrib]
lemma bf_sub : bf n m (fun i j => A i j - B i j) x y = bf n m A x y - bf n m B x y := by
  simp only [bf, mul_sub, sub_mul, sum_sub_distrib]
lemma bf_mul : bf n m (fun i j => c * A i j) x y = c * bf n m A x y := by
  simp only [bf, mul_sum]; exact scg fun _ _ => scg fun _ _ => by ring
lemma bf_div : bf n m (fun i j => A i j / c) x y = bf n m A x y / c := by
  simp only [div_eq_inv_mul, bf_mul]
lemma bf_tr : bf n m A x y = bf m n (fun i j => A j i) y x := by
  unfold bf; rw [sum_comm]; exact scg fun _ _ => scg fun _ _ => by ring
lemma bf_diag : bf n n (fun i j => w i * dlt i j) x y = ∑ i ∈ range n, w i * (x i * y i) := by
  refine scg fun i hi => ?_
  --> i : ℕ;  hi : i < n  ⊢ ∑ j ∈ range n, x i * (fun i j => w i * dlt i j) i j * y j = w i * (x i * y i)
  simp [dlt_eq, hi]; /-> ⊢ x i * w i * y i = w i * (x i * y i) -/ ring
lemma bf_dlt : bf n n dlt x y = dt n x y := by
  simpa [dt] using bf_diag (n := n) x y fun _ => 1
lemma bf_mm : bf n m (fun i j => ∑ k ∈ range r, A i k * B k j) x y = bf n r A x (mv m B y) := by
  refine scg fun i _ => ?_
  simp only [mv, mul_sum, sum_mul]; rw [sum_comm]; exact scg fun _ _ => scg fun _ _ => by ring
lemma bf_tm : bf n m (fun i j => ∑ k ∈ range r, A k i * B k j) x y = bf r m B (mv n A x) y := by
  rw [bf_tr, bf_tr B, ← bf_mm]; simp only [mul_comm]
lemma bf_addl : bf n m A (fun i => x i + w i) y = bf n m A x y + bf n m A w y := by
  simp only [bf, mul_add, add_mul, sum_add_distrib]
lemma bf_addr : bf n m A x (fun i => y i + w i) = bf n m A x y + bf n m A x w := by
  simp only [bf, mul_add, add_mul, sum_add_distrib]
variable {A B}
lemma bf_cg (h : ∀ i < n, ∀ j < m, A i j = B i j) : bf n m A x y = bf n m B x y := by
  exact scg fun i hi => scg fun j hj => by rw [h i hi j hj]
lemma bf_errw {e : ℝ} (he : 0 ≤ e) (h : ∀ i < n, ∀ j < n, |A i j - B i j| ≤ e * (w i * w j)) :
    |bf n n A x y - bf n n B x y| ≤ e*n/2 * (∑ i ∈ range n, w i^2 * (x i * x i) + ∑ i ∈ range n, w i^2 * (y i * y i)) := by
  rw [← bf_sub]
  --> ⊢ |bf n n (fun i j => A i j - B i j) x y| ≤ …
  refine le_trans (b := ∑ i ∈ range n, ∑ j ∈ range n, e/2 * (w i^2 * (x i * x i) + w j^2 * (y j * y j))) ?_ (le_of_eq ?_)
  --> ⊢ … ≤ ∑ i ∈ range n, ∑ j ∈ range n, e / 2 * (w i ^ 2 * (x i * x i) + w j ^ 2 * (y j * y j))
  · refine (abs_sum_le_sum_abs _ _).trans (sle fun i hi => (abs_sum_le_sum_abs _ _).trans (sle fun j hj => ?_))
    --> i : ℕ;  hi : i < n;  j : ℕ;  hj : j < n
    --> ⊢ |x i * (fun i j => A i j - B i j) i j * y j| ≤ e / 2 * (w i ^ 2 * (x i * x i) + w j ^ 2 * (y j * y j))
    rw [abs_mul, abs_mul, ← abs_mul_abs_self (x i), ← abs_mul_abs_self (y j)]
    --> ⊢ |x i| * |(fun i j => A i j - B i j) i j| * |y j| ≤ e / 2 * (w i ^ 2 * (|x i| * |x i|) + w j ^ 2 * (|y j| * |y j|))
    have := mul_le_mul_of_nonneg_left (h i hi j hj) (mul_nonneg (abs_nonneg (x i)) (abs_nonneg (y j)))
    --> this : |x i| * |y j| * |A i j - B i j| ≤ |x i| * |y j| * (e * (w i * w j))
    linarith [mul_nonneg he (sq_nonneg (w i * |x i| - w j * |y j|))]
  --> ⊢ ∑ i ∈ range n, ∑ j ∈ range n, e / 2 * (w i ^ 2 * (x i * x i) + w j ^ 2 * (y j * y j)) = …
  · simp only [← mul_sum, sum_add_distrib, sum_const, card_range, nsmul_eq_mul]
    --> ⊢ e / 2 * (∑ x_1 ∈ range n, w x_1 ^ 2 * (x x_1 * (↑n * x x_1)) + ↑n * ∑ x ∈ range n, w x ^ 2 * (y x * y x)) = e * ↑n / 2 * (… + ∑ x ∈ range n, w x ^ 2 * (y x * y x))
    simp only [mul_left_comm _ (n:ℝ), ← mul_sum]; /-> ⊢ e / 2 * (↑n * … + ↑n * …) = e * ↑n / 2 * (∑ i ∈ range n, w i ^ 2 * (x i * x i) + ∑ x ∈ range n, w x ^ 2 * (y x * y x)) -/ ring
lemma bf_err {e : ℝ} (he : 0 ≤ e) (h : ∀ i < n, ∀ j < n, |A i j - B i j| ≤ e) : |bf n n A x y - bf n n B x y| ≤ e*n/2 * (dt n x x + dt n y y) := by
  simpa [dt] using bf_errw (A := A) (B := B) (n := n) x y (fun _ => 1) he (by simpa using h)
end
def lc (n : ℕ) (x : ℕ → ℝ) (u : ℕ → Nice) : Nice := ∑ i ∈ range n, x i • u i
lemma lc_l (B : Bil) (n x u v) : B (lc n x u) v = ∑ i ∈ range n, x i * B (u i) v := by
  simp [lc]
lemma lc_r (B : Bil) (n x u v) : B v (lc n x u) = ∑ i ∈ range n, x i * B v (u i) := by
  simp [lc]
lemma lc_bf (B : Bil) (n m x y u v) : B (lc n x u) (lc m y v) = bf n m (fun i j => B (u i) (v j)) x y := by
  rw [lc_l]; simp only [lc_r, mul_sum]; /-> ⊢ ∑ x_1 ∈ range n, ∑ i ∈ range m, x x_1 * (y i * (B (u x_1)) (v i)) = bf n m (fun i j => (B (u i)) (v j)) x y -/ exact scg fun _ _ => scg fun _ _ => by ring
lemma lc_mul (n x u v) : lc n x u * v = lc n x fun i => u i * v := by
  simp only [lc, sum_mul, smul_mulN]
lemma mul_lc (n x u v) : v * lc n x u = lc n x fun i => v * u i := by
  simp only [lc, mul_sum, mul_smulN]
lemma ev_lc {s : ℕ} (hs : s < 4) (n x) (g : ℕ → Gs) : Ev s (lc n x fun i => sy s (g i)) := by
  exact Ev.sum fun i _ => (ev_sy hs _).smul _

def OKL (z : ℕ) : Prop := Lw.Facts ∧ z < mZL
variable {z : ℕ}
lemma oA_pos (z k : ℕ) : 0 < oA z k := posv_pos _
lemma lB_pos (z k : ℕ) : 0 < lB z k := posv_pos _
lemma pB_pos (z k : ℕ) : 0 < pB z k := posv_pos _
lemma qa_posL (z j : ℕ) : 0 < qaL z j := posv_pos _
def orbw (z k : ℕ) (w : ℝ) : Gs := ⟨w, oA z k, oX z k, oY z k, oZ z k, oA_pos z k⟩
def orb (z k : ℕ) : Gs := orbw z k (oW z k)
def BGs (b : ℝ) (hb : 0 ≤ b) : Bil := BK _ (wgauss hb)
def KBL (z : ℕ) : Bil := pp0 z • BGs 0 le_rfl + ∑ l ∈ range (nK z), pW z l • BGs _ (pB_pos z l).le
lemma KB_elL (z : ℕ) (g h : Gs) : KBL z (el g) (el h) = g.q * h.q * kerL z (1/g.a+1/h.a) (g.dd h) := by
  have e (s d : ℝ) : gP 0 s d = 1 := by simp [gP, pw32]
  have k (b hb) : BGs b hb (el g) (el h) = _ := BG_el hb g h
  --> k : ∀ (b : ℝ) (hb : 0 ≤ b), ((BGs b hb) (el g)) (el h) = g.q * h.q * gP b (1 / g.a + 1 / h.a) (g.dd h)
  simp only [KBL, kerL, LinearMap.add_apply, LinearMap.smul_apply, LinearMap.sum_apply, k, e, smul_eq_mul, mul_add, mul_sum]
  --> ⊢ pp0 z * (g.q * h.q * 1) + ∑ x ∈ range (nK z), pW z x * (g.q * h.q * gP (pB z x) (1 / g.a + 1 / h.a) (g.dd h)) = g.q * h.q * pp0 z + ∑ i ∈ range (nK z), g.q * h.q * (pW z i * gP (pB z i) (1 / g.a + 1 / h.a) (g.dd h))
  congr 1; ring; /-> ⊢ ∑ x ∈ range (nK z), pW z x * (g.q * h.q * gP (pB z x) (1 / g.a + 1 / h.a) (g.dd h)) = ∑ i ∈ range (nK z), g.q * h.q * (pW z i * gP (pB z i) (1 / g.a + 1 / h.a) (g.dd h)) -/ exact scg fun _ _ => by ring
def pfun (z : ℕ) (d : ℝ) : ℝ := pp0 z + ∑ l ∈ range (nK z), pW z l * Real.exp (-pB z l * d)
def wlr (z : ℕ) (d : ℝ) : ℝ := ∑ l ∈ range (nL z), lV z l * Real.exp (-lB z l * d)
def nuc (z s γ : ℕ) : Space := !₂[0, sgy γ * (geo z * sY s), geo z * sZ s]

structure Cell (p q l x : ℝ) : Prop where
  l0 : 0 ≤ l
  l1 : 0 ≤ 1 - l
  hi : x ≤ q
  eq : x = (1-l)*p + l*q
lemma ex_cell (f : ℕ → ℝ) {n : ℕ} (hn : 0 < n) {x : ℝ} (h0 : f 0 ≤ x) (h1 : x ≤ f n) : ∃ i < n, ∃ l, Cell (f i) (f (i+1)) l x := by
  have k {p q : ℝ} (a : p ≤ x) (b : x ≤ q) : ∃ l, Cell p q l x := by
    obtain ⟨u, v, hu, hv, e, k⟩ := Icc_subset_segment (𝕜 := ℝ) ⟨a, b⟩
    --> u v : ℝ;  hu : 0 ≤ u;  hv : 0 ≤ v;  e : u + v = 1;  k : u • p + v • q = x
    exact ⟨v, hv, by linarith, b, by rw [← k, ← e]; /-> ⊢ u • p + v • q = (u + v - v) * p + v * q -/ simp⟩
  induction n, hn using Nat.le_induction with
  --> h1 : x ≤ f (Nat.succ 0)  ⊢ ∃ i < Nat.succ 0, ∃ l, Cell (f i) (f (i + 1)) l x
  | base => exact ⟨0, by simp, k h0 h1⟩
  | succ n _ ih =>
    --> hmn✝ : Nat.succ 0 ≤ n;  ih : x ≤ f n → ∃ i < n, ∃ l, Cell (f i) (f (i + 1)) l x;  h1 : x ≤ f (n + 1)
    --> ⊢ ∃ i < n + 1, ∃ l, Cell (f i) (f (i + 1)) l x
    rcases le_total x (f n) with c | c
    --> c : x ≤ f n
    · obtain ⟨i, a, b⟩ := ih c; /-> i : ℕ;  a : i < n;  b : ∃ l, Cell (f i) (f (i + 1)) l x -/ exact ⟨i, by omega, b⟩
    --> c : f n ≤ x
    · exact ⟨n, by omega, k c h1⟩
section
variable {p q l x a : ℝ}
lemma Cell.le (h : Cell p q l x) {u v u' v' : ℝ} (a : u ≤ u') (b : v ≤ v') : (1-l)*u + l*v ≤ (1-l)*u' + l*v' := by
  exact add_le_add (mul_le_mul_of_nonneg_left a h.l1) (mul_le_mul_of_nonneg_left b h.l0)
lemma Cell.up (h : Cell p q l x) (ha : 0 ≤ a) (c : ℝ) : Real.exp (-a*(x-c)^2) ≤ (1-l)*ghi a c p q p + l*ghi a c p q q := by
  simp only [ghi]; generalize gmm a c p q = m
  --> m : ℝ
  --> ⊢ Real.exp (-a * (x - c) ^ 2) ≤ (1 - l) * Real.exp (-a * (m - c) * (2 * p - m - c)) + l * Real.exp (-a * (m - c) * (2 * q - m - c))
  refine le_trans ?_ (convexOn_exp.2 trivial trivial h.l1 h.l0 (by ring))
  --> ⊢ Real.exp (-a * (x - c) ^ 2) ≤ Real.exp ((1 - l) • (-a * (m - c) * (2 * p - m - c)) + l • (-a * (m - c) * (2 * q - m - c)))
  have := mul_nonneg ha (sq_nonneg (x-m))
  --> this : 0 ≤ a * (x - m) ^ 2
  simp only [smul_eq_mul, Real.exp_le_exp]; rw [h.eq] at this ⊢; /-> this : 0 ≤ a * ((1 - l) * p + l * q - m) ^ 2  ⊢ -a * ((1 - l) * p + l * q - c) ^ 2 ≤ (1 - l) * (-a * (m - c) * (2 * p - m - c)) + l * (-a * (m - c) * (2 * q - m - c)) -/ linarith
lemma Cell.lo (h : Cell p q l x) (ha : 0 ≤ a) (c : ℝ) : (1-l)*glo a c p q p + l*glo a c p q q ≤ Real.exp (-a*(x-c)^2) := by
  simp only [glo]; generalize guu a c p q = u
  --> u : ℝ
  --> ⊢ (1 - l) * (Real.exp (-u) * (1 + u - a * (p - c) * (p - c))) + l * (Real.exp (-u) * (1 + u - a * (q - c) * (q - c))) ≤ Real.exp (-a * (x - c) ^ 2)
  rw [show -a*(x-c)^2 = -u + (u - a*(x-c)^2) by ring, Real.exp_add]
  --> ⊢ … ≤ Real.exp (-u) * Real.exp (u - a * (x - c) ^ 2)
  refine le_trans ?_ (mul_le_mul_of_nonneg_left (Real.add_one_le_exp _) (Real.exp_pos _).le)
  --> ⊢ … ≤ Real.exp (-u) * (u - a * (x - c) ^ 2 + 1)
  have := h.l0; have := h.l1
  --> this✝ : 0 ≤ l;  this : 0 ≤ 1 - l
  have : 0 ≤ Real.exp (-u) * a * l * (1-l) * (p-q)^2 := by positivity
  rw [h.eq]; /-> ⊢ … ≤ Real.exp (-u) * (u - a * ((1 - l) * p + l * q - c) ^ 2 + 1) -/ linarith
lemma Cell.gs (h : Cell p q l x) (n : ℕ) (w a : ℕ → ℝ) (ha : ∀ k, 0 < a k) : ∑ k ∈ range n, w k * Real.exp (-a k * x^2) ≤
    (1-l) * ∑ k ∈ range n, gup (w k) (a k) p q p + l * ∑ k ∈ range n, gup (w k) (a k) p q q := by
  rw [mul_sum, mul_sum, ← sum_add_distrib]; refine sle fun k _ => ?_
  --> k : ℕ;  x✝ : k < n
  --> ⊢ w k * Real.exp (-a k * x ^ 2) ≤ (1 - l) * gup (w k) (a k) p q p + l * gup (w k) (a k) p q q
  have u := h.up (ha k).le 0; have v := h.lo (ha k).le 0
  --> u : Real.exp (-a k * (x - 0) ^ 2) ≤ (1 - l) * ghi (a k) 0 p q p + l * ghi (a k) 0 p q q
  --> v : (1 - l) * glo (a k) 0 p q p + l * glo (a k) 0 p q q ≤ Real.exp (-a k * (x - 0) ^ 2)
  rw [sub_zero] at u v; unfold gup; split_ifs with c d
  --> u : Real.exp (-a k * x ^ 2) ≤ (1 - l) * ghi (a k) 0 p q p + l * ghi (a k) 0 p q q
  --> v : (1 - l) * glo (a k) 0 p q p + l * glo (a k) 0 p q q ≤ Real.exp (-a k * x ^ 2);  c : 0 < w k
  --> ⊢ w k * Real.exp (-a k * x ^ 2) ≤ (1 - l) * (w k * ghi (a k) 0 p q p) + l * (w k * ghi (a k) 0 p q q)
  · linarith [mul_le_mul_of_nonneg_left u c.le]
  --> u : Real.exp (-a k * x ^ 2) ≤ (1 - l) * ghi (a k) 0 p q p + l * ghi (a k) 0 p q q
  --> v : (1 - l) * glo (a k) 0 p q p + l * glo (a k) 0 p q q ≤ Real.exp (-a k * x ^ 2);  c : ¬0 < w k
  --> d : w k < 0
  --> ⊢ w k * Real.exp (-a k * x ^ 2) ≤ (1 - l) * (w k * glo (a k) 0 p q p) + l * (w k * glo (a k) 0 p q q)
  · linarith [mul_le_mul_of_nonpos_left v d.le]
  --> u : Real.exp (-a k * x ^ 2) ≤ (1 - l) * ghi (a k) 0 p q p + l * ghi (a k) 0 p q q
  --> v : (1 - l) * glo (a k) 0 p q p + l * glo (a k) 0 p q q ≤ Real.exp (-a k * x ^ 2);  c : ¬0 < w k
  --> d : ¬w k < 0  ⊢ w k * Real.exp (-a k * x ^ 2) ≤ (1 - l) * 0 + l * 0
  · simp [show w k = 0 by linarith]
lemma tail_gs (h0 : 0 < q) (h : q ≤ x) (n : ℕ) (w a : ℕ → ℝ) (ha : ∀ k, 0 < a k) : ∑ k ∈ range n, w k * Real.exp (-a k * x^2) ≤ ∑ k ∈ range n, gtl (w k) (a k) q := by
  refine sle fun k _ => mul_le_mul (le_max_left _ _) (Real.exp_le_exp.2 ?_) (Real.exp_pos _).le (le_max_right _ _)
  --> k : ℕ;  x✝ : k < n  ⊢ -a k * x ^ 2 ≤ -a k * (q * q)
  have : q*q ≤ x^2 := by nlinarith
  nlinarith [ha k]
end

lemma of_ite {p : Prop} [Decidable p] (h : (if p then 1 else 0 : ℕ) = 1) : p := by
  by_contra c; simp [c] at h
lemma pmono {a b A B : ℝ} (h : 0 < a ∧ 1 ≤ a*b) (x : a ≤ A) (y : b ≤ B) : 0 < A ∧ 1 ≤ A*B := by
  have : 0 < b := by by_contra c; nlinarith [h.1, h.2]
  exact ⟨by linarith [h.1], by nlinarith [h.1, h.2]⟩
lemma Cell.pr {p q l x a b c d : ℝ} (h : Cell p q l x) (u : 0 < a ∧ 1 ≤ a*b) (v : 0 < c ∧ 1 ≤ c*d) : 0 < (1-l)*a+l*c ∧ 1 ≤ ((1-l)*a+l*c)*((1-l)*b+l*d) := by
  have k : 2 ≤ a*d+c*b := by
    refine le_of_mul_le_mul_left ?_ (mul_pos u.1 v.1)
    --> ⊢ a * c * 2 ≤ a * c * (a * d + c * b)
    linarith [mul_le_mul_of_nonneg_left u.2 (sq_nonneg c), mul_le_mul_of_nonneg_left v.2 (sq_nonneg a), sq_nonneg (a-c)]
  constructor
  --> ⊢ 0 < (1 - l) * a + l * c
  · linarith [h.le (min_le_left a c) (min_le_right a c), lt_min u.1 v.1]
  --> ⊢ 1 ≤ ((1 - l) * a + l * c) * ((1 - l) * b + l * d)
  · linarith [mul_le_mul_of_nonneg_left u.2 (sq_nonneg (1-l)), mul_le_mul_of_nonneg_left v.2 (sq_nonneg l), mul_le_mul_of_nonneg_left k (mul_nonneg h.l0 h.l1)]
lemma p_ok (H : OKL z) {r : ℝ} (hr : 0 < r) : 0 < pfun z (r^2) ∧ 1 ≤ pfun z (r^2) * (1/r - wlr z (r^2) + cc0 z) := by
  have pc {a b : ℝ} (h : pchk a b = 1) : 0 < a ∧ 1 ≤ a*b := by unfold pchk at h; /-> h : (if 0 < a ∧ 1 ≤ a * b then 1 else 0) = 1 -/ exact of_ite h
  have e : pfun z (r^2) = pp0 z - ∑ l ∈ range (nK z), -pW z l * Real.exp (-pB z l * r^2) := by simp [pfun]
  rw [e, wlr]
  --> ⊢ 0 < pp0 z - ∑ l ∈ range (nK z), -pW z l * Real.exp (-pB z l * r ^ 2) ∧ 1 ≤ (pp0 z - ∑ l ∈ range (nK z), -pW z l * Real.exp (-pB z l * r ^ 2)) * (1 / r - ∑ l ∈ range (nL z), lV z l * Real.exp (-lB z l * r ^ 2) + cc0 z)
  rcases le_total r (ndP nNP) with c | c
  --> c : r ≤ ndP nNP
  · obtain ⟨i, hi, l, h⟩ := ex_cell ndP (by simp [nNP]) (by simpa [ndP] using hr.le) c
    --> i : ℕ;  hi : i < nNP;  l : ℝ;  h : Cell (ndP i) (ndP (i + 1)) l r
    obtain ⟨m, a, b⟩ := (H.1.1 z H.2) i hi
    --> m : 0 < ndP i + ndP (i + 1);  a : pcel z (ndP i) (ndP (i + 1)) (ndP i) = 1
    --> b : pcel z (ndP i) (ndP (i + 1)) (ndP (i + 1)) = 1
    generalize ndP i = p at *; generalize ndP (i+1) = q at *
    --> p q : ℝ;  h : Cell p q l r;  m : 0 < p + q;  a : pcel z p q p = 1;  b : pcel z p q q = 1
    refine pmono (h.pr (pc a) (pc b)) ?_ ?_
    --> ⊢ (1 - l) * (pp0 z - ∑ l ∈ range (nK z), gup (-pW z l) (pB z l) p q p) + l * (pp0 z - ∑ l ∈ range (nK z), gup (-pW z l) (pB z l) p q q) ≤ …
    · linarith [h.gs (nK z) (fun l => -pW z l) _ (pB_pos z)]
    --> ⊢ (1 - l) * (4 * (pmid p q - p) / (pmid p q * pmid p q) + cc0 z - ∑ l ∈ range (nL z), gup (lV z l) (lB z l) p q p) + l * (4 * (pmid p q - q) / (pmid p q * pmid p q) + cc0 z - ∑ l ∈ range (nL z), gup (lV z l) (lB z l) p q q) ≤ … + cc0 z
    · have m : 0 < pmid p q := lt_max_of_lt_left m
      have : 4*(pmid p q-r)/(pmid p q*pmid p q) ≤ 1/r := by rw [div_le_div_iff₀ (by positivity) hr]; /-> ⊢ 4 * (pmid p q - r) * r ≤ 1 * (pmid p q * pmid p q) -/ nlinarith [sq_nonneg (pmid p q-2*r)]
      have k : 4*(pmid p q-r)/(pmid p q*pmid p q) = (1-l)*(4*(pmid p q-p)/(pmid p q*pmid p q)) + l*(4*(pmid p q-q)/(pmid p q*pmid p q)) := by rw [h.eq]; /-> ⊢ 4 * (pmid p q - ((1 - l) * p + l * q)) / (pmid p q * pmid p q) = … -/ ring
      linarith [h.gs (nL z) (lV z) _ (lB_pos z)]
  --> c : ndP nNP ≤ r
  · obtain ⟨m, a⟩ := (H.1.2.1 z H.2)
    --> m : 0 < ndP nNP
    --> a : pchk (pp0 z - ∑ l ∈ range (nK z), gtl (-pW z l) (pB z l) (ndP nNP)) (cc0 z - ∑ l ∈ range (nL z), gtl (lV z l) (lB z l) (ndP nNP)) = 1
    refine pmono (pc a) ?_ ?_
    --> ⊢ pp0 z - ∑ l ∈ range (nK z), gtl (-pW z l) (pB z l) (ndP nNP) ≤ …
    · linarith [tail_gs m c (nK z) (fun l => -pW z l) _ (pB_pos z)]
    --> ⊢ cc0 z - ∑ l ∈ range (nL z), gtl (lV z l) (lB z l) (ndP nNP) ≤ … + cc0 z
    · linarith [tail_gs m c (nL z) (lV z) _ (lB_pos z), one_div_pos.2 hr]
lemma phA_pos (z l : ℕ) : 0 < phA z l := by
  have := lB_pos z l; unfold phA; /-> this : 0 < lB z l  ⊢ 0 < lB z l * (1 / (1 + lB z l * 1.25)) -/ positivity
lemma r_ok (H : OKL z) {s : ℕ} (hs : s < 4) {r : ℝ} (hr : 0 < r) : sQ s / r + ∑ l ∈ range (nL z), phW z s l * Real.exp (-phA z l * r^2)
    + ∑ k ∈ range (nW z), rfW z s k * Real.exp (-oA z k * r^2) ≤ rcs z s + ret z s / 8 * (1/r^2) := by
  have Q : 0 < sQ s := by unfold sQ; /-> ⊢ 0 < if s = 0 then 1 else if s = 1 then 1.75 else if s = 2 then 0.25 else 0.5 -/ split_ifs <;> norm_num
  have E : 0 ≤ ret z s / 8 := by unfold ret; /-> ⊢ 0 ≤ |dRr z (10 + s)| / 8 -/ positivity
  rcases le_total r (ndR nNR) with c | c
  --> c : r ≤ ndR nNR
  · obtain ⟨i, hi, l, h⟩ := ex_cell ndR (by simp [nNR]) (by simpa [ndR] using hr.le) c
    --> i : ℕ;  hi : i < nNR;  l : ℝ;  h : Cell (ndR i) (ndR (i + 1)) l r
    have a := (H.1.2.2.1 z H.2) s hs i hi
    --> a : rcel z s (ndR i) (ndR (i + 1)) = 1
    generalize ndR i = p at *; generalize ndR (i+1) = q at *
    --> p q : ℝ;  h : Cell p q l r;  a : rcel z s p q = 1
    have g1 := h.gs (nL z) (phW z s) _ (phA_pos z)
    --> g1 : ∑ k ∈ range (nL z), phW z s k * Real.exp (-phA z k * r ^ 2) ≤ (1 - l) * ∑ k ∈ range (nL z), gup (phW z s k) (phA z k) p q p + l * ∑ k ∈ range (nL z), gup (phW z s k) (phA z k) p q q
    have g2 := h.gs (nW z) (rfW z s) _ (oA_pos z)
    --> g2 : ∑ k ∈ range (nW z), rfW z s k * Real.exp (-oA z k * r ^ 2) ≤ (1 - l) * ∑ k ∈ range (nW z), gup (rfW z s k) (oA z k) p q p + l * ∑ k ∈ range (nW z), gup (rfW z s k) (oA z k) p q q
    unfold rcel at a
    --> a : (if 8 * sQ s * q ≤ ret z s then if rgs z s p q p ≤ rcs z s ∧ rgs z s p q q ≤ rcs z s then 1 else 0 else if 0 < p ∧ 0 < q ∧ rsg z s ((p + q) / 2) p + rgs z s p q p ≤ rcs z s ∧ rsg z s ((p + q) / 2) q + rgs z s p q q ≤ rcs z s then 1 else 0) = 1
    by_cases d : 8 * sQ s * q ≤ ret z s
    --> d : 8 * sQ s * q ≤ ret z s
    · rw [if_pos d] at a
      --> a : (if rgs z s p q p ≤ rcs z s ∧ rgs z s p q q ≤ rcs z s then 1 else 0) = 1
      have k := h.le (of_ite a).1 (of_ite a).2
      --> k : (1 - l) * rgs z s p q p + l * rgs z s p q q ≤ (1 - l) * rcs z s + l * rcs z s
      have : sQ s / r ≤ ret z s / 8 * (1/r^2) := by
        rw [mul_one_div, div_le_div_iff₀ hr (by positivity)]
        --> ⊢ sQ s * r ^ 2 ≤ ret z s / 8 * r
        have : sQ s * r ≤ ret z s / 8 := by nlinarith [h.hi]
        nlinarith
      unfold rgs at k; /-> k : (1 - l) * (∑ l ∈ range (nL z), gup (phW z s l) (phA z l) p q p + ∑ k ∈ range (nW z), gup (rfW z s k) (oA z k) p q p) + l * (∑ l ∈ range (nL z), gup (phW z s l) (phA z l) p q q + ∑ k ∈ range (nW z), gup (rfW z s k) (oA z k) p q q) ≤ (1 - l) * rcs z s + l * rcs z s -/ linarith
    --> d : ¬8 * sQ s * q ≤ ret z s
    · rw [if_neg d] at a
      --> a : (if … then 1 else 0) = 1
      obtain ⟨p0, q0, a, b⟩ := of_ite a
      --> p0 : 0 < p;  q0 : 0 < q;  a : rsg z s ((p + q) / 2) p + rgs z s p q p ≤ rcs z s
      --> b : rsg z s ((p + q) / 2) q + rgs z s p q q ≤ rcs z s
      have k := h.le a b
      --> k : (1 - l) * (rsg z s ((p + q) / 2) p + rgs z s p q p) + l * (rsg z s ((p + q) / 2) q + rgs z s p q q) ≤ (1 - l) * rcs z s + l * rcs z s
      have m0 : 0 < (p+q)/2 := by positivity
      generalize (p+q)/2 = m at *
      --> m : ℝ
      --> a✝ : (if 0 < p ∧ 0 < q ∧ rsg z s m p + rgs z s p q p ≤ rcs z s ∧ rsg z s m q + rgs z s p q q ≤ rcs z s then 1 else 0) = 1
      --> a : rsg z s m p + rgs z s p q p ≤ rcs z s;  b : rsg z s m q + rgs z s p q q ≤ rcs z s
      --> k : (1 - l) * (rsg z s m p + rgs z s p q p) + l * (rsg z s m q + rgs z s p q q) ≤ (1 - l) * rcs z s + l * rcs z s
      --> m0 : 0 < m
      have x : (3*m-2*r)/(m*m*m) ≤ 1/r^2 := by
        rw [div_le_div_iff₀ (by positivity) (by positivity)]
        --> ⊢ (3 * m - 2 * r) * r ^ 2 ≤ 1 * (m * m * m)
        have : 0 ≤ (r-m)^2*(2*r+m) := by positivity
        linarith
      have e : (3*m-2*r)/(m*m*m) = (1-l)*((3*m-2*p)/(m*m*m)) + l*((3*m-2*q)/(m*m*m)) := by rw [h.eq]; /-> ⊢ (3 * m - 2 * ((1 - l) * p + l * q)) / (m * m * m) = … -/ ring
      have y := (h.pr (a := p) (b := 1/p) (c := q) (d := 1/q) ⟨p0, by simp [p0.ne']⟩ ⟨q0, by simp [q0.ne']⟩).2
      --> y : 1 ≤ ((1 - l) * p + l * q) * ((1 - l) * (1 / p) + l * (1 / q))
      rw [← h.eq, ← div_le_iff₀' hr] at y
      --> y : 1 / r ≤ (1 - l) * (1 / p) + l * (1 / q)
      rw [e] at x; unfold rgs rsg at k
      --> k : (1 - l) * (sQ s / p - ret z s / 8 * ((3 * m - 2 * p) / (m * m * m)) + (∑ l ∈ range (nL z), gup (phW z s l) (phA z l) p q p + ∑ k ∈ range (nW z), gup (rfW z s k) (oA z k) p q p)) + l * (sQ s / q - ret z s / 8 * ((3 * m - 2 * q) / (m * m * m)) + (∑ l ∈ range (nL z), gup (phW z s l) (phA z l) p q q + ∑ k ∈ range (nW z), gup (rfW z s k) (oA z k) p q q)) ≤ (1 - l) * rcs z s + l * rcs z s
      --> x : (1 - l) * ((3 * m - 2 * p) / (m * m * m)) + l * ((3 * m - 2 * q) / (m * m * m)) ≤ 1 / r ^ 2
      simp only [div_eq_mul_one_div (sQ s)] at k ⊢
      --> k : (1 - l) * (sQ s * (1 / p) - … + …) + l * (sQ s * (1 / q) - … + …) ≤ (1 - l) * rcs z s + l * rcs z s
      --> ⊢ sQ s * (1 / r) + … + … ≤ rcs z s + ret z s / 8 * (1 / r ^ 2)
      linarith [mul_le_mul_of_nonneg_left x E, mul_le_mul_of_nonneg_left y Q.le]
  --> c : ndR nNR ≤ r
  · obtain ⟨m, a⟩ := (H.1.2.2.2.1 z H.2) s hs
    --> m : 0 < ndR nNR
    --> a : sQ s / ndR nNR + ∑ l ∈ range (nL z), gtl (phW z s l) (phA z l) (ndR nNR) + ∑ k ∈ range (nW z), gtl (rfW z s k) (oA z k) (ndR nNR) ≤ rcs z s
    have : sQ s / r ≤ sQ s / ndR nNR := by gcongr
    have : 0 ≤ ret z s / 8 * (1/r^2) := by positivity
    linarith [tail_gs m c (nL z) (phW z s) _ (phA_pos z), tail_gs m c (nW z) (rfW z s) _ (oA_pos z)]

lemma mspl (p h : ℕ) : p * h = 67108864 * (p / 67108864 * h) + p % 67108864 * h := by
  rw [← mul_assoc, ← add_mul, Nat.div_add_mod]
lemma mup_ge (p h : ℕ) : p * h ≤ mup p h * 67108864 := by
  have := mspl p h; unfold mup; /-> this : p * h = 67108864 * (p / 67108864 * h) + p % 67108864 * h  ⊢ p * h ≤ (p / 67108864 * h + (p % 67108864 * h + 67108863) / 67108864) * 67108864 -/ omega
lemma mdn_le (p h : ℕ) : mdn p h * 67108864 ≤ p * h := by
  have := mspl p h; unfold mdn; /-> this : p * h = 67108864 * (p / 67108864 * h) + p % 67108864 * h  ⊢ (p / 67108864 * h + p % 67108864 * h / 67108864) * 67108864 ≤ p * h -/ omega
lemma gslow {n d : ℕ} {p h q l : ℕ → ℕ} (a : ∑ k ∈ range n, mup (p k) (h k) ≤ d + ∑ k ∈ range n, mdn (q k) (l k)) :
    ((∑ k ∈ range n, p k * h k : ℕ) : ℝ) ≤ (d * 67108864 : ℕ) + (∑ k ∈ range n, q k * l k : ℕ) := by
  have b := sum_le_sum fun k (_ : k ∈ range n) => mup_ge (p k) (h k)
  --> b : ∑ i ∈ range n, p i * h i ≤ ∑ i ∈ range n, mup (p i) (h i) * 67108864
  have c := sum_le_sum fun k (_ : k ∈ range n) => mdn_le (q k) (l k)
  --> c : ∑ i ∈ range n, mdn (q i) (l i) * 67108864 ≤ ∑ i ∈ range n, q i * l i
  rw [← sum_mul] at b c
  --> b : ∑ i ∈ range n, p i * h i ≤ (∑ i ∈ range n, mup (p i) (h i)) * 67108864
  --> c : (∑ i ∈ range n, mdn (q i) (l i)) * 67108864 ≤ ∑ i ∈ range n, q i * l i
  rw [← Nat.cast_add, Nat.cast_le]; /-> ⊢ ∑ k ∈ range n, p k * h k ≤ d * 67108864 + ∑ k ∈ range n, q k * l k -/ linarith
def af (z d k : ℕ) (x : ℝ) : ℝ := (Real.exp (-oA z k*(x-axc z d k)^2) + Real.exp (-oA z k*(x-axm z d k)^2))/2
lemma af_nn (z d k x) : 0 ≤ af z d k x := by
  unfold af; /-> ⊢ 0 ≤ (Real.exp (-oA z k * (x - axc z d k) ^ 2) + Real.exp (-oA z k * (x - axm z d k) ^ 2)) / 2 -/ positivity
lemma axis0 (H : OKL z) {d : ℕ} (hd : d < 3) {x : ℝ} (h0 : dAx z d 0 ≤ x) (h1 : x ≤ dAx z d (nAx z d)) (P Q : ℕ → ℝ) (hP : ∀ k, 0 ≤ P k) (hQ : ∀ k, 0 ≤ Q k) :
    ∃ i < nAx z d + 1, ∑ k ∈ range (nC z), (P k - Q k) * (af z d k x * 2^26) ≤ ∑ k ∈ range (nC z), (P k * noH z d i k - Q k * noL z d i k) := by
  obtain ⟨i, hi, l, h⟩ := ex_cell (dAx z d) (by simp [nAx]) h0 h1
  --> i : ℕ;  hi : i < nAx z d;  l : ℝ;  h : Cell (dAx z d i) (dAx z d (i + 1)) l x
  have m : ∑ k ∈ range (nC z), (P k - Q k) * (af z d k x * 2^26) ≤ (1-l) * ∑ k ∈ range (nC z), (P k * noH z d i k - Q k * noL z d i k) + l * ∑ k ∈ range (nC z), (P k * noH z d (i+1) k - Q k * noL z d (i+1) k) := by
    rw [mul_sum, mul_sum, ← sum_add_distrib]; refine sle fun k hk => ?_
    --> k : ℕ;  hk : k < nC z  ⊢ (P k - Q k) * (af z d k x * 2 ^ 26) ≤ (1 - l) * … + l * …
    obtain ⟨a, b⟩ := (H.1.2.2.2.2.1 z H.2) d hd i hi k hk
    --> a : ∀ e < 2, 0 < ceH z d i e k ∧ ceH z d i e k ≤ noH z d (i + e) k
    --> b : noL z d i k = 0 ∧ noL z d (i + 1) k = 0 ∨ ∀ e < 2, 0 < ceL z d i e k ∧ noL z d (i + e) k ≤ ceL z d i e k
    have u : af z d k x * 2^26 ≤ (1-l) * noH z d i k + l * noH z d (i+1) k := by
      have t (e) (he : e < 2) : ahi z d k (dAx z d i) (dAx z d (i+1)) (dAx z d (i+e)) ≤ noH z d (i+e) k := by
        obtain ⟨a, c⟩ := a e he
        --> a : 0 < ceH z d i e k;  c : ceH z d i e k ≤ noH z d (i + e) k
        rw [ceH, if_pos ⟨hi, hk⟩] at a c
        --> a : 0 < rnd (ahi z d k (dAx z d i) (dAx z d (i + 1)) (dAx z d (i + e)) + 1)
        --> c : rnd (ahi z d k (dAx z d i) (dAx z d (i + 1)) (dAx z d (i + e)) + 1) ≤ noH z d (i + e) k
        linarith [(abs_le.1 (rnd_ok a)).1, (Nat.cast_le (α := ℝ)).2 c]
      have := h.le (t 0 (by simp)) (t 1 (by simp))
      --> this : (1 - l) * ahi z d k (dAx z d i) (dAx z d (i + 1)) (dAx z d (i + 0)) + l * ahi z d k (dAx z d i) (dAx z d (i + 1)) (dAx z d (i + 1)) ≤ (1 - l) * ↑(noH z d (i + 0) k) + l * ↑(noH z d (i + 1) k)
      simp only [ahi, add_zero] at this; unfold af
      --> this : (1 - l) * ((ghi (oA z k) (axc z d k) (dAx z d i) (dAx z d (i + 1)) (dAx z d i) + ghi (oA z k) (axm z d k) (dAx z d i) (dAx z d (i + 1)) (dAx z d i)) * 33554432) + l * ((ghi (oA z k) (axc z d k) (dAx z d i) (dAx z d (i + 1)) (dAx z d (i + 1)) + ghi (oA z k) (axm z d k) (dAx z d i) (dAx z d (i + 1)) (dAx z d (i + 1))) * 33554432) ≤ (1 - l) * ↑(noH z d i k) + l * ↑(noH z d (i + 1) k)
      --> ⊢ (Real.exp (-oA z k * (x - axc z d k) ^ 2) + Real.exp (-oA z k * (x - axm z d k) ^ 2)) / 2 * 2 ^ 26 ≤ …
      linarith [h.up (oA_pos z k).le (axc z d k), h.up (oA_pos z k).le (axm z d k)]
    have v : (1-l) * noL z d i k + l * noL z d (i+1) k ≤ af z d k x * 2^26 := by
      rcases b with b | b
      --> b : noL z d i k = 0 ∧ noL z d (i + 1) k = 0
      · simp [b.1, b.2, af_nn]
      --> b : ∀ e < 2, 0 < ceL z d i e k ∧ noL z d (i + e) k ≤ ceL z d i e k
      have t (e) (he : e < 2) : noL z d (i+e) k ≤ alo z d k (dAx z d i) (dAx z d (i+1)) (dAx z d (i+e)) := by
        obtain ⟨a, c⟩ := b e he
        --> a : 0 < ceL z d i e k;  c : noL z d (i + e) k ≤ ceL z d i e k
        rw [ceL, if_pos ⟨hi, hk⟩] at a c
        --> a : 0 < rnd (alo z d k (dAx z d i) (dAx z d (i + 1)) (dAx z d (i + e)) - 1.000001)
        --> c : noL z d (i + e) k ≤ rnd (alo z d k (dAx z d i) (dAx z d (i + 1)) (dAx z d (i + e)) - 1.000001)
        linarith [(abs_le.1 (rnd_ok a)).2, (Nat.cast_le (α := ℝ)).2 c]
      have := h.le (t 0 (by simp)) (t 1 (by simp))
      --> this : (1 - l) * ↑(noL z d (i + 0) k) + l * ↑(noL z d (i + 1) k) ≤ (1 - l) * alo z d k (dAx z d i) (dAx z d (i + 1)) (dAx z d (i + 0)) + l * alo z d k (dAx z d i) (dAx z d (i + 1)) (dAx z d (i + 1))
      simp only [alo, add_zero] at this; unfold af
      --> this : (1 - l) * ↑(noL z d i k) + l * ↑(noL z d (i + 1) k) ≤ (1 - l) * ((glo (oA z k) (axc z d k) (dAx z d i) (dAx z d (i + 1)) (dAx z d i) + glo (oA z k) (axm z d k) (dAx z d i) (dAx z d (i + 1)) (dAx z d i)) * 33554432) + l * ((glo (oA z k) (axc z d k) (dAx z d i) (dAx z d (i + 1)) (dAx z d (i + 1)) + glo (oA z k) (axm z d k) (dAx z d i) (dAx z d (i + 1)) (dAx z d (i + 1))) * 33554432)
      --> ⊢ … ≤ (Real.exp (-oA z k * (x - axc z d k) ^ 2) + Real.exp (-oA z k * (x - axm z d k) ^ 2)) / 2 * 2 ^ 26
      linarith [h.lo (oA_pos z k).le (axc z d k), h.lo (oA_pos z k).le (axm z d k)]
    linarith [mul_le_mul_of_nonneg_left u (hP k), mul_le_mul_of_nonneg_left v (hQ k)]
  have t {u v w : ℝ} (m : w ≤ (1-l)*u+l*v) : w ≤ u ∨ w ≤ v := le_max_iff.1 (by linarith [h.le (le_max_left u v) (le_max_right u v)])
  rcases t m with c | c
  --> c : ∑ k ∈ range (nC z), (P k - Q k) * (af z d k x * 2 ^ 26) ≤ ∑ k ∈ range (nC z), (P k * ↑(noH z d i k) - Q k * ↑(noL z d i k))
  exacts [⟨i, by omega, c⟩, ⟨i+1, by omega, c⟩]
lemma axis1 (H : OKL z) {d : ℕ} (hd : d < 3) {x : ℝ} (h : |x| ≤ rbox z) (P Q : ℕ → ℝ) (hP : ∀ k, 0 ≤ P k) (hQ : ∀ k, 0 ≤ Q k) :
    ∃ i < nAx z d + 1, ∑ k ∈ range (nC z), (P k - Q k) * (af z d k x * 2^26) ≤ ∑ k ∈ range (nC z), (P k * noH z d i k - Q k * noL z d i k) := by
  obtain ⟨a, b⟩ := (H.1.2.2.2.2.2.2.2.1 z H.2).1 d hd
  --> a : dAx z d 0 ≤ if d < 2 then 0 else -rbox z;  b : rbox z ≤ dAx z d (nAx z d)
  obtain ⟨h1, h2⟩ := abs_le.1 h
  --> h1 : -rbox z ≤ x;  h2 : x ≤ rbox z
  split_ifs at a with c
  --> c : d < 2;  a : dAx z d 0 ≤ 0
  · rcases le_total 0 x with s | s
    --> s : 0 ≤ x
    · exact axis0 H hd (by linarith) (by linarith) P Q hP hQ
    --> s : x ≤ 0
    have e (k) : af z d k x = af z d k (-x) := by simp only [af, axm, if_pos c]; /-> ⊢ (Real.exp (-oA z k * (x - axc z d k) ^ 2) + Real.exp (-oA z k * (x - -axc z d k) ^ 2)) / 2 = (Real.exp (-oA z k * (-x - axc z d k) ^ 2) + Real.exp (-oA z k * (-x - -axc z d k) ^ 2)) / 2 -/ ring_nf
    simp only [e]; /-> ⊢ ∃ i < nAx z d + 1, ∑ x_1 ∈ range (nC z), (P x_1 - Q x_1) * (af z d x_1 (-x) * 2 ^ 26) ≤ … -/ exact axis0 H hd (by linarith) (by linarith) P Q hP hQ
  --> c : ¬d < 2;  a : dAx z d 0 ≤ -rbox z
  · exact axis0 H hd (by linarith) (by linarith) P Q hP hQ
lemma axis2 (H : OKL z) {d : ℕ} (hd : d < 3) {x : ℝ} (h : |x| ≤ rbox z) (P Q : ℕ → ℕ) (w : ℕ → ℝ) (hw : ∀ k, 0 ≤ w k) :
    ∃ i < nAx z d + 1, ∑ k ∈ range (nC z), ((P k : ℝ) - Q k) * (af z d k x * w k) ≤ ∑ k ∈ range (nC z), ((mup (P k) (noH z d i k) : ℝ) - mdn (Q k) (noL z d i k)) * w k := by
  obtain ⟨i, hi, a⟩ := axis1 H hd h (fun k => P k * w k / 2^26) (fun k => Q k * w k / 2^26) (fun k => by have := hw k; positivity) (fun k => by have := hw k; /-> k : ℕ;  this : 0 ≤ w k  ⊢ 0 ≤ ↑(Q k) * w k / 2 ^ 26 -/ positivity)
  --> i : ℕ;  hi : i < nAx z d + 1
  --> a : ∑ k ∈ range (nC z), (↑(P k) * w k / 2 ^ 26 - ↑(Q k) * w k / 2 ^ 26) * (af z d k x * 2 ^ 26) ≤ ∑ k ∈ range (nC z), (↑(P k) * w k / 2 ^ 26 * ↑(noH z d i k) - ↑(Q k) * w k / 2 ^ 26 * ↑(noL z d i k))
  refine ⟨i, hi, le_trans (sle fun k _ => le_of_eq (by ring)) (a.trans (sle fun k _ => ?_))⟩
  --> k : ℕ;  x✝ : k < nC z
  --> ⊢ ↑(P k) * w k / 2 ^ 26 * ↑(noH z d i k) - ↑(Q k) * w k / 2 ^ 26 * ↑(noL z d i k) ≤ …
  have t : P k * noH z d i k + 67108864 * mdn (Q k) (noL z d i k) ≤ 67108864 * mup (P k) (noH z d i k) + Q k * noL z d i k := by have := mup_ge (P k) (noH z d i k); have := mdn_le (Q k) (noL z d i k); /-> this✝ : P k * noH z d i k ≤ mup (P k) (noH z d i k) * 67108864;  this : mdn (Q k) (noL z d i k) * 67108864 ≤ Q k * noL z d i k -/ omega
  have := mul_le_mul_of_nonneg_left ((Nat.cast_le (α := ℝ)).2 t) (hw k)
  --> this : w k * ↑(P k * noH z d i k + 67108864 * mdn (Q k) (noL z d i k)) ≤ w k * ↑(67108864 * mup (P k) (noH z d i k) + Q k * noL z d i k)
  push_cast at this; /-> this : w k * (↑(P k) * ↑(noH z d i k) + 67108864 * ↑(mdn (Q k) (noL z d i k))) ≤ w k * (67108864 * ↑(mup (P k) (noH z d i k)) + ↑(Q k) * ↑(noL z d i k)) -/ linarith
lemma grid_ok (H : OKL z) {j : ℕ} (hj : j < 2) (x y w : ℝ) : ∑ k ∈ range (nC z), 4 * cco z j k * (af z 0 k x * af z 1 k y * af z 2 k w) ≤ cbd z j := by
  have nn := af_nn z
  --> nn : ∀ (d k : ℕ) (x : ℝ), 0 ≤ af z d k x
  by_cases c : |x| ≤ rbox z ∧ |y| ≤ rbox z ∧ |w| ≤ rbox z
  --> c : |x| ≤ rbox z ∧ |y| ≤ rbox z ∧ |w| ≤ rbox z
  · obtain ⟨a, ha, A⟩ := axis2 H (d := 0) (by simp) c.1 (coP z j) (coQ z j) (fun k => af z 1 k y * (af z 2 k w * 2^26)) (fun k => by unfold af; /-> k : ℕ  ⊢ 0 ≤ (Real.exp (-oA z k * (y - axc z 1 k) ^ 2) + Real.exp (-oA z k * (y - axm z 1 k) ^ 2)) / 2 * ((Real.exp (-oA z k * (w - axc z 2 k) ^ 2) + Real.exp (-oA z k * (w - axm z 2 k) ^ 2)) / 2 * 2 ^ 26) -/ positivity)
    --> a : ℕ;  ha : a < nAx z 0 + 1
    --> A : ∑ k ∈ range (nC z), (↑(coP z j k) - ↑(coQ z j k)) * (af z 0 k x * (af z 1 k y * (af z 2 k w * 2 ^ 26))) ≤ ∑ k ∈ range (nC z), (↑(mup (coP z j k) (noH z 0 a k)) - ↑(mdn (coQ z j k) (noL z 0 a k))) * (af z 1 k y * (af z 2 k w * 2 ^ 26))
    obtain ⟨b, hb, B⟩ := axis2 H (d := 1) (by simp) c.2.1 (fun k => mup (coP z j k) (noH z 0 a k)) (fun k => mdn (coQ z j k) (noL z 0 a k)) (fun k => af z 2 k w * 2^26) (fun k => by unfold af; /-> k : ℕ  ⊢ 0 ≤ (Real.exp (-oA z k * (w - axc z 2 k) ^ 2) + Real.exp (-oA z k * (w - axm z 2 k) ^ 2)) / 2 * 2 ^ 26 -/ positivity)
    --> b : ℕ;  hb : b < nAx z 1 + 1
    --> B : ∑ k ∈ range (nC z), (↑(mup (coP z j k) (noH z 0 a k)) - ↑(mdn (coQ z j k) (noL z 0 a k))) * (af z 1 k y * (af z 2 k w * 2 ^ 26)) ≤ ∑ k ∈ range (nC z), (↑(mup (mup (coP z j k) (noH z 0 a k)) (noH z 1 b k)) - ↑(mdn (mdn (coQ z j k) (noL z 0 a k)) (noL z 1 b k))) * (af z 2 k w * 2 ^ 26)
    obtain ⟨e, he, C⟩ := axis1 H (d := 2) (by simp) c.2.2 (fun k => mup (mup (coP z j k) (noH z 0 a k)) (noH z 1 b k)) (fun k => mdn (mdn (coQ z j k) (noL z 0 a k)) (noL z 1 b k)) (fun k => by simp) (fun k => by simp)
    --> e : ℕ;  he : e < nAx z 2 + 1
    --> C : ∑ k ∈ range (nC z), (↑(mup (mup (coP z j k) (noH z 0 a k)) (noH z 1 b k)) - ↑(mdn (mdn (coQ z j k) (noL z 0 a k)) (noL z 1 b k))) * (af z 2 k w * 2 ^ 26) ≤ ∑ k ∈ range (nC z), (↑(mup (mup (coP z j k) (noH z 0 a k)) (noH z 1 b k)) * ↑(noH z 2 e k) - ↑(mdn (mdn (coQ z j k) (noL z 0 a k)) (noL z 1 b k)) * ↑(noL z 2 e k))
    have g := (H.1.2.2.2.2.2.2.1 z H.2) j hj a ha b hb
    --> g : grid z j a b = 1
    simp only [grid] at g
    have t {u v w : ℕ} (h : u ≤ v + if j = 0 then w else 0) : (u:ℝ) ≤ v + w := by norm_cast; /-> ⊢ u ≤ v + w -/ split_ifs at h <;> omega
    have g := (of_ite g).elim (fun g => t (g.2 e he)) fun g => gslow (g e he)
    --> g : ↑(∑ x ∈ range (nC z), mup (mup (coP z j x) (noH z 0 a x)) (noH z 1 b x) * noH z 2 e x) ≤ ↑(coD z j * 67108864) + ↑(∑ x ∈ range (nC z), mdn (mdn (coQ z j x) (noL z 0 a x)) (noL z 1 b x) * noL z 2 e x)
    obtain ⟨D, E⟩ := (H.1.2.2.2.2.2.1 z H.2) j hj
    --> D : ↑(coD z j) ≤ cbd z j * 67108864
    --> E : ∀ k < nC z, cco z j k * 268435456 ≤ ↑(coP z j k) - ↑(coQ z j k)
    have F : (∑ k ∈ range (nC z), 4 * cco z j k * (af z 0 k x * af z 1 k y * af z 2 k w)) * 2^52 ≤ ∑ k ∈ range (nC z), ((coP z j k : ℝ) - coQ z j k) * (af z 0 k x * (af z 1 k y * (af z 2 k w * 2^26))) := by
      rw [sum_mul]; refine sle fun k hk => ?_
      --> k : ℕ;  hk : k < nC z  ⊢ … * 2 ^ 52 ≤ …
      linarith [mul_le_mul_of_nonneg_left (E k hk) (mul_nonneg (mul_nonneg (nn 0 k x) (nn 1 k y)) (nn 2 k w))]
    push_cast at g; rw [sum_sub_distrib] at C; /-> C : … ≤ ∑ x ∈ range (nC z), ↑(mup (mup (coP z j x) (noH z 0 a x)) (noH z 1 b x)) * ↑(noH z 2 e x) - ∑ x ∈ range (nC z), ↑(mdn (mdn (coQ z j x) (noL z 0 a x)) (noL z 1 b x)) * ↑(noL z 2 e x);  g : ∑ x ∈ range (nC z), ↑(mup (mup (coP z j x) (noH z 0 a x)) (noH z 1 b x)) * ↑(noH z 2 e x) ≤ ↑(coD z j) * 67108864 + ∑ x ∈ range (nC z), ↑(mdn (mdn (coQ z j x) (noL z 0 a x)) (noL z 1 b x)) * ↑(noL z 2 e x) -/ linarith
  --> c : ¬(|x| ≤ rbox z ∧ |y| ≤ rbox z ∧ |w| ≤ rbox z)
  · refine le_trans (sle fun k _ => ?_) ((H.1.2.2.2.2.2.2.2.1 z H.2).2.1 j hj)
    --> k : ℕ;  x✝ : k < nC z
    --> ⊢ 4 * cco z j k * (af z 0 k x * af z 1 k y * af z 2 k w) ≤ gtl (4 * cco z j k) (oA z k) (oRm z k)
    have p := oA_pos z k
    --> p : 0 < oA z k
    have o (d x) : af z d k x ≤ 1 := by
      have t (u : ℝ) : Real.exp (-oA z k * u^2) ≤ 1 := Real.exp_le_one_iff.2 (by nlinarith [sq_nonneg u])
      unfold af; /-> ⊢ (Real.exp (-oA z k * (x - axc z d k) ^ 2) + Real.exp (-oA z k * (x - axm z d k) ^ 2)) / 2 ≤ 1 -/ linarith [t (x - axc z d k), t (x - axm z d k)]
    have f (d x) (h : ¬ |x| ≤ rbox z) : af z d k x ≤ Real.exp (-oA z k * (oRm z k * oRm z k)) := by
      have m : |axc z d k| ≤ max |oX z k| (max |oY z k| |oZ z k|) := by unfold axc; /-> ⊢ |if d = 0 then oX z k else if d = 1 then oY z k else oZ z k| ≤ max |oX z k| (max |oY z k| |oZ z k|) -/ split_ifs <;> simp
      have t (u : ℝ) (hu : |u| = |axc z d k|) : Real.exp (-oA z k * (x-u)^2) ≤ Real.exp (-oA z k * (oRm z k * oRm z k)) := by
        have a : oRm z k ≤ |x-u| := max_le (by linarith [abs_sub_abs_le_abs_sub x u]) (abs_nonneg _)
        have := mul_self_le_mul_self (a := oRm z k) (le_max_right _ _) a
        --> this : oRm z k * oRm z k ≤ |x - u| * |x - u|
        rw [abs_mul_abs_self] at this; rw [Real.exp_le_exp]; /-> this : oRm z k * oRm z k ≤ (x - u) * (x - u)  ⊢ -oA z k * (x - u) ^ 2 ≤ -oA z k * (oRm z k * oRm z k) -/ nlinarith
      unfold af; /-> ⊢ (Real.exp (-oA z k * (x - axc z d k) ^ 2) + Real.exp (-oA z k * (x - axm z d k) ^ 2)) / 2 ≤ … -/ linarith [t _ rfl, t (axm z d k) (by unfold axm; /-> ⊢ |if d < 2 then -axc z d k else axc z d k| = |axc z d k| -/ split_ifs <;> simp)]
    refine mul_le_mul (le_max_left _ _) ?_ (mul_nonneg (mul_nonneg (nn 0 k x) (nn 1 k y)) (nn 2 k w)) (le_max_right _ _)
    --> ⊢ af z 0 k x * af z 1 k y * af z 2 k w ≤ Real.exp (-oA z k * (oRm z k * oRm z k))
    have m3 {a b c : ℝ} (h0 : af z 0 k x ≤ a) (h1 : af z 1 k y ≤ b) (h2 : af z 2 k w ≤ c) : af z 0 k x * af z 1 k y * af z 2 k w ≤ a*b*c :=
      mul_le_mul (mul_le_mul h0 h1 (nn ..) ((nn ..).trans h0)) h2 (nn ..) (mul_nonneg ((nn ..).trans h0) ((nn ..).trans h1))
    simp only [not_and_or] at c
    --> c : ¬|x| ≤ rbox z ∨ ¬|y| ≤ rbox z ∨ ¬|w| ≤ rbox z
    rcases c with c | c | c
    --> c : ¬|x| ≤ rbox z
    · simpa using m3 (f _ _ c) (o ..) (o ..)
    --> c : ¬|y| ≤ rbox z
    · simpa using m3 (o ..) (f _ _ c) (o ..)
    --> c : ¬|w| ≤ rbox z
    · simpa using m3 (o ..) (o ..) (f _ _ c)
def gsm (z n : ℕ) (c : ℕ → ℝ) : Nice := lc n c fun k => ∑ γ ∈ range 4, el ((orbw z k 1).img γ)
lemma gsm_f (z n c) (r : Space) : (gsm z n c).f r = ∑ k ∈ range n, 4 * c k * (af z 0 k (r 0) * af z 1 k (r 1) * af z 2 k (r 2)) := by
  simp only [gsm, lc, Nice.sum_f, Nice.smul_f, el3]; refine scg fun k _ => ?_
  --> k : ℕ;  x✝ : k < n
  --> ⊢ c k * ∑ x ∈ range 4, ((orbw z k 1).img x).w * Real.exp (-((orbw z k 1).img x).a * ((r.ofLp 0 - ((orbw z k 1).img x).x) ^ 2 + (r.ofLp 1 - ((orbw z k 1).img x).y) ^ 2 + (r.ofLp 2 - ((orbw z k 1).img x).z) ^ 2)) = …
  simp [sum_range_succ, af, axc, axm, orbw, Gs.img, sgx, sgy, mul_add, Real.exp_add]; ring
def W0 (z : ℕ) : Nice := gsm z (nW z) (oV z)
lemma cover1 (H : OKL z) (r : Space) : (W0 z).f r + eps z ≤ (gsm z (nC z) (oC z)).f r := by
  have h := grid_ok H (j := 0) (by simp) (r 0) (r 1) (r 2)
  --> h : ∑ k ∈ range (nC z), 4 * cco z 0 k * (af z 0 k (r.ofLp 0) * af z 1 k (r.ofLp 1) * af z 2 k (r.ofLp 2)) ≤ cbd z 0
  have e : (W0 z).f r = (gsm z (nC z) fun k => if k < nW z then oV z k else 0).f r := by
    rw [W0, gsm_f, gsm_f, nC, sum_range_add, sum_eq_zero (s := range (dNn z 1)) (by simp), add_zero]
    --> ⊢ ∑ k ∈ range (nW z), 4 * oV z k * (af z 0 k (r.ofLp 0) * af z 1 k (r.ofLp 1) * af z 2 k (r.ofLp 2)) = ∑ x ∈ range (nW z), (4 * if x < nW z then oV z x else 0) * (af z 0 x (r.ofLp 0) * af z 1 x (r.ofLp 1) * af z 2 x (r.ofLp 2))
    exact scg fun k hk => by rw [if_pos hk]
  simp only [cco, cbd, if_true, mul_sub, sub_mul, sum_sub_distrib] at h
  --> h : ∑ x ∈ range (nC z), (4 * if x < nW z then oV z x else 0) * (af z 0 x (r.ofLp 0) * af z 1 x (r.ofLp 1) * af z 2 x (r.ofLp 2)) - ∑ x ∈ range (nC z), 4 * oC z x * (af z 0 x (r.ofLp 0) * af z 1 x (r.ofLp 1) * af z 2 x (r.ofLp 2)) ≤ -eps z
  rw [e, gsm_f, gsm_f]; /-> ⊢ ∑ k ∈ range (nC z), (4 * if k < nW z then oV z k else 0) * (af z 0 k (r.ofLp 0) * af z 1 k (r.ofLp 1) * af z 2 k (r.ofLp 2)) + eps z ≤ ∑ k ∈ range (nC z), 4 * oC z k * (af z 0 k (r.ofLp 0) * af z 1 k (r.ofLp 1) * af z 2 k (r.ofLp 2)) -/ linarith
lemma cover2 (H : OKL z) (r : Space) : (gsm z (nC z) fun k => oC z k / oA z k).f r ≤ kap z - tht z := by
  rw [gsm_f]; /-> ⊢ ∑ k ∈ range (nC z), 4 * (oC z k / oA z k) * (af z 0 k (r.ofLp 0) * af z 1 k (r.ofLp 1) * af z 2 k (r.ofLp 2)) ≤ kap z - tht z -/ simpa [cco, cbd] using grid_ok H (j := 1) (by simp) (r 0) (r 1) (r 2)
lemma int_grad (u : Nice) : Rapid (gradSq u.f) := by
  have (k : Fin 3) : Rapid (pd (unit k) u.f) := u.rapid_d k
  unfold gradSq; /-> ⊢ Rapid fun x => ∑ k, pd (unit k) u.f x ^ 2 -/ fun_prop
def LG (u : Nice) : Nice →ₗ[ℝ] ℝ where
  toFun w := ∫ x, w.f x * gradSq u.f x
  map_add' a b := by have := int_grad u; simp only [Nice.add_f, add_mul]; /-> this : Rapid (gradSq u.f)  ⊢ ∫ (x : Space), a.f x * gradSq u.f x + b.f x * gradSq u.f x = (∫ (x : Space), a.f x * gradSq u.f x) + ∫ (x : Space), b.f x * gradSq u.f x -/ exact integral_add (by fun_prop) (by fun_prop)
  map_smul' c a := by simp [mul_assoc, integral_const_mul]
lemma poinc (g : Gs) (hw : g.w = 1) (u : Nice) : BS (u*u) (el g) ≤ BS (el g) u ^ 2 / vol g.a + LG u (el g) / (2*g.a) := by
  have p := g.pos
  --> p : 0 < g.a
  have h := gaussian_poincare p g.c 1 u.trial
  --> h : (2 * g.a * ↑1 * ∫ (x : Space), Real.exp (-g.a * ‖x - g.c‖ ^ 2) * u.f x ^ 2) - ∑ m ∈ shellsBelow 1, 2 * g.a * (↑1 - ↑(m 0) - ↑(m 1) - ↑(m 2)) * (∫ (x : Space), oscillatorState (fun x => g.a) g.c m x * Real.exp (-(g.a / 2) * ‖x - g.c‖ ^ 2) * u.f x) ^ 2 ≤ ∫ (x : Space), Real.exp (-g.a * ‖x - g.c‖ ^ 2) * gradSq u.f x
  have s : (shellsBelow 1 : Finset (Fin 3 → ℕ)) = {0} := by decide
  have o (x : Space) : oscillatorState (fun _ => g.a) g.c 0 x * Real.exp (-(g.a/2) * ‖x-g.c‖^2) = √(√(g.a/Real.pi))^3 * (el g).f x := by
    have : oscillatorState (fun _ => g.a) g.c 0 x = √(√(g.a/Real.pi))^3 * Real.exp (-(g.a/2) * ‖x-g.c‖^2) := by
      simp only [oscillatorState, oscillatorMode, Fin.prod_univ_three, EuclideanSpace.real_norm_sq_eq, Fin.sum_univ_three, mul_add, Real.exp_add]
      simp; /-> ⊢ √√(g.a / Real.pi) * Real.exp (-(g.a / 2 * (x.ofLp 0 - g.c.ofLp 0) ^ 2)) * (√√(g.a / Real.pi) * Real.exp (-(g.a / 2 * (x.ofLp 1 - g.c.ofLp 1) ^ 2))) * (√√(g.a / Real.pi) * Real.exp (-(g.a / 2 * (x.ofLp 2 - g.c.ofLp 2) ^ 2))) = √√(g.a / Real.pi) ^ 3 * (Real.exp (-(g.a / 2 * (x.ofLp 0 - g.c.ofLp 0) ^ 2)) * Real.exp (-(g.a / 2 * (x.ofLp 1 - g.c.ofLp 1) ^ 2)) * Real.exp (-(g.a / 2 * (x.ofLp 2 - g.c.ofLp 2) ^ 2))) -/ ring
    --> this : oscillatorState (fun x => g.a) g.c 0 x = √√(g.a / Real.pi) ^ 3 * Real.exp (-(g.a / 2) * ‖x - g.c‖ ^ 2)
    rw [this, el_f, hw, mul_assoc, ← Real.exp_add]; /-> ⊢ √√(g.a / Real.pi) ^ 3 * Real.exp (-(g.a / 2) * ‖x - g.c‖ ^ 2 + -(g.a / 2) * ‖x - g.c‖ ^ 2) = √√(g.a / Real.pi) ^ 3 * (1 * Real.exp (-g.a * ‖x - g.c‖ ^ 2)) -/ ring_nf
  --> o : ∀ (x : Space), oscillatorState (fun x => g.a) g.c 0 x * Real.exp (-(g.a / 2) * ‖x - g.c‖ ^ 2) = √√(g.a / Real.pi) ^ 3 * (el g).f x
  have v : (√(√(g.a/Real.pi))^3)^2 = 1 / vol g.a := by
    rw [pow_right_comm, Real.sq_sqrt (Real.sqrt_nonneg _), pow_succ, Real.sq_sqrt (by positivity), vol, pw32, one_div, mul_inv, ← Real.sqrt_inv, inv_div]
  have e (x : Space) : Real.exp (-g.a * ‖x-g.c‖^2) = (el g).f x := by rw [el_f, hw, one_mul]
  simp only [s, sum_singleton, o, e, mul_assoc (√_^3), integral_const_mul, mul_pow, v] at h
  --> h : (2 * g.a * ↑1 * ∫ (x : Space), (el g).f x * u.f x ^ 2) - 2 * g.a * (↑1 - ↑(0 0) - ↑(0 1) - ↑(0 2)) * (1 / vol g.a * (∫ (a : Space), (el g).f a * u.f a) ^ 2) ≤ ∫ (x : Space), (el g).f x * gradSq u.f x
  have a : BS (u*u) (el g) = ∫ x, (el g).f x * u.f x ^ 2 := by rw [BS_eq]; congr 1; ext x; simp only [Nice.mul_f]; /-> x : Space  ⊢ u.f x * u.f x * (el g).f x = (el g).f x * u.f x ^ 2 -/ ring
  rw [a, BS_eq, ← sub_le_iff_le_add', le_div_iff₀ (by positivity)]
  --> ⊢ ((∫ (x : Space), (el g).f x * u.f x ^ 2) - (∫ (x : Space), (el g).f x * u.f x) ^ 2 / vol g.a) * (2 * g.a) ≤ (LG u) (el g)
  refine le_trans (le_of_eq ?_) h
  --> ⊢ … = (2 * g.a * ↑1 * ∫ (x : Space), (el g).f x * u.f x ^ 2) - 2 * g.a * (↑1 - ↑(0 0) - ↑(0 1) - ↑(0 2)) * (1 / vol g.a * (∫ (a : Space), (el g).f a * u.f a) ^ 2)
  simp only [Pi.zero_apply, Nat.cast_zero, Nat.cast_one]; /-> ⊢ … = (2 * g.a * 1 * …) - 2 * g.a * (1 - 0 - 0 - 0) * … -/ ring
def Wop (z : ℕ) : Nice →ₗ[ℝ] Nice where
  toFun u := W0 z * u + eps z • u
  map_add' a b := by rw [mul_add, smul_add]; /-> ⊢ W0 z * a + W0 z * b + (eps z • a + eps z • b) = W0 z * a + eps z • a + (W0 z * b + eps z • b) -/ abel
  map_smul' c a := by rw [mul_smulN, smul_comm]; /-> ⊢ c • (W0 z * a) + c • eps z • a = (RingHom.id ℝ) c • (W0 z * a + eps z • a) -/ simp
lemma Wop_eq (z u) : Wop z u = W0 z * u + eps z • u := rfl
lemma cover (H : OKL z) (u : Nice) : BS u (Wop z u) ≤ (kap z - tht z) * BT u u + ∑ s ∈ range 4, ∑ k ∈ range (nG z), BS (sy s (orb z k)) u ^ 2 := by
  have a : BS u (Wop z u) ≤ BS (u*u) (gsm z (nC z) (oC z)) := by
    rw [BS_eq, BS_eq]; refine integral_mono (by fun_prop) (by fun_prop) fun r => ?_
    --> r : Space  ⊢ u.f r * ((Wop z) u).f r ≤ (u * u).f r * (gsm z (nC z) (oC z)).f r
    simp only [Wop_eq, Nice.add_f, Nice.mul_f, Nice.smul_f]
    --> ⊢ u.f r * ((W0 z).f r * u.f r + eps z * u.f r) ≤ u.f r * u.f r * (gsm z (nC z) (oC z)).f r
    linarith [mul_le_mul_of_nonneg_left (cover1 H r) (sq_nonneg (u.f r))]
  have b : LG u (gsm z (nC z) fun k => oC z k / oA z k) ≤ (kap z - tht z) * ∫ x, gradSq u.f x := by
    have := int_grad u
    --> this : Rapid (gradSq u.f)
    rw [← integral_const_mul]; /-> ⊢ (LG u) (gsm z (nC z) fun k => oC z k / oA z k) ≤ ∫ (a : Space), (kap z - tht z) * gradSq u.f a -/ exact integral_mono (by fun_prop) (by fun_prop) fun r => mul_le_mul_of_nonneg_right (cover2 H r) (by unfold gradSq; /-> r : Space  ⊢ 0 ≤ ∑ k, pd (unit k) u.f r ^ 2 -/ positivity)
  have c : BS (u*u) (gsm z (nC z) (oC z)) ≤ LG u (gsm z (nC z) fun k => oC z k / oA z k) / 2 + ∑ k ∈ range (nC z), ∑ s ∈ range 4, BS (sy s (orb z k)) u ^ 2 := by
    simp only [gsm, lc, map_sum, map_smul, smul_eq_mul]; rw [sum_div, ← sum_add_distrib]; refine sle fun k hk => ?_
    --> k : ℕ;  hk : k < nC z
    --> ⊢ oC z k * ∑ x ∈ range 4, (BS (u * u)) (el ((orbw z k 1).img x)) ≤ (oC z k / oA z k * ∑ x ∈ range 4, (LG u) (el ((orbw z k 1).img x))) / 2 + …
    have e (γ) : el ((orb z k).img γ) = oW z k • el ((orbw z k 1).img γ) := by ext r; simp only [Nice.smul_f, el3]; /-> r : Space  ⊢ ((orb z k).img γ).w * Real.exp (-((orb z k).img γ).a * ((r.ofLp 0 - ((orb z k).img γ).x) ^ 2 + (r.ofLp 1 - ((orb z k).img γ).y) ^ 2 + (r.ofLp 2 - ((orb z k).img γ).z) ^ 2)) = oW z k * (((orbw z k 1).img γ).w * Real.exp (-((orbw z k 1).img γ).a * ((r.ofLp 0 - ((orbw z k 1).img γ).x) ^ 2 + (r.ofLp 1 - ((orbw z k 1).img γ).y) ^ 2 + (r.ofLp 2 - ((orbw z k 1).img γ).z) ^ 2))) -/ simp [orb, orbw, Gs.img]
    have f : ∑ s ∈ range 4, BS (sy s (orb z k)) u ^ 2 = ∑ γ ∈ range 4, oW z k * oW z k * BS (el ((orbw z k 1).img γ)) u ^ 2 := by
      simp only [sy, e, sum_range_succ, sum_range_zero, zero_add, map_add, map_smul, LinearMap.add_apply, LinearMap.smul_apply, smul_eq_mul]
      norm_num [had, hbit]; ring
    rw [f, mul_sum, mul_sum, sum_div, ← sum_add_distrib]; refine sle fun γ _ => ?_
    --> γ : ℕ;  x✝ : γ < 4
    --> ⊢ oC z k * (BS (u * u)) (el ((orbw z k 1).img γ)) ≤ oC z k / oA z k * (LG u) (el ((orbw z k 1).img γ)) / 2 + oW z k * oW z k * (BS (el ((orbw z k 1).img γ))) u ^ 2
    have p := oA_pos z k
    --> p : 0 < oA z k
    have v : 0 < vol (oA z k) := by unfold vol pw32; /-> ⊢ 0 < Real.pi / oA z k * √(Real.pi / oA z k) -/ positivity
    have g := mul_le_mul_of_nonneg_left (poinc ((orbw z k 1).img γ) rfl u) (show 0 ≤ oC z k from abs_nonneg _)
    --> g : oC z k * (BS (u * u)) (el ((orbw z k 1).img γ)) ≤ oC z k * ((BS (el ((orbw z k 1).img γ))) u ^ 2 / vol ((orbw z k 1).img γ).a + (LG u) (el ((orbw z k 1).img γ)) / (2 * ((orbw z k 1).img γ).a))
    have w := mul_le_mul_of_nonneg_right ((div_le_iff₀ v).2 ((H.1.2.2.2.2.2.2.2.1 z H.2).2.2 k hk)) (sq_nonneg (BS (el ((orbw z k 1).img γ)) u))
    --> w : oC z k / vol (oA z k) * (BS (el ((orbw z k 1).img γ))) u ^ 2 ≤ oW z k * oW z k * (BS (el ((orbw z k 1).img γ))) u ^ 2
    rw [show ((orbw z k 1).img γ).a = oA z k from rfl] at g
    --> g : … ≤ oC z k * (… / vol (oA z k) + (LG u) (el ((orbw z k 1).img γ)) / (2 * oA z k))
    refine g.trans (le_trans (le_of_eq ?_) (add_le_add le_rfl w)); /-> ⊢ oC z k * (… / vol (oA z k) + (LG u) (el ((orbw z k 1).img γ)) / (2 * oA z k)) = oC z k / oA z k * (LG u) (el ((orbw z k 1).img γ)) / 2 + oC z k / vol (oA z k) * (BS (el ((orbw z k 1).img γ))) u ^ 2 -/ ring
  have d : ∑ k ∈ range (nC z), ∑ s ∈ range 4, BS (sy s (orb z k)) u ^ 2 ≤ ∑ k ∈ range (nG z), ∑ s ∈ range 4, BS (sy s (orb z k)) u ^ 2 :=
    sum_le_sum_of_subset_of_nonneg (range_mono (by simp [nG])) fun _ _ _ => by positivity
  rw [sum_comm, BT_self]; /-> ⊢ (BS u) ((Wop z) u) ≤ (kap z - tht z) * ((∫ (x : Space), gradSq u.f x) / 2) + ∑ y ∈ range (nG z), ∑ x ∈ range 4, (BS (sy x (orb z y))) u ^ 2 -/ linarith

def prmL (z j : ℕ) : Gs := ⟨qwL z j, qaL z j, qxL z j, qyL z j, qzL z j, qa_posL z j⟩
def phiL (z c : ℕ) : Nice := lc (nPL z) (cofL z c) fun j => sy (irrL z c) (prmL z j)
def parL (z a : ℕ) : Gs := (prmL z (piL z a)).mul ((prmL z (pjL z a)).img (pgL z a))
lemma irr_ltL (z c : ℕ) : irrL z c < 4 := Nat.mod_lt _ four_pos
lemma irx_ltL (z a c : ℕ) : irxL z a c < 4 := xr4 (irr_ltL z a) (irr_ltL z c)
lemma irx_commL (z a c : ℕ) : irxL z a c = irxL z c a := xrc (irr_ltL z a) (irr_ltL z c)
lemma ev_phiL (z c : ℕ) : Ev (irrL z c) (phiL z c) := ev_lc (irr_ltL z c) _ _ _
lemma ev_ppL (z a c : ℕ) : Ev (irxL z a c) (phiL z a * phiL z c) := Ev.mul (irr_ltL z a) (irr_ltL z c) (ev_phiL z a) (ev_phiL z c)
lemma ovl_okL (z a b : ℕ) : ovlL z a b = BS (phiL z a) (phiL z b) := by
  unfold ovlL; split_ifs with c
  --> c : irrL z a = irrL z b  ⊢ ∑ i ∈ range (nPL z), cofL z a i * ovhL z b i = (BS (phiL z a)) (phiL z b)
  · rw [phiL, phiL, lc_bf, bf_eq, c]
    --> ⊢ … = dt (nPL z) (cofL z a) (mv (nPL z) (fun i j => (BS (sy (irrL z b) (prmL z i))) (sy (irrL z b) (prmL z j))) (cofL z b))
    simp only [inv_S.sy (irr_ltL z b) (irr_ltL z b), if_true, BS_img]; /-> ⊢ … = dt (nPL z) (cofL z a) (mv (nPL z) (fun i j => ∑ x ∈ range 4, had (irrL z b) x * fS (prmL z i).w (prmL z i).a (prmL z i).x (prmL z i).y (prmL z i).z (prmL z j).w (prmL z j).a (prmL z j).x (prmL z j).y (prmL z j).z x) (cofL z b)) -/ rfl
  --> c : ¬irrL z a = irrL z b  ⊢ 0 = (BS (phiL z a)) (phiL z b)
  · exact (inv_S.orth (irr_ltL z a) (irr_ltL z b) (ev_phiL z a) (ev_phiL z b) c).symm
lemma invKL (z : ℕ) : Inv (KBL z) := by
  intro γ hg g h
  --> γ : ℕ;  hg : γ < 4;  g h : Gs  ⊢ ((KBL z) (el (g.img γ))) (el (h.img γ)) = ((KBL z) (el g)) (el h)
  rw [KB_elL, KB_elL]; congr 2
  --> ⊢ (g.img γ).dd (h.img γ) = g.dd h
  interval_cases γ <;> simp [Gs.dd, Gs.img, dsq, sqr, sgx, sgy] <;> ring
lemma symKL (z : ℕ) (g h : Gs) : KBL z (el g) (el h) = KBL z (el h) (el g) := by
  rw [KB_elL, KB_elL, mul_comm g.q, add_comm]; congr 2
  --> ⊢ g.dd h = h.dd g
  simp only [Gs.dd, dsq, sqr]; /-> ⊢ (g.x - h.x) * (g.x - h.x) + (g.y - h.y) * (g.y - h.y) + (g.z - h.z) * (g.z - h.z) = (h.x - g.x) * (h.x - g.x) + (h.y - g.y) * (h.y - g.y) + (h.z - g.z) * (h.z - g.z) -/ ring
lemma flg_parL (z a : ℕ) : Flg (parL z a) (bflL z a) := Flg.mul (flg_ok (prmL z _)) (flg_ok (prmL z _)) _
lemma kf_okL (H : OKL z) {a e : ℕ} (ha : a < nBL z) (he : e < 4 * nBL z) : |vva (kfL z a e) - KBL z (el (parL z a)) (el ((parL z (e/4)).img (e%4)))| ≤ 1/2^44 := by
  have g4 : e % 4 < 4 := by omega
  have k {a b : ℕ} (h : b ≤ a) (ha : a < nBL z) (p : 0 < kcL z a b (e%4)) : |vva (kcL z a b (e%4)) - KBL z (el (parL z a)) (el ((parL z b).img (e%4)))| ≤ 1/2^44 := by
    rw [kcL, klL, if_pos ⟨h, ha, (can_f _ g4 _ (flg_parL z a).1 _ (flg_parL z b).1).2.2⟩] at p ⊢
    --> p : 0 < rna (bqL z a * bqL z b * kerL z (bsL z a + bsL z b) (dsq (bxL z a) (byL z a) (bzL z a) (sgx (can (e % 4) (bflL z a) (bflL z b)) * bxL z b) (sgy (can (e % 4) (bflL z a) (bflL z b)) * byL z b) (bzL z b)))
    --> ⊢ |vva (rna (bqL z a * bqL z b * kerL z (bsL z a + bsL z b) (dsq (bxL z a) (byL z a) (bzL z a) (sgx (can (e % 4) (bflL z a) (bflL z b)) * bxL z b) (sgy (can (e % 4) (bflL z a) (bflL z b)) * byL z b) (bzL z b)))) - …| ≤ 1 / 2 ^ 44
    rw [← (invKL z).cn g4 (flg_parL z a) (flg_parL z b), KB_elL]
    --> ⊢ |… - (parL z a).q * ((parL z b).img (can (e % 4) (bflL z a) (bflL z b))).q * kerL z (1 / (parL z a).a + 1 / ((parL z b).img (can (e % 4) (bflL z a) (bflL z b))).a) ((parL z a).dd ((parL z b).img (can (e % 4) (bflL z a) (bflL z b))))| ≤ 1 / 2 ^ 44
    exact rna_ok p
  have p := (H.1.2.2.2.2.2.2.2.2.2.1 z H.2) a ha e he
  --> p : 0 < kfL z a e
  unfold kfL at p ⊢; split_ifs at p ⊢ with c
  --> c : e / 4 ≤ a;  p : 0 < kcL z a (e / 4) (e % 4)
  --> ⊢ |vva (kcL z a (e / 4) (e % 4)) - ((KBL z) (el (parL z a))) (el ((parL z (e / 4)).img (e % 4)))| ≤ 1 / 2 ^ 44
  · exact k c ha p
  --> c : ¬e / 4 ≤ a;  p : 0 < kcL z (e / 4) a (e % 4)
  --> ⊢ |vva (kcL z (e / 4) a (e % 4)) - ((KBL z) (el (parL z a))) (el ((parL z (e / 4)).img (e % 4)))| ≤ 1 / 2 ^ 44
  · rw [(invKL z).mov g4, symKL]; /-> ⊢ |vva (kcL z (e / 4) a (e % 4)) - ((KBL z) (el (parL z (e / 4)))) (el ((parL z a).img (e % 4)))| ≤ 1 / 2 ^ 44 -/ exact k (by omega) (by omega) p
def imgL (z m : ℕ) : Nice := el ((prmL z (m/4)).img (m%4))
def cfL (z c m : ℕ) : ℝ := had (irrL z c) (m%4) * vvc (dCoL z c (m/4))
lemma phi_eqL (z c : ℕ) : phiL z c = lc (4 * nPL z) (cfL z c) (imgL z) := by
  refine Eq.trans ?_ (sum4m _ fun j γ => (had (irrL z c) γ * vvc (dCoL z c j)) • el ((prmL z j).img γ)).symm
  --> ⊢ phiL z c = ∑ j ∈ range (nPL z), ∑ γ ∈ range 4, (had (irrL z c) γ * vvc (dCoL z c j)) • el ((prmL z j).img γ)
  refine scg fun j _ => ?_
  --> j : ℕ;  x✝ : j < nPL z  ⊢ cofL z c j • (fun j => sy (irrL z c) (prmL z j)) j = …
  simp only [sy, smul_sum, smul_smul, cofL]; /-> ⊢ ∑ x ∈ range 4, (2 * vvc (dCoL z c j) * (had (irrL z c) x / 2)) • el ((prmL z j).img x) = … -/ exact scg fun _ _ => by congr 1; /-> x✝ : x✝¹ < 4  ⊢ 2 * vvc (dCoL z c j) * (had (irrL z c) x✝¹ / 2) = had (irrL z c) x✝¹ * vvc (dCoL z c j) -/ ring
lemma pair_eqL (H : OKL z) {i m : ℕ} (hi : i < nPL z) (hm : m < 4 * nPL z) : el (prmL z i) * imgL z m = el ((parL z (dIxL z i m / 4)).img (dIxL z i m % 4)) := by
  have p := ((H.1.2.2.2.2.2.2.2.2.1 z H.2).2.2 i hi m hm).2
  --> p : prokL z i (m / 4) (m % 4) (dIxL z i m / 4) (dIxL z i m % 4) = 1
  have s {i g j h : ℕ} (e : sameL z i g j h = 1) (hg : g < 4) (hh : h < 4) : (prmL z i).img g = (prmL z j).img h := by
    unfold sameL at e; obtain ⟨rfl, e2⟩ := of_ite e
    --> e2 : bnd g (qfL z i) = bnd h (qfL z i)
    --> e : (if i = i ∧ bnd g (qfL z i) = bnd h (qfL z i) then 1 else 0) = 1
    --> ⊢ (prmL z i).img g = (prmL z i).img h
    have f : Flg (prmL z i) (qfL z i) := flg_ok (prmL z i)
    rw [← f.img hg, e2, f.img hh]
  have m4 (x : ℕ) : x % 4 < 4 := by omega
  have g4 (a) : pgL z a < 4 := m4 _
  unfold prokL at p
  --> p : (if sameL z i 0 (piL z (dIxL z i m / 4)) (dIxL z i m % 4) = 1 ∧ sameL z (m / 4) (m % 4) (pjL z (dIxL z i m / 4)) (xr (pgL z (dIxL z i m / 4)) (dIxL z i m % 4)) = 1 ∨ sameL z (m / 4) (m % 4) (piL z (dIxL z i m / 4)) (dIxL z i m % 4) = 1 ∧ sameL z i 0 (pjL z (dIxL z i m / 4)) (xr (pgL z (dIxL z i m / 4)) (dIxL z i m % 4)) = 1 then 1 else 0) = 1
  rw [parL, ← mul_img, ← el_mul, img_img _ (g4 _) (m4 _), imgL]
  --> ⊢ el (prmL z i) * el ((prmL z (m / 4)).img (m % 4)) = el ((prmL z (piL z (dIxL z i m / 4))).img (dIxL z i m % 4)) * el ((prmL z (pjL z (dIxL z i m / 4))).img (xr (pgL z (dIxL z i m / 4)) (dIxL z i m % 4)))
  rcases of_ite p with ⟨a, b⟩ | ⟨a, b⟩
  --> a : sameL z i 0 (piL z (dIxL z i m / 4)) (dIxL z i m % 4) = 1
  --> b : sameL z (m / 4) (m % 4) (pjL z (dIxL z i m / 4)) (xr (pgL z (dIxL z i m / 4)) (dIxL z i m % 4)) = 1
  · rw [← s a four_pos (m4 _), ← s b (m4 _) (xr4 (g4 _) (m4 _)), img_zero]
  --> a : sameL z (m / 4) (m % 4) (piL z (dIxL z i m / 4)) (dIxL z i m % 4) = 1
  --> b : sameL z i 0 (pjL z (dIxL z i m / 4)) (xr (pgL z (dIxL z i m / 4)) (dIxL z i m % 4)) = 1
  · rw [← s a (m4 _) (m4 _), ← s b four_pos (xr4 (g4 _) (m4 _)), img_zero, mul_comm]
lemma cfn_okL (H : OKL z) {c h m : ℕ} (hc : c < nML z) (hh : h < 4) (hm : m < 4 * nPL z) : cfnL z c h m ≤ 72057594037927936 ∧ vvc (cfnL z c h m) = had h (m%4) * cfL z c m ∧ |vvc (cfnL z c h m)| = |vvc (dCoL z c (m/4))| := by
  have m4 : m % 4 < 4 := by omega
  obtain ⟨a, b, d⟩ := flp_ok (irr_ltL z c) m4 ((H.1.2.2.2.2.2.2.2.2.1 z H.2).2.1 c hc (m/4) (by omega))
  --> a : flp (irrL z c) (m % 4) (dCoL z c (m / 4)) ≤ 72057594037927936
  --> b : vvc (flp (irrL z c) (m % 4) (dCoL z c (m / 4))) = had (irrL z c) (m % 4) * vvc (dCoL z c (m / 4))
  --> d : |vvc (flp (irrL z c) (m % 4) (dCoL z c (m / 4)))| = |vvc (dCoL z c (m / 4))|
  rw [cfL, ← b, ← d]; /-> ⊢ cfnL z c h m ≤ 72057594037927936 ∧ vvc (cfnL z c h m) = had h (m % 4) * vvc (flp (irrL z c) (m % 4) (dCoL z c (m / 4))) ∧ |vvc (cfnL z c h m)| = |vvc (flp (irrL z c) (m % 4) (dCoL z c (m / 4)))| -/ exact flp_ok hh m4 a
lemma erE_geL (z c : ℕ) : 1 ≤ erEL z c := by
  have : 0 ≤ ∑ j ∈ range (nPL z), |vvc (dCoL z c j)| := by positivity
  unfold erEL; /-> ⊢ 1 ≤ 8 + 4 * ∑ j ∈ range (nPL z), |vvc (dCoL z c j)| -/ linarith
lemma erE_okL {c : ℕ} {x : ℕ → ℕ} (h : ∀ m < 4 * nPL z, |vvc (x m)| = |vvc (dCoL z c (m/4))|) : ∑ m ∈ range (4 * nPL z), |vvc (x m)| + 2 ≤ erEL z c := by
  rw [scg h, sum4m _ fun j _ => |vvc (dCoL z c j)|, erEL]
  --> ⊢ ∑ j ∈ range (nPL z), ∑ γ ∈ range 4, |vvc (dCoL z c j)| + 2 ≤ 8 + 4 * ∑ j ∈ range (nPL z), |vvc (dCoL z c j)|
  simp only [sum_const, card_range, nsmul_eq_mul, ← mul_sum]; push_cast; /-> ⊢ 4 * ∑ i ∈ range (nPL z), |vvc (dCoL z c i)| + 2 ≤ 8 + 4 * ∑ i ∈ range (nPL z), |vvc (dCoL z c i)| -/ linarith
lemma ta_okL (H : OKL z) {a c e : ℕ} (ha : a < nBL z) (hc : c < nML z) (he : e < 4 * nPL z) :
    |vva (taL z a c (cnmL (bflL z a) e)) - KBL z (el (prmL z (e/4)) * phiL z c) (el ((parL z a).img (e%4)))| ≤ erEL z c / 2^44 := by
  have p := (H.1.2.2.2.2.2.2.2.2.2.2.1 z H.2) a ha c hc e he
  --> p : 0 < taL z a c (cnmL (bflL z a) e)
  have n := (H.1.2.2.2.2.2.2.2.2.1 z H.2).1
  --> n : nPL z ≤ 1000
  have m4 (x : ℕ) : x % 4 < 4 := by omega
  have t : ∀ g < 4, ∀ f < 4, bnd g f < 4 ∧ bnd (bnd g f) f = bnd g f := by unfold bnd; /-> ⊢ ∀ g < 4, ∀ f < 4, g % 2 * (f % 2) + 2 * (g / 2 * (f / 2)) < 4 ∧ (g % 2 * (f % 2) + 2 * (g / 2 * (f / 2))) % 2 * (f % 2) + 2 * ((g % 2 * (f % 2) + 2 * (g / 2 * (f / 2))) / 2 * (f / 2)) = g % 2 * (f % 2) + 2 * (g / 2 * (f / 2)) -/ decide
  obtain ⟨t1, t2⟩ := t _ (m4 e) _ (flg_parL z a).1
  --> t1 : bnd (e % 4) (bflL z a) < 4
  --> t2 : bnd (bnd (e % 4) (bflL z a)) (bflL z a) = bnd (e % 4) (bflL z a)
  have e1 : cnmL (bflL z a) e / 4 = e / 4 := by unfold cnmL; /-> ⊢ (4 * (e / 4) + bnd (e % 4) (bflL z a)) / 4 = e / 4 -/ omega
  have e2 : cnmL (bflL z a) e % 4 = bnd (e%4) (bflL z a) := by unfold cnmL; /-> ⊢ (4 * (e / 4) + bnd (e % 4) (bflL z a)) % 4 = bnd (e % 4) (bflL z a) -/ omega
  rw [← (flg_parL z a).img (m4 e), ← e1, ← e2, ← mul_one (erEL z c)]; rw [← e2] at t2
  --> t2 : bnd (cnmL (bflL z a) e % 4) (bflL z a) = cnmL (bflL z a) e % 4
  --> ⊢ |vva (taL z a c (cnmL (bflL z a) e)) - ((KBL z) (el (prmL z (cnmL (bflL z a) e / 4)) * phiL z c)) (el ((parL z a).img (cnmL (bflL z a) e % 4)))| ≤ erEL z c * 1 / 2 ^ 44
  generalize cnmL (bflL z a) e = f at *
  --> f : ℕ;  p : 0 < taL z a c f;  t2 : bnd (f % 4) (bflL z a) = f % 4;  e1 : f / 4 = e / 4
  --> e2 : f % 4 = bnd (e % 4) (bflL z a)
  --> ⊢ |vva (taL z a c f) - ((KBL z) (el (prmL z (f / 4)) * phiL z c)) (el ((parL z a).img (f % 4)))| ≤ erEL z c * 1 / 2 ^ 44
  have hf : f / 4 < nPL z := by omega
  refine stepA (n := 4 * nPL z) (x := cfnL z c 0) (y := fun m => kfL z a (ixnL z f m)) (Y := fun m => KBL z (el (prmL z (f/4)) * imgL z m) (el ((parL z a).img (f%4))))
    (by rw [taL, if_pos ⟨ha, hc, by omega, t2⟩]; rfl) (by omega) p (erE_okL fun m hm => (cfn_okL H hc four_pos hm).2.2) le_rfl (fun m hm => ?_) ?_
  --> m : ℕ;  hm : m < 4 * nPL z
  --> ⊢ |vva (kfL z a (ixnL z f m)) - ((KBL z) (el (prmL z (f / 4)) * imgL z m)) (el ((parL z a).img (f % 4)))| ≤ 1 / 2 ^ 44
  · have b := ((H.1.2.2.2.2.2.2.2.2.1 z H.2).2.2 _ hf m hm).1
    --> b : dIxL z (f / 4) m / 4 < nBL z
    have x := xr4 (m4 (dIxL z (f/4) m)) (m4 f)
    --> x : xr (dIxL z (f / 4) m % 4) (f % 4) < 4
    have := kf_okL H ha (e := ixnL z f m) (by unfold ixnL; /-> ⊢ 4 * (dIxL z (f / 4) m / 4) + xr (dIxL z (f / 4) m % 4) (f % 4) < 4 * nBL z -/ omega)
    --> this : |vva (kfL z a (ixnL z f m)) - ((KBL z) (el (parL z a))) (el ((parL z (ixnL z f m / 4)).img (ixnL z f m % 4)))| ≤ 1 / 2 ^ 44
    rw [pair_eqL H hf hm, (invKL z).mov (m4 f), img_img _ (m4 _) (m4 _), symKL]
    --> ⊢ |vva (kfL z a (ixnL z f m)) - ((KBL z) (el (parL z a))) (el ((parL z (dIxL z (f / 4) m / 4)).img (xr (dIxL z (f / 4) m % 4) (f % 4))))| ≤ 1 / 2 ^ 44
    rwa [show ixnL z f m / 4 = dIxL z (f/4) m / 4 by unfold ixnL; omega, show ixnL z f m % 4 = xr (dIxL z (f/4) m % 4) (f%4) by unfold ixnL; omega] at this
  --> ⊢ … = ∑ k ∈ range (4 * nPL z), vvc (cfnL z c 0 k) * ((KBL z) (el (prmL z (f / 4)) * imgL z k)) (el ((parL z a).img (f % 4)))
  · rw [phi_eqL, mul_lc, lc_l]; /-> ⊢ ∑ i ∈ range (4 * nPL z), cfL z c i * ((KBL z) (el (prmL z (f / 4)) * imgL z i)) (el ((parL z a).img (f % 4))) = … -/ exact scg fun m hm => by rw [(cfn_okL H hc four_pos hm).2.1, had0, one_mul]
lemma tb_okL (H : OKL z) {a c b : ℕ} (ha : a < nML z) (hc : c ≤ a) (hb : b < nBL z) :
    |vva (tbL z a c b) - KBL z (phiL z a * phiL z c) (el (parL z b))| ≤ erEL z a * erEL z c / 2^44 := by
  have n := (H.1.2.2.2.2.2.2.2.2.1 z H.2).1
  --> n : nPL z ≤ 1000
  refine stepA (n := 4 * nPL z) (x := cfnL z a (irrL z c)) (y := fun m => taL z b c (cnmL (bflL z b) m))
    (by rw [tbL, if_pos ⟨hc, ha, hb⟩]; rfl) (by omega) (((H.1.2.2.2.2.2.2.2.2.2.2.2.1 z H.2) a ha c (by omega)).1 b hb) (erE_okL fun m hm => (cfn_okL H ha (irr_ltL z c) hm).2.2) (erE_geL z c) (fun m hm => ta_okL H hb (by omega) hm) ?_
  --> ⊢ … = ∑ k ∈ range (4 * nPL z), vvc (cfnL z a (irrL z c) k) * ((KBL z) (el (prmL z (k / 4)) * phiL z c)) (el ((parL z b).img (k % 4)))
  rw [phi_eqL z a, lc_mul, lc_l]; refine scg fun m hm => ?_
  --> m : ℕ;  hm : m < 4 * nPL z
  --> ⊢ cfL z a m * ((KBL z) (imgL z m * phiL z c)) (el (parL z b)) = vvc (cfnL z a (irrL z c) m) * ((KBL z) (el (prmL z (m / 4)) * phiL z c)) (el ((parL z b).img (m % 4)))
  have m4 : m % 4 < 4 := by omega
  rw [(cfn_okL H ha (irr_ltL z c) hm).2.1, ← (invKL z).rf m4 ((Rf.one (prmL z (m/4))).mul (ev_phiL z c _ m4)) (.one ((parL z b).img (m%4))), img2 _ m4, mul_smulN, imgL]
  --> ⊢ cfL z a m * ((KBL z) (el ((prmL z (m / 4)).img (m % 4)) * phiL z c)) (el (parL z b)) = had (irrL z c) (m % 4) * cfL z a m * ((KBL z) (had (irrL z c) (m % 4) • (el ((prmL z (m / 4)).img (m % 4)) * phiL z c))) (el (parL z b))
  rcases had_pm (irr_ltL z c) m4 with e | e <;> simp [e]
lemma tc_okL (H : OKL z) {a c d i : ℕ} (ha : a < nML z) (hc : c ≤ a) (hd : d < nML z) (hi : i < nPL z) :
    |vva (tcL z a c d i) - KBL z (phiL z a * phiL z c) (el (prmL z i) * phiL z d)| ≤ erEL z d * (erEL z a * erEL z c) / 2^44 := by
  have n := (H.1.2.2.2.2.2.2.2.2.1 z H.2).1
  --> n : nPL z ≤ 1000
  have m4 (x : ℕ) : x % 4 < 4 := by omega
  have f (m) (hm : m < 4 * nPL z) := flp_ok (irx_ltL z a c) (m4 (dIxL z i m)) (cfn_okL H hd four_pos hm).1
  --> f : ∀ m < 4 * nPL z, flp (irxL z a c) (dIxL z i m % 4) (cfnL z d 0 m) ≤ 72057594037927936 ∧ vvc (flp (irxL z a c) (dIxL z i m % 4) (cfnL z d 0 m)) = had (irxL z a c) (dIxL z i m % 4) * vvc (cfnL z d 0 m) ∧ |vvc (flp (irxL z a c) (dIxL z i m % 4) (cfnL z d 0 m))| = |vvc (cfnL z d 0 m)|
  have e (m) : ixnL z (4*i) m / 4 = dIxL z i m / 4 := by
    have := xr4 (m4 (dIxL z i m)) (m4 (4*i))
    --> this : xr (dIxL z i m % 4) (4 * i % 4) < 4
    rw [ixnL, show 4*i/4 = i by omega]; /-> ⊢ (4 * (dIxL z i m / 4) + xr (dIxL z i m % 4) (4 * i % 4)) / 4 = dIxL z i m / 4 -/ omega
  refine stepA (n := 4 * nPL z) (x := cgnL z d (irxL z a c) i) (y := fun m => tbL z a c (dIxL z i m / 4))
    (by rw [tcL, if_pos ⟨hc, ha, hd, hi⟩]; simp only [e]; rfl) (by omega) (((H.1.2.2.2.2.2.2.2.2.2.2.2.1 z H.2) a ha c (by omega)).2.1 d hd i hi) (erE_okL fun m hm => (f m hm).2.2.trans (cfn_okL H hd four_pos hm).2.2)
    (one_le_mul_of_one_le_of_one_le (erE_geL z a) (erE_geL z c)) (fun m hm => tb_okL H ha hc ((H.1.2.2.2.2.2.2.2.2.1 z H.2).2.2 i hi m hm).1) ?_
  --> ⊢ … = ∑ k ∈ range (4 * nPL z), vvc (cgnL z d (irxL z a c) i k) * ((KBL z) (phiL z a * phiL z c)) (el (parL z (dIxL z i k / 4)))
  rw [phi_eqL z d, mul_lc (v := el _), lc_r]; refine scg fun m hm => ?_
  --> m : ℕ;  hm : m < 4 * nPL z
  --> ⊢ cfL z d m * ((KBL z) (phiL z a * phiL z c)) (el (prmL z i) * imgL z m) = vvc (cgnL z d (irxL z a c) i m) * ((KBL z) (phiL z a * phiL z c)) (el (parL z (dIxL z i m / 4)))
  rw [cgnL, (f m hm).2.1, (cfn_okL H hd four_pos hm).2.1, had0, pair_eqL H hi hm, (invKL z).ev (irx_ltL z a c) (m4 _) (ev_ppL z a c) (.one _)]; /-> ⊢ cfL z d m * (had (irxL z a c) (dIxL z i m % 4) * …) = had (irxL z a c) (dIxL z i m % 4) * (1 * cfL z d m) * ((KBL z) (phiL z a * phiL z c)) (el (parL z (dIxL z i m / 4))) -/ ring
lemma td_okL (H : OKL z) {a c b d : ℕ} (ha : a < nML z) (hc : c ≤ a) (hd : d < nML z) (hb : b ≤ d) (e : irxL z a c = irxL z b d) :
    |4 * vva (tdL z a c b d) - KBL z (phiL z a * phiL z c) (phiL z b * phiL z d)| ≤ (erEL z a * erEL z c) * (erEL z b * erEL z d) / 2^44 := by
  have n := (H.1.2.2.2.2.2.2.2.2.1 z H.2).1
  --> n : nPL z ≤ 1000
  have := stepA (o := tdL z a c b d) (n := nPL z) (x := dCoL z b) (y := tcL z a c d) (E := erEL z b / 4) (T := KBL z (phiL z a * phiL z c) (phiL z b * phiL z d) / 4) rfl (by omega)
    ((((H.1.2.2.2.2.2.2.2.2.2.2.2.1 z H.2) a ha c (by omega)).2.2 d hd b (by omega)).resolve_left (not_not.2 e)) (by unfold erEL; /-> ⊢ ∑ k ∈ range (nPL z), |vvc (dCoL z b k)| + 2 ≤ (8 + 4 * ∑ j ∈ range (nPL z), |vvc (dCoL z b j)|) / 4 -/ linarith)
    (one_le_mul_of_one_le_of_one_le (erE_geL z d) (one_le_mul_of_one_le_of_one_le (erE_geL z a) (erE_geL z c))) (fun i hi => tc_okL H ha hc hd hi) (by
      --> ⊢ … / 4 = ∑ k ∈ range (nPL z), vvc (dCoL z b k) * ((KBL z) (phiL z a * phiL z c)) (el (prmL z k) * phiL z d)
      rw [show phiL z b = lc (nPL z) (cofL z b) (fun j => lc 4 (fun γ => had (irrL z b) γ / 2) fun γ => el ((prmL z j).img γ)) from rfl, lc_mul, lc_r, sum_div]
      --> ⊢ ∑ i ∈ range (nPL z), cofL z b i * ((KBL z) (phiL z a * phiL z c)) ((lc 4 (fun γ => had (irrL z b) γ / 2) fun γ => el ((prmL z i).img γ)) * phiL z d) / 4 = …
      refine scg fun j _ => ?_
      --> j : ℕ;  x✝ : j < nPL z
      --> ⊢ cofL z b j * ((KBL z) (phiL z a * phiL z c)) ((lc 4 (fun γ => had (irrL z b) γ / 2) fun γ => el ((prmL z j).img γ)) * phiL z d) / 4 = vvc (dCoL z b j) * ((KBL z) (phiL z a * phiL z c)) (el (prmL z j) * phiL z d)
      rw [lc_mul, lc_r, scg (g := fun _ => KBL z (phiL z a * phiL z c) (el (prmL z j) * phiL z d) / 2)]
      --> ⊢ (cofL z b j * ∑ i ∈ range 4, … / 2) / 4 = vvc (dCoL z b j) * ((KBL z) (phiL z a * phiL z c)) (el (prmL z j) * phiL z d)
      · simp [cofL]; /-> ⊢ 2 * vvc (dCoL z b j) * (4 * (… / 2)) / 4 = … -/ ring
      --> ⊢ ∀ i < 4, had (irrL z b) i / 2 * ((KBL z) (phiL z a * phiL z c)) (el ((prmL z j).img i) * phiL z d) = … / 2
      intro γ hg
      --> γ : ℕ;  hg : γ < 4
      --> ⊢ had (irrL z b) γ / 2 * ((KBL z) (phiL z a * phiL z c)) (el ((prmL z j).img γ) * phiL z d) = …
      have k := (invKL z).ev (irx_ltL z a c) hg (ev_ppL z a c) ((Rf.one (prmL z j)).mul (ev_phiL z d γ hg))
      --> k : ((KBL z) (phiL z a * phiL z c)) (el ((prmL z j).img γ) * had (irrL z d) γ • phiL z d) = had (irxL z a c) γ * ((KBL z) (phiL z a * phiL z c)) (el (prmL z j) * phiL z d)
      rw [e, irxL, had_xr' (irr_ltL z b) (irr_ltL z d) hg, mul_smulN, map_smul, smul_eq_mul] at k
      --> k : had (irrL z d) γ * ((KBL z) (phiL z a * phiL z c)) (el ((prmL z j).img γ) * phiL z d) = had (irrL z b) γ * had (irrL z d) γ * …
      rcases had_pm (irr_ltL z b) hg with x | x <;> rcases had_pm (irr_ltL z d) hg with y | y <;> rw [x, y] at k <;> rw [x] <;> linarith)
  --> this : |vva (tdL z a c b d) - ((KBL z) (phiL z a * phiL z c)) (phiL z b * phiL z d) / 4| ≤ erEL z b / 4 * (erEL z d * (erEL z a * erEL z c)) / 2 ^ 44
  rw [abs_le] at this ⊢; constructor <;> linarith [this.1, this.2]
lemma eri_okL (H : OKL z) {a c b d : ℕ} (ha : a < nML z) (hc : c < nML z) (hb : b < nML z) (hd : d < nML z) :
    |eriL z a c b d - KBL z (phiL z a * phiL z c) (phiL z b * phiL z d)| ≤ (erEL z a * erEL z c) * (erEL z b * erEL z d) / 2^44 := by
  unfold eriL; split_ifs with e
  --> e : irxL z a c = irxL z b d  ⊢ |4 * vva (tdL z (max a c) (min a c) (min b d) (max b d)) - …| ≤ …
  · have k (a c : ℕ) : irxL z (max a c) (min a c) = irxL z a c ∧ phiL z (max a c) * phiL z (min a c) = phiL z a * phiL z c ∧ erEL z (max a c) * erEL z (min a c) = erEL z a * erEL z c := by
      rcases le_total a c with h | h
      --> h : a ≤ c
      · rw [max_eq_right h, min_eq_left h]; /-> ⊢ irxL z c a = irxL z a c ∧ phiL z c * phiL z a = phiL z a * phiL z c ∧ erEL z c * erEL z a = erEL z a * erEL z c -/ exact ⟨irx_commL .., mul_comm .., mul_comm ..⟩
      --> h : c ≤ a
      · rw [max_eq_left h, min_eq_right h]; /-> ⊢ irxL z a c = irxL z a c ∧ phiL z a * phiL z c = phiL z a * phiL z c ∧ erEL z a * erEL z c = erEL z a * erEL z c -/ exact ⟨rfl, rfl, rfl⟩
    have := td_okL H (max_lt ha hc) (min_le_max (a := a) (b := c)) (max_lt hb hd) (min_le_max (a := b) (b := d)) (by rw [(k a c).1, irx_commL z (min b d), (k b d).1, e])
    --> this : |4 * vva (tdL z (max a c) (min a c) (min b d) (max b d)) - ((KBL z) (phiL z (max a c) * phiL z (min a c))) (phiL z (min b d) * phiL z (max b d))| ≤ erEL z (max a c) * erEL z (min a c) * (erEL z (min b d) * erEL z (max b d)) / 2 ^ 44
    rwa [mul_comm (phiL z (min b d)), mul_comm (erEL z (min b d)), (k a c).2.1, (k a c).2.2, (k b d).2.1, (k b d).2.2] at this
  --> e : ¬irxL z a c = irxL z b d
  --> ⊢ |0 - ((KBL z) (phiL z a * phiL z c)) (phiL z b * phiL z d)| ≤ erEL z a * erEL z c * (erEL z b * erEL z d) / 2 ^ 44
  · rw [(invKL z).orth (irx_ltL z a c) (irx_ltL z b d) (ev_ppL z a c) (ev_ppL z b d) e]
    --> ⊢ |0 - 0| ≤ erEL z a * erEL z c * (erEL z b * erEL z d) / 2 ^ 44
    simp only [sub_self, abs_zero, erEL]; /-> ⊢ 0 ≤ (8 + 4 * ∑ j ∈ range (nPL z), |vvc (dCoL z a j)|) * (8 + 4 * ∑ j ∈ range (nPL z), |vvc (dCoL z c j)|) * ((8 + 4 * ∑ j ∈ range (nPL z), |vvc (dCoL z b j)|) * (8 + 4 * ∑ j ∈ range (nPL z), |vvc (dCoL z d j)|)) / 2 ^ 44 -/ positivity

lemma pra_pos (z i k : ℕ) : 0 < pra z i k := by
  have := oA_pos z i; have := oA_pos z k; unfold pra; /-> this✝ : 0 < oA z i;  this : 0 < oA z k  ⊢ 0 < if k < nW z then oA z k + oA z i else oA z i -/ split_ifs <;> positivity
def pu (z i k e : ℕ) : Gs := ⟨puw z i k e, pra z (nG z + i) k, pux z i k e, puy z i k e, puz z i k, pra_pos ..⟩
lemma rf_W {δ u v} (hd : δ < 4) (h : Rf δ u v) : Rf δ (Wop z u) (Wop z v) := by
  have e : Ev 0 (W0 z) := by
    refine Ev.sum fun k _ => Ev.smul ?_ _
    --> k : ℕ;  x✝ : k < nW z  ⊢ Ev 0 ((fun k => ∑ γ ∈ range 4, el ((orbw z k 1).img γ)) k)
    have := (ev_sy four_pos (orbw z k 1)).smul 2
    --> this : Ev 0 (2 • sy 0 (orbw z k 1))
    simpa [sy, had0, smul_sum, smul_smul] using this
  have := e δ hd
  --> this : Rf δ (W0 z) (had 0 δ • W0 z)
  rw [had0, one_smul] at this
  --> this : Rf δ (W0 z) (W0 z)
  exact (this.mul h).add (h.smul _)
lemma W_el (z i : ℕ) : Wop z (el (orb z (nG z + i))) = ∑ k ∈ range (nW z + 1), ∑ e ∈ range (wmu z k), el (pu z i k e) := by
  rw [Wop_eq, sum_range_succ, W0, gsm, lc, sum_mul]; congr 1
  --> ⊢ ∑ i_1 ∈ range (nW z), (oV z i_1 • ∑ γ ∈ range 4, el ((orbw z i_1 1).img γ)) * el (orb z (nG z + i)) = ∑ x ∈ range (nW z), ∑ e ∈ range (wmu z x), el (pu z i x e)
  · refine scg fun k hk => ?_
    --> k : ℕ;  hk : k < nW z
    --> ⊢ (oV z k • ∑ γ ∈ range 4, el ((orbw z k 1).img γ)) * el (orb z (nG z + i)) = ∑ e ∈ range (wmu z k), el (pu z i k e)
    have e (e) : pu z i k e = ((orbw z k (4 / wmu z k * oV z k)).img (2*e)).mul (orb z (nG z + i)) := by
      simp only [pu, puw, prw, pra, pux, puy, puz, if_pos hk]; rfl
    simp only [e, ← el_mul]; rw [← sum_mul]; congr 1
    --> ⊢ oV z k • … = ∑ i ∈ range (wmu z k), el ((orbw z k (4 / ↑(wmu z k) * oV z k)).img (2 * i))
    ext r; simp only [Nice.smul_f, Nice.sum_f, el3]
    --> r : Space  ⊢ (long)
    by_cases c : site z k = 3 <;> simp [wmu, hk, c, sum_range_succ, orbw, Gs.img, oX, oY, sY, sgy] <;> ring
  --> ⊢ eps z • el (orb z (nG z + i)) = ∑ e ∈ range (wmu z (nW z)), el (pu z i (nW z) e)
  · ext r; simp only [Nice.smul_f, Nice.sum_f, el3]
    --> r : Space
    --> ⊢ eps z * ((orb z (nG z + i)).w * Real.exp (-(orb z (nG z + i)).a * ((r.ofLp 0 - (orb z (nG z + i)).x) ^ 2 + (r.ofLp 1 - (orb z (nG z + i)).y) ^ 2 + (r.ofLp 2 - (orb z (nG z + i)).z) ^ 2))) = ∑ x ∈ range (wmu z (nW z)), (pu z i (nW z) x).w * Real.exp (-(pu z i (nW z) x).a * ((r.ofLp 0 - (pu z i (nW z) x).x) ^ 2 + (r.ofLp 1 - (pu z i (nW z) x).y) ^ 2 + (r.ofLp 2 - (pu z i (nW z) x).z) ^ 2))
    simp [wmu, pu, puw, prw, pra, pux, puy, puz, orb, orbw]; /-> ⊢ eps z * (oW z (nG z + i) * Real.exp (-(oA z (nG z + i) * ((r.ofLp 0 - oX z (nG z + i)) ^ 2 + (r.ofLp 1 - oY z (nG z + i)) ^ 2 + (r.ofLp 2 - oZ z (nG z + i)) ^ 2)))) = eps z * oW z (nG z + i) * Real.exp (-(oA z (nG z + i) * ((r.ofLp 0 - oX z (nG z + i)) ^ 2 + (r.ofLp 1 - oY z (nG z + i)) ^ 2 + (r.ofLp 2 - oZ z (nG z + i)) ^ 2))) -/ ring
lemma W_img (z i : ℕ) {γ : ℕ} (hg : γ < 4) : Wop z (el ((orb z (nG z + i)).img γ)) = ∑ k ∈ range (nW z + 1), ∑ e ∈ range (wmu z k), el ((pu z i k e).img γ) := by
  ext r
  --> r : Space  ⊢ ((Wop z) (el ((orb z (nG z + i)).img γ))).f r = (∑ k ∈ range (nW z + 1), …).f r
  rw [(rf_W hg (.one _)).val hg, W_el]
  --> ⊢ (∑ k ∈ range (nW z + 1), ∑ e ∈ range (wmu z k), el (pu z i k e)).f !₂[sgx γ * r.ofLp 0, sgy γ * r.ofLp 1, r.ofLp 2] = …
  exact ((Rf.sum fun k _ => Rf.sum fun e _ => .one _).val hg r).symm
def Bgg (z : ℕ) : Bil := cth z • BC
def Bgu (z : ℕ) : Bil := (kap z / tht z - 1) • BS + (-cth z) • BC.compl₂ (Wop z)
def Buu (z : ℕ) : Bil := (kap z - kap z * kap z / tht z) • BT + (2 * kap z / tht z - 1) • BS.compl₂ (Wop z) + (-cth z) • BC.compl₁₂ (Wop z) (Wop z)
lemma Bgg_eq (z u v) : Bgg z u v = cth z * BC u v := rfl
lemma Bgu_eq (z u v) : Bgu z u v = (kap z / tht z - 1) * BS u v - cth z * BC u (Wop z v) := by
  rw [sub_eq_add_neg (_ * _), ← neg_mul]; /-> ⊢ ((Bgu z) u) v = (kap z / tht z - 1) * (BS u) v + -cth z * (BC u) ((Wop z) v) -/ rfl
lemma Buu_eq (z u v) : Buu z u v = (kap z - kap z * kap z / tht z) * BT u v + (2 * kap z / tht z - 1) * BS u (Wop z v) - cth z * BC (Wop z u) (Wop z v) := by
  rw [sub_eq_add_neg (_ + _), ← neg_mul]; /-> ⊢ ((Buu z) u) v = … + -cth z * (BC ((Wop z) u)) ((Wop z) v) -/ rfl
lemma BSW (z u v) : BS u (Wop z v) = BS v (Wop z u) := by
  simp only [BS_eq, Wop_eq, Nice.add_f, Nice.mul_f, Nice.smul_f]; congr 1; ext r; /-> r : Space  ⊢ u.f r * ((W0 z).f r * v.f r + eps z * v.f r) = v.f r * ((W0 z).f r * u.f r + eps z * u.f r) -/ ring
lemma inv_gg (z) : Inv (Bgg z) := by
  intro γ hg g h; /-> γ : ℕ;  hg : γ < 4;  g h : Gs  ⊢ ((Bgg z) (el (g.img γ))) (el (h.img γ)) = ((Bgg z) (el g)) (el h) -/ rw [Bgg_eq, Bgg_eq, inv_C γ hg]
lemma inv_gu (z) : Inv (Bgu z) := by
  intro γ hg g h; /-> γ : ℕ;  hg : γ < 4;  g h : Gs  ⊢ ((Bgu z) (el (g.img γ))) (el (h.img γ)) = ((Bgu z) (el g)) (el h) -/ rw [Bgu_eq, Bgu_eq, inv_S γ hg, inv_C.rf hg (.one g) (rf_W hg (.one h))]
lemma inv_uu (z) : Inv (Buu z) := by
  intro γ hg g h; /-> γ : ℕ;  hg : γ < 4;  g h : Gs  ⊢ ((Buu z) (el (g.img γ))) (el (h.img γ)) = ((Buu z) (el g)) (el h) -/ rw [Buu_eq, Buu_eq, inv_T γ hg, inv_S.rf hg (.one g) (rf_W hg (.one h)), inv_C.rf hg (rf_W hg (.one g)) (rf_W hg (.one h))]
lemma tab_ok {B : Bil} (hB : Inv B) {s i j : ℕ} (hs : s < 4) (r : ℕ → ℝ) (h : ∀ γ < 4, can γ (oF z i) (oF z j) = γ → r γ = B (el (orb z i)) (el ((orb z j).img γ))) :
    ∑ γ ∈ range 4, had s γ * r (can γ (oF z i) (oF z j)) = B (sy s (orb z i)) (sy s (orb z j)) := by
  have f (i) : Flg (orb z i) (oF z i) := flg_ok (orb z i)
  rw [hB.sy hs hs, if_pos rfl]; refine scg fun γ hg => ?_
  --> γ : ℕ;  hg : γ < 4
  --> ⊢ had s γ * r (can γ (oF z i) (oF z j)) = had s γ * (B (el (orb z i))) (el ((orb z j).img γ))
  obtain ⟨-, a, b⟩ := can_f γ hg _ (f i).1 _ (f j).1
  --> a : can γ (oF z i) (oF z j) < 4
  --> b : can (can γ (oF z i) (oF z j)) (oF z i) (oF z j) = can γ (oF z i) (oF z j)
  rw [h _ a b, hB.cn hg (f i) (f j)]
lemma mgg_ok {s i j : ℕ} (hs : s < 4) (hi : i < nG z) (hj : j < nG z) : Bgg z (sy s (orb z i)) (sy s (orb z j)) = mgg z s i j := by
  have k {i j : ℕ} (h : j ≤ i) (hi : i < nG z) : hgg z s i j = Bgg z (sy s (orb z i)) (sy s (orb z j)) :=
    tab_ok (inv_gg z) hs (rgg z i j) fun γ hg c => by rw [rgg, if_pos ⟨h, hi, c⟩, Bgg_eq, BC_img]; /-> hi✝ : i✝ < nG z;  hj : j✝ < nG z;  h : j ≤ i;  γ : ℕ;  hg : γ < 4;  c : can γ (oF z i) (oF z j) = γ  ⊢ cth z * cC (oQ z i) (oI z i) (oX z i) (oY z i) (oZ z i) (oQ z j) (oI z j) (oX z j) (oY z j) (oZ z j) γ = cth z * cC (orb z i).q (1 / (orb z i).a) (orb z i).x (orb z i).y (orb z i).z (orb z j).q (1 / (orb z j).a) (orb z j).x (orb z j).y (orb z j).z γ -/ rfl
  unfold mgg; split_ifs with c
  --> c : j ≤ i  ⊢ ((Bgg z) (sy s (orb z i))) (sy s (orb z j)) = hgg z s i j
  · rw [k c hi]
  --> c : ¬j ≤ i  ⊢ ((Bgg z) (sy s (orb z i))) (sy s (orb z j)) = hgg z s j i
  · rw [k (by omega) hj, Bgg_eq, Bgg_eq, BC_comm]
lemma eeW_ok (z j : ℕ) (g : Gs) {γ : ℕ} (hg : γ < 4) : BC (el g) (Wop z (el ((orb z (nG z + j)).img γ))) = eeW z g.q (1/g.a) g.x g.y g.z j γ := by
  simp only [W_img z j hg, map_sum, BC_img]; /-> ⊢ ∑ x ∈ range (nW z + 1), ∑ x_1 ∈ range (wmu z x), cC g.q (1 / g.a) g.x g.y g.z (pu z j x x_1).q (1 / (pu z j x x_1).a) (pu z j x x_1).x (pu z j x x_1).y (pu z j x x_1).z γ = eeW z g.q (1 / g.a) g.x g.y g.z j γ -/ rfl
lemma mgu_ok {s i j : ℕ} (hs : s < 4) (hi : i < nG z) (hj : j < nU z) : Bgu z (sy s (orb z i)) (sy s (orb z (nG z + j))) = mgu z s i j := by
  exact (tab_ok (inv_gu z) hs (rgu z i j) fun γ hg c => by rw [rgu, if_pos ⟨hj, hi, c⟩, Bgu_eq, BS_img, eeW_ok _ _ _ hg]; rfl).symm
lemma mgs_ok {s : ℕ} (hs : s < 4) (i j : ℕ) : BS (sy s (orb z i)) (sy s (orb z (nG z + j))) = mgs z s i j := by
  simp only [inv_S.sy hs hs, if_true, BS_img]; /-> ⊢ ∑ x ∈ range 4, had s x * fS (orb z i).w (orb z i).a (orb z i).x (orb z i).y (orb z i).z (orb z (nG z + j)).w (orb z (nG z + j)).a (orb z (nG z + j)).x (orb z (nG z + j)).y (orb z (nG z + j)).z x = mgs z s i j -/ rfl
lemma muu_ok {s i j : ℕ} (hs : s < 4) (hi : i < nU z) (hj : j < nU z) : Buu z (sy s (orb z (nG z + i))) (sy s (orb z (nG z + j))) = muu z s i j := by
  have k {i j : ℕ} (h : j ≤ i) (hi : i < nU z) : huu z s i j = Buu z (sy s (orb z (nG z + i))) (sy s (orb z (nG z + j))) :=
    tab_ok (inv_uu z) hs (ruu z i j) fun γ hg c => by
      --> hi✝ : i✝ < nU z;  hj : j✝ < nU z;  h : j ≤ i;  γ : ℕ;  hg : γ < 4
      --> c : can γ (oF z (nG z + i)) (oF z (nG z + j)) = γ
      --> ⊢ ruu z i j γ = ((Buu z) (el (orb z (nG z + i)))) (el ((orb z (nG z + j)).img γ))
      rw [ruu, if_pos ⟨h, hi, c⟩, Buu_eq, BT_img, W_el]
      simp only [map_sum, LinearMap.sum_apply, eeW_ok _ _ _ hg]
      simp only [W_img z j hg, map_sum, BS_img]; rfl
  unfold muu; split_ifs with c
  --> c : j ≤ i  ⊢ ((Buu z) (sy s (orb z (nG z + i)))) (sy s (orb z (nG z + j))) = huu z s i j
  · rw [k c hi]
  --> c : ¬j ≤ i  ⊢ ((Buu z) (sy s (orb z (nG z + i)))) (sy s (orb z (nG z + j))) = huu z s j i
  · rw [k (by omega) hj, Buu_eq, Buu_eq, BC_comm, BT_comm, BSW]
lemma one_abs (H : OKL z) (ψ u ρ : Nice) : Buu z u u + 2 * Bgu z ρ u - Bgg z ρ ρ + 2 * BS ρ ψ - ∑ s ∈ range 4, ∑ k ∈ range (nG z), BS (sy s (orb z k)) (ψ - u) ^ 2 ≤ kap z * BT ψ ψ - BS ψ (Wop z ψ) := by
  obtain ⟨χ, rfl⟩ : ∃ χ, ψ = u + χ := ⟨ψ - u, by abel⟩
  --> ⊢ … + 2 * (BS ρ) (u + χ) - ∑ s ∈ range 4, ∑ k ∈ range (nG z), (BS (sy s (orb z k))) (u + χ - u) ^ 2 ≤ kap z * (BT (u + χ)) (u + χ) - (BS (u + χ)) ((Wop z) (u + χ))
  have c := cover H χ
  --> c : (BS χ) ((Wop z) χ) ≤ (kap z - tht z) * (BT χ) χ + ∑ s ∈ range 4, ∑ k ∈ range (nG z), (BS (sy s (orb z k))) χ ^ 2
  have t : 0 < tht z := posv_pos _
  have d := div_le_div_of_nonneg_right (dual_T (ρ + Wop z u) (tht z • χ + kap z • u)) t.le
  --> d : 2 * (BS (ρ + (Wop z) u)) (tht z • χ + kap z • u) / tht z ≤ ((BT (tht z • χ + kap z • u)) (tht z • χ + kap z • u) + (BC (ρ + (Wop z) u)) (ρ + (Wop z) u) / (2 * Real.pi)) / tht z
  rw [add_sub_cancel_left, Buu_eq, Bgu_eq, Bgg_eq, cth]
  --> ⊢ (kap z - kap z * kap z / tht z) * (BT u) u + (2 * kap z / tht z - 1) * (BS u) ((Wop z) u) - 1 / (2 * Real.pi * tht z) * (BC ((Wop z) u)) ((Wop z) u) + 2 * ((kap z / tht z - 1) * (BS ρ) u - 1 / (2 * Real.pi * tht z) * (BC ρ) ((Wop z) u)) - 1 / (2 * Real.pi * tht z) * (BC ρ) ρ + 2 * (BS ρ) (u + χ) - ∑ s ∈ range 4, ∑ k ∈ range (nG z), (BS (sy s (orb z k))) χ ^ 2 ≤ …
  generalize ∑ s ∈ range 4, ∑ k ∈ range (nG z), BS (sy s (orb z k)) χ ^ 2 = N at *
  --> N : ℝ;  c : (BS χ) ((Wop z) χ) ≤ (kap z - tht z) * (BT χ) χ + N
  --> ⊢ (kap z - kap z * kap z / tht z) * (BT u) u + (2 * kap z / tht z - 1) * (BS u) ((Wop z) u) - 1 / (2 * Real.pi * tht z) * (BC ((Wop z) u)) ((Wop z) u) + 2 * ((kap z / tht z - 1) * (BS ρ) u - 1 / (2 * Real.pi * tht z) * (BC ρ) ((Wop z) u)) - 1 / (2 * Real.pi * tht z) * (BC ρ) ρ + 2 * (BS ρ) (u + χ) - N ≤ kap z * (BT (u + χ)) (u + χ) - (BS (u + χ)) ((Wop z) (u + χ))
  rw [← sub_nonneg] at c d ⊢
  --> d : 0 ≤ … - 2 * (BS (ρ + (Wop z) u)) (tht z • χ + kap z • u) / tht z
  --> c : 0 ≤ (kap z - tht z) * (BT χ) χ + N - (BS χ) ((Wop z) χ)
  --> ⊢ 0 ≤ … - ((kap z - kap z * kap z / tht z) * (BT u) u + (2 * kap z / tht z - 1) * (BS u) ((Wop z) u) - 1 / (2 * Real.pi * tht z) * (BC ((Wop z) u)) ((Wop z) u) + 2 * ((kap z / tht z - 1) * (BS ρ) u - 1 / (2 * Real.pi * tht z) * (BC ρ) ((Wop z) u)) - 1 / (2 * Real.pi * tht z) * (BC ρ) ρ + 2 * (BS ρ) (u + χ) - N)
  refine (add_nonneg c d).trans (le_of_eq ?_)
  --> ⊢ (kap z - tht z) * (BT χ) χ + N - (BS χ) ((Wop z) χ) + (((BT (tht z • χ + kap z • u)) (tht z • χ + kap z • u) + (BC (ρ + (Wop z) u)) (ρ + (Wop z) u) / (2 * Real.pi)) / tht z - 2 * (BS (ρ + (Wop z) u)) (tht z • χ + kap z • u) / tht z) = …
  simp only [map_add, map_smul, LinearMap.add_apply, LinearMap.smul_apply, smul_eq_mul, BT_comm χ u, BS_comm (Wop z u), BSW z χ u, BC_comm (Wop z u) ρ]
  field_simp; ring
lemma one_mat (H : OKL z) {s : ℕ} (hs : s < 4) (y : ℕ → ℝ) : ∃ u ρ, bf (nML z) (nML z) (aaa z) (mv (nG z) (tCs z s) y) (mv (nG z) (tCs z s) y) ≤
    bf (nU z) (nU z) (muu z s) u u + 2 * bf (nG z) (nU z) (mgu z s) ρ u - bf (nG z) (nG z) (mgg z s) ρ ρ + 2 * dt (nG z) ρ y - ∑ k ∈ range (nG z), (y k - mv (nU z) (mgs z s) u k)^2 := by
  have p : 0 ≤ bf (nG z) (nG z) (tFF z s) y y := (H.1.2.2.2.2.2.2.2.2.2.2.2.2.1 z H.2) s hs y
  have eH (t) : bf (nRk z s) (nRk z s) (tHH z s) t t = _ := bf_cg t t fun i hi j hj => if_pos ⟨hi, hj⟩
  --> eH : ∀ (t : ℕ → ℝ), bf (nRk z s) (nRk z s) (tHH z s) t t = bf (nRk z s) (nRk z s) (fun i j => ∑ k ∈ range (nU z), dXx z s k i * tUX z s k j + ∑ k ∈ range (nG z), dYy z s k i * tMG z s k j - ∑ k ∈ range (nG z), tSX z s k i * tSX z s k j) t t
  unfold tFF at p
  --> p : 0 ≤ bf (nG z) (nG z) (fun i j => dlt i j - mgg z s i j + ∑ k ∈ range (nRk z s), tNN z s i k * dLz z s k j - ∑ a ∈ range (nML z), tCs z s a i * tAC z s a j) y y
  rw [bf_sub, bf_add, bf_sub, bf_dlt, bf_mm (tNN z s), bf_tm (tCs z s)] at p
  --> p : 0 ≤ dt (nG z) y y - bf (nG z) (nG z) (mgg z s) y y + bf (nG z) (nRk z s) (tNN z s) y (mv (nG z) (dLz z s) y) - bf (nML z) (nG z) (tAC z s) (mv (nG z) (tCs z s) y) y
  unfold tNN tAC at p
  --> p : 0 ≤ … + bf (nG z) (nRk z s) (fun i r => 2 * (tMX z s i r + tSX z s i r + dYy z s i r - tGY z s i r) + ∑ k ∈ range (nRk z s), dLz z s k i * tHH z s k r) y (mv (nG z) (dLz z s) y) - bf (nML z) (nG z) (fun a k => ∑ b ∈ range (nML z), aaa z a b * tCs z s b k) (mv (nG z) (tCs z s) y) y
  rw [bf_add, bf_tm (dLz z s), bf_mm (aaa z), eH, bf_mul, bf_sub, bf_add, bf_add, bf_sub, bf_add, bf_tm (dXx z s), bf_tm (dYy z s), bf_tm (tSX z s)] at p
  generalize mv (nG z) (dLz z s) y = t at p
  --> t : ℕ → ℝ
  --> p : 0 ≤ … + (2 * (bf (nG z) (nRk z s) (tMX z s) y t + bf (nG z) (nRk z s) (tSX z s) y t + bf (nG z) (nRk z s) (dYy z s) y t - bf (nG z) (nRk z s) (tGY z s) y t) + (bf (nU z) (nRk z s) (tUX z s) (mv (nRk z s) (dXx z s) t) t + bf (nG z) (nRk z s) (tMG z s) (mv (nRk z s) (dYy z s) t) t - bf (nG z) (nRk z s) (tSX z s) (mv (nRk z s) (tSX z s) t) t)) - bf (nML z) (nML z) (aaa z) (mv (nG z) (tCs z s) y) (mv (nG z) (tCs z s) y)
  have eS : mv (nRk z s) (tSX z s) t = mv (nU z) (mgs z s) (mv (nRk z s) (dXx z s) t) := by
    ext i; simp only [mv, tSX, sum_mul, mul_sum, mul_assoc]; /-> i : ℕ  ⊢ ∑ j ∈ range (nRk z s), ∑ x ∈ range (nU z), mgs z s i x * (dXx z s x j * t j) = ∑ j ∈ range (nU z), ∑ i_1 ∈ range (nRk z s), mgs z s i j * (dXx z s j i_1 * t i_1) -/ exact sum_comm
  unfold tMG at p
  --> p : 0 ≤ … + (… + (… + bf (nG z) (nRk z s) (fun i r => 2 * tMX z s i r - tGY z s i r) (mv (nRk z s) (dYy z s) t) t - …)) - …
  rw [bf_sub, bf_mul, bf_eq (tSX z s), bf_eq (tSX z s), bf_eq (dYy z s), eS] at p
  unfold tMX tGY tUX at p
  simp only [bf_mm] at p
  generalize mv (nRk z s) (dXx z s) t = u at p
  --> u : ℕ → ℝ
  generalize mv (nRk z s) (dYy z s) t = r at p
  --> r : ℕ → ℝ
  --> p : 0 ≤ … + (2 * (bf (nG z) (nU z) (mgu z s) y u + dt (nG z) y (mv (nU z) (mgs z s) u) + dt (nG z) y r - bf (nG z) (nG z) (mgg z s) y r) + (bf (nU z) (nU z) (muu z s) u u + (2 * bf (nG z) (nU z) (mgu z s) r u - bf (nG z) (nG z) (mgg z s) r r) - dt (nG z) (mv (nU z) (mgs z s) u) (mv (nU z) (mgs z s) u))) - …
  refine ⟨u, fun i => y i + r i, ?_⟩
  --> ⊢ … ≤ (bf (nU z) (nU z) (muu z s) u u + 2 * bf (nG z) (nU z) (mgu z s) (fun i => y i + r i) u - bf (nG z) (nG z) (mgg z s) (fun i => y i + r i) fun i => y i + r i) + 2 * dt (nG z) (fun i => y i + r i) y - …
  generalize mv (nU z) (mgs z s) u = v at p ⊢
  --> v : ℕ → ℝ
  --> p : 0 ≤ … + (2 * (bf (nG z) (nU z) (mgu z s) y u + dt (nG z) y v + dt (nG z) y r - bf (nG z) (nG z) (mgg z s) y r) + (… - dt (nG z) v v)) - …
  --> ⊢ … ≤ … - ∑ k ∈ range (nG z), (y k - v k) ^ 2
  have a : bf (nG z) (nG z) (mgg z s) r y = bf (nG z) (nG z) (mgg z s) y r := by
    rw [bf_tr]; /-> ⊢ bf (nG z) (nG z) (fun i j => mgg z s j i) y r = bf (nG z) (nG z) (mgg z s) y r -/ exact bf_cg _ _ fun i hi j hj => by rw [← mgg_ok hs hi hj, ← mgg_ok hs hj hi, Bgg_eq, Bgg_eq, BC_comm]
  have b : 2 * dt (nG z) (fun i => y i + r i) y - ∑ k ∈ range (nG z), (y k - v k)^2 = dt (nG z) y y + 2 * dt (nG z) y r + 2 * dt (nG z) y v - dt (nG z) v v := by
    simp only [dt, mul_sum, ← sum_add_distrib, ← sum_sub_distrib]; /-> ⊢ ∑ x ∈ range (nG z), (2 * ((y x + r x) * y x) - (y x - v x) ^ 2) = ∑ x ∈ range (nG z), (y x * y x + 2 * (y x * r x) + 2 * (y x * v x) - v x * v x) -/ exact scg fun _ _ => by ring
  simp only [bf_addl, bf_addr]; /-> ⊢ … ≤ bf (nU z) (nU z) (muu z s) u u + 2 * (bf (nG z) (nU z) (mgu z s) y u + bf (nG z) (nU z) (mgu z s) r u) - (bf (nG z) (nG z) (mgg z s) y y + bf (nG z) (nG z) (mgg z s) r y + (bf (nG z) (nG z) (mgg z s) y r + bf (nG z) (nG z) (mgg z s) r r)) + … - ∑ k ∈ range (nG z), (y k - v k) ^ 2 -/ linarith
lemma one_ok (H : OKL z) (ψ : Nice) : bf (nML z) (nML z) (aaa z) (fun a => BS (phiL z a) ψ) (fun a => BS (phiL z a) ψ) ≤ kap z * BT ψ ψ - BS ψ (Wop z ψ) := by
  choose! u ρ h using fun s (hs : s < 4) => one_mat H hs fun k => BS (sy s (orb z k)) ψ
  --> u ρ : ℕ → ℕ → ℝ
  --> h : ∀ s < 4, bf (nML z) (nML z) (aaa z) (mv (nG z) (tCs z s) fun k => (BS (sy s (orb z k))) ψ) (mv (nG z) (tCs z s) fun k => (BS (sy s (orb z k))) ψ) ≤ (bf (nU z) (nU z) (muu z s) (u s) (u s) + 2 * bf (nG z) (nU z) (mgu z s) (ρ s) (u s) - bf (nG z) (nG z) (mgg z s) (ρ s) (ρ s) + 2 * dt (nG z) (ρ s) fun k => (BS (sy s (orb z k))) ψ) - ∑ k ∈ range (nG z), ((BS (sy s (orb z k))) ψ - mv (nU z) (mgs z s) (u s) k) ^ 2
  refine le_trans ?_ (one_abs H ψ (∑ s ∈ range 4, lc (nU z) (u s) fun i => sy s (orb z (nG z + i))) (∑ s ∈ range 4, lc (nG z) (ρ s) fun i => sy s (orb z i)))
  have o1 {B : Bil} (hB : Inv B) {s v} (hs : s < 4) (hv : Ev s v) (n) (x : ℕ → ℕ → ℝ) (g : ℕ → Gs) : B v (∑ t ∈ range 4, lc n (x t) fun i => sy t (g i)) = B v (lc n (x s) fun i => sy s (g i)) := by
    rw [map_sum]; /-> ⊢ ∑ x_1 ∈ range 4, (B v) (lc n (x x_1) fun i => sy x_1 (g i)) = (B v) (lc n (x s) fun i => sy s (g i)) -/ exact sum_eq_single_of_mem s (mem_range.2 hs) fun t ht ne => hB.orth hs (mem_range.1 ht) hv (ev_lc (mem_range.1 ht) _ _ _) ne.symm
  have e (s a) : mv (nG z) (tCs z s) (fun k => BS (sy s (orb z k)) ψ) a = if irrL z a = s then BS (phiL z a) ψ else 0 := by
    split_ifs with c
    --> c : irrL z a = s  ⊢ mv (nG z) (tCs z s) (fun k => (BS (sy s (orb z k))) ψ) a = (BS (phiL z a)) ψ
    · rw [mv, phiL, lc_l, nG, sum_range_add, sum_eq_zero fun k hk => by simp [tCs, not_le.2 (mem_range.1 hk)], zero_add]
      --> ⊢ ∑ x ∈ range (nPL z), tCs z s a (nC z + x) * (BS (sy s (orb z (nC z + x)))) ψ = ∑ i ∈ range (nPL z), cofL z a i * (BS (sy (irrL z a) (prmL z i))) ψ
      refine scg fun j hj => ?_
      --> j : ℕ;  hj : j < nPL z
      --> ⊢ tCs z s a (nC z + j) * (BS (sy s (orb z (nC z + j)))) ψ = cofL z a j * (BS (sy (irrL z a) (prmL z j))) ψ
      have : sy s (prmL z j) = (16:ℝ) • sy s (orb z (nC z + j)) := by
        rw [sy, sy, smul_sum]; refine scg fun γ _ => ?_
        --> γ : ℕ;  x✝ : γ < 4
        --> ⊢ (had s γ / 2) • el ((prmL z j).img γ) = 16 • (had s γ / 2) • el ((orb z (nC z + j)).img γ)
        ext r; simp only [Nice.smul_f, el3, prmL, orb, orbw, Gs.img, qwL, qaL, qxL, qyL, qzL]; /-> r : Space  ⊢ had s γ / 2 * (16 * oW z (nC z + j) * Real.exp (-oA z (nC z + j) * ((r.ofLp 0 - sgx γ * oX z (nC z + j)) ^ 2 + (r.ofLp 1 - sgy γ * oY z (nC z + j)) ^ 2 + (r.ofLp 2 - oZ z (nC z + j)) ^ 2))) = 16 * (had s γ / 2 * (oW z (nC z + j) * Real.exp (-oA z (nC z + j) * ((r.ofLp 0 - sgx γ * oX z (nC z + j)) ^ 2 + (r.ofLp 1 - sgy γ * oY z (nC z + j)) ^ 2 + (r.ofLp 2 - oZ z (nC z + j)) ^ 2)))) -/ ring
      simp [tCs, c, nG, hj, this]; /-> ⊢ 16 * cofL z a j * (BS (sy s (orb z (nC z + j)))) ψ = cofL z a j * (16 * (BS (sy s (orb z (nC z + j)))) ψ) -/ ring
    --> c : ¬irrL z a = s  ⊢ mv (nG z) (tCs z s) (fun k => (BS (sy s (orb z k))) ψ) a = 0
    · simp [mv, tCs, c]
  refine le_trans (le_of_eq ?_) ((sle h).trans (le_of_eq ?_))
  --> ⊢ … = ∑ i ∈ range 4, bf (nML z) (nML z) (aaa z) (mv (nG z) (tCs z i) fun k => (BS (sy i (orb z k))) ψ) (mv (nG z) (tCs z i) fun k => (BS (sy i (orb z k))) ψ)
  · simp only [bf, e]; rw [sum_comm (s := range 4)]; refine scg fun a _ => ?_
    --> a : ℕ;  x✝ : a < nML z
    --> ⊢ ∑ x ∈ range (nML z), (BS (phiL z a)) ψ * aaa z a x * (BS (phiL z x)) ψ = ∑ x ∈ range 4, ∑ x_1 ∈ range (nML z), (if irrL z a = x then (BS (phiL z a)) ψ else 0) * aaa z a x_1 * if irrL z x_1 = x then (BS (phiL z x_1)) ψ else 0
    rw [sum_comm]; refine scg fun b _ => ?_
    --> b : ℕ;  x✝ : b < nML z
    --> ⊢ (BS (phiL z a)) ψ * aaa z a b * (BS (phiL z b)) ψ = ∑ x ∈ range 4, … * aaa z a b * if irrL z b = x then (BS (phiL z b)) ψ else 0
    by_cases c : irrL z a = irrL z b <;> simp [aaa, c, irr_ltL]
  · rw [map_sum (Buu z), map_sum (Bgu z), map_sum (Bgg z), map_sum BS]
    simp only [LinearMap.sum_apply]
    rw [mul_sum, mul_sum, ← sum_add_distrib, ← sum_sub_distrib, ← sum_add_distrib, ← sum_sub_distrib]
    refine scg fun s hs => ?_
    --> s : ℕ;  hs : s < 4  ⊢ (long)
    rw [o1 (inv_uu z) hs (ev_lc hs _ _ _), o1 (inv_gu z) hs (ev_lc hs _ _ _), o1 (inv_gg z) hs (ev_lc hs _ _ _), lc_bf, lc_bf, lc_bf, lc_l,
      bf_cg _ _ fun i hi j hj => muu_ok hs hi hj, bf_cg _ _ fun i hi j hj => mgu_ok hs hi hj, bf_cg _ _ fun i hi j hj => mgg_ok hs hi hj]
    congr 1; refine scg fun k _ => ?_
    --> k : ℕ;  x✝ : k < nG z
    --> ⊢ ((BS (sy s (orb z k))) ψ - mv (nU z) (mgs z s) (u s) k) ^ 2 = (BS (sy s (orb z k))) (ψ - ∑ s ∈ range 4, lc (nU z) (u s) fun i => sy s (orb z (nG z + i))) ^ 2
    rw [map_sub, o1 inv_S hs (ev_sy hs _), lc_r]; /-> ⊢ … = ((BS (sy s (orb z k))) ψ - ∑ i ∈ range (nU z), u s i * (BS (sy s (orb z k))) (sy s (orb z (nG z + i)))) ^ 2 -/ simp only [mgs_ok hs, mv, mul_comm]

def S2 (n : ℕ) (f : ℕ → ℕ → ℝ) : ℝ := ∑ p ∈ range n, ∑ q ∈ range n, f p q
def S4 (n : ℕ) (f : ℕ → ℕ → ℕ → ℕ → ℝ) : ℝ := ∑ p ∈ range n, ∑ q ∈ range n, ∑ r ∈ range n, ∑ s ∈ range n, f p q r s
section
variable {n : ℕ} (f g : ℕ → ℕ → ℕ → ℕ → ℝ)
lemma S4_12 : S4 n f = S4 n fun p q r s => f q p r s := sum_comm
lemma S4_23 : S4 n f = S4 n fun p q r s => f p r q s := scg fun _ _ => sum_comm
lemma S4_34 : S4 n f = S4 n fun p q r s => f p q s r := scg fun _ _ => scg fun _ _ => sum_comm
lemma S4_add : S4 n (fun p q r s => f p q r s + g p q r s) = S4 n f + S4 n g := by
  simp only [S4, sum_add_distrib]
lemma S4_mul (c : ℝ) : S4 n (fun p q r s => c * f p q r s) = c * S4 n f := by
  simp only [S4, mul_sum]
lemma c34 : S4 n (fun p q r s => dlt r s * f p q r s) = S2 n fun a b => ∑ x ∈ range n, f a b x x := by
  exact scg fun _ _ => scg fun _ _ => scg fun x hx => by simp [dlt_eq, hx]
lemma c24 : S4 n (fun p q r s => dlt q s * f p q r s) = S2 n fun a b => ∑ x ∈ range n, f a x b x := by
  rw [S4_23, c34]
lemma c14 : S4 n (fun p q r s => dlt p s * f p q r s) = S2 n fun a b => ∑ x ∈ range n, f x a b x := by
  rw [S4_12, c24]
lemma c13 : S4 n (fun p q r s => dlt p r * f p q r s) = S2 n fun a b => ∑ x ∈ range n, f x a x b := by
  rw [S4_34, c14]
lemma c23 : S4 n (fun p q r s => dlt q r * f p q r s) = S2 n fun a b => ∑ x ∈ range n, f a x x b := by
  rw [S4_34, c24]
variable {f g}
lemma S4_cg (h : ∀ p q r s, f p q r s = g p q r s) : S4 n f = S4 n g := by
  simp only [S4, h]
lemma S2_sum (m : ℕ) (f : ℕ → ℕ → ℕ → ℝ) : ∑ k ∈ range m, S2 n (f k) = S2 n fun p q => ∑ k ∈ range m, f k p q := by
  unfold S2; rw [sum_comm]; exact scg fun _ _ => sum_comm
lemma S4_sum (m : ℕ) (f : ℕ → ℕ → ℕ → ℕ → ℕ → ℝ) : ∑ k ∈ range m, S4 n (f k) = S4 n fun p q r s => ∑ k ∈ range m, f k p q r s := by
  exact (S2_sum m fun k p q => S2 n (f k p q)).trans (scg fun _ _ => scg fun _ _ => S2_sum ..)
end
lemma gram_eq (z t p q r s : ℕ) : gram z t p q r s = if irxL z p q = irxL z r s then ∑ k ∈ range (dFr z t (irxL z p q)), vvf (fac z t p q k) * vvf (fac z t r s k) else 0 := by
  unfold gram; congr 1; push_cast
  --> ⊢ (∑ x ∈ range (dFr z t (irxL z p q)), (↑(fac z t p q x) * ↑(fac z t r s x) + 4503599627370496) - 67108864 * ∑ x ∈ range (dFr z t (irxL z p q)), (↑(fac z t p q x) + ↑(fac z t r s x))) / 274877906944 = …
  rw [mul_sum, ← sum_sub_distrib, sum_div]; /-> ⊢ ∑ i ∈ range (dFr z t (irxL z p q)), (↑(fac z t p q i) * ↑(fac z t r s i) + 4503599627370496 - 67108864 * (↑(fac z t p q i) + ↑(fac z t r s i))) / 274877906944 = … -/ exact scg fun k _ => by unfold vvf; /-> k : ℕ;  x✝ : k < dFr z t (irxL z p q)  ⊢ (↑(fac z t p q k) * ↑(fac z t r s k) + 4503599627370496 - 67108864 * (↑(fac z t p q k) + ↑(fac z t r s k))) / 274877906944 = (↑(fac z t p q k) - 67108864) / 524288 * ((↑(fac z t r s k) - 67108864) / 524288) -/ ring
lemma gram_comm (z t p q r s : ℕ) : gram z t p q r s = gram z t r s p q := by
  by_cases c : irxL z p q = irxL z r s
  --> c : irxL z p q = irxL z r s
  · simp only [gram_eq, c, mul_comm]
  --> c : ¬irxL z p q = irxL z r s
  · simp only [gram_eq, c, Ne.symm c, if_false]
lemma gram_pos (z t n : ℕ) (Ψ : Fock) (v : ℕ → ℕ → Fock) : 0 ≤ (∑ k ∈ range (dFr z t 0), dF0 z k * dF0 z k) * ⟪Ψ, Ψ⟫
    + 2 * S2 n (fun p q => (if irxL z p q = 0 then ∑ k ∈ range (dFr z t 0), dF0 z k * vvf (fac z t p q k) else 0) * ⟪Ψ, v p q⟫) + S4 n fun p q r s => gram z t p q r s * ⟪v p q, v r s⟫ := by
  have k (c : ℝ) (F : ℕ → ℕ → ℝ) : 0 ≤ c * c * ⟪Ψ, Ψ⟫ + 2 * S2 n (fun p q => c * F p q * ⟪Ψ, v p q⟫) + S4 n fun p q r s => F p q * F r s * ⟪v p q, v r s⟫ := by
    have := real_inner_self_nonneg (x := c • Ψ + ∑ p ∈ range n, ∑ q ∈ range n, F p q • v p q)
    --> this : 0 ≤ ⟪c • Ψ + ∑ p ∈ range n, ∑ q ∈ range n, F p q • v p q, c • Ψ + ∑ p ∈ range n, ∑ q ∈ range n, F p q • v p q⟫
    rw [real_inner_add_add_self] at this
    --> this : 0 ≤ ⟪c • Ψ, c • Ψ⟫ + 2 * ⟪c • Ψ, …⟫ + ⟪…, ∑ p ∈ range n, ∑ q ∈ range n, F p q • v p q⟫
    simp only [sum_inner, real_inner_smul_left] at this
    --> this : 0 ≤ c * ⟪Ψ, c • Ψ⟫ + 2 * (c * ⟪Ψ, …⟫) + ∑ x ∈ range n, ∑ x_1 ∈ range n, F x x_1 * ⟪v x x_1, …⟫
    simpa only [S2, S4, inner_sum, real_inner_smul_right, mul_sum, mul_assoc] using this
  have := sum_nonneg (s := range 4) fun h _ => sum_nonneg (s := range (dFr z t h)) fun j _ => k (if h = 0 then dF0 z j else 0) fun p q => if irxL z p q = h then vvf (fac z t p q j) else 0
  --> this : 0 ≤ ∑ i ∈ range 4, ∑ i_1 ∈ range (dFr z t i), ((((if i = 0 then dF0 z i_1 else 0) * if i = 0 then dF0 z i_1 else 0) * ⟪Ψ, Ψ⟫ + 2 * S2 n fun p q => ((if i = 0 then dF0 z i_1 else 0) * if irxL z p q = i then vvf (fac z t p q i_1) else 0) * ⟪Ψ, v p q⟫) + S4 n fun p q r s => ((if irxL z p q = i then vvf (fac z t p q i_1) else 0) * if irxL z r s = i then vvf (fac z t r s i_1) else 0) * ⟪v p q, v r s⟫)
  simp only [sum_add_distrib, ← mul_sum _ _ (2:ℝ), S2_sum, S4_sum, ← sum_mul] at this
  --> this : 0 ≤ ((∑ i ∈ range 4, ∑ i_1 ∈ range (dFr z t i), (if i = 0 then dF0 z i_1 else 0) * if i = 0 then dF0 z i_1 else 0) * ⟪Ψ, Ψ⟫ + 2 * S2 n fun p q => (∑ i ∈ range 4, ∑ i_1 ∈ range (dFr z t i), (if i = 0 then dF0 z i_1 else 0) * …) * ⟪Ψ, v p q⟫) + S4 n fun p q r s => (∑ i ∈ range 4, ∑ i_1 ∈ range (dFr z t i), … * …) * ⟪v p q, v r s⟫
  refine this.trans (le_of_eq ?_)
  congr 1; congr 1
  --> ⊢ (∑ i ∈ range 4, ∑ i_1 ∈ range (dFr z t i), (if i = 0 then dF0 z i_1 else 0) * if i = 0 then dF0 z i_1 else 0) * ⟪Ψ, Ψ⟫ = …
  · congr 1; rw [sum_eq_single_of_mem 0 (by simp) fun h _ ne => by simp [ne]]; /-> ⊢ (∑ i ∈ range (dFr z t 0), (if 0 = 0 then dF0 z i else 0) * if 0 = 0 then dF0 z i else 0) = ∑ k ∈ range (dFr z t 0), dF0 z k * dF0 z k -/ simp
  --> ⊢ (2 * S2 n fun p q => (∑ i ∈ range 4, ∑ i_1 ∈ range (dFr z t i), (if i = 0 then dF0 z i_1 else 0) * if irxL z p q = i then vvf (fac z t p q i_1) else 0) * ⟪Ψ, v p q⟫) = …
  · congr 2; ext p q; congr 1; rw [sum_eq_single_of_mem 0 (by simp) fun h _ ne => by simp [ne]]; /-> p q : ℕ  ⊢ (∑ i ∈ range (dFr z t 0), (if 0 = 0 then dF0 z i else 0) * if irxL z p q = 0 then vvf (fac z t p q i) else 0) = if irxL z p q = 0 then … else 0 -/ simp
  --> ⊢ (S4 n fun p q r s => (∑ i ∈ range 4, ∑ i_1 ∈ range (dFr z t i), (if irxL z p q = i then vvf (fac z t p q i_1) else 0) * if irxL z r s = i then vvf (fac z t r s i_1) else 0) * ⟪v p q, v r s⟫) = …
  · refine S4_cg fun p q r s => ?_
    --> p q r s : ℕ  ⊢ … = gram z t p q r s * ⟪v p q, v r s⟫
    rw [gram_eq, sum_eq_single_of_mem (irxL z p q) (mem_range.2 (irx_ltL ..)) fun h _ ne => by simp [ne.symm]]
    --> ⊢ (∑ i ∈ range (dFr z t (irxL z p q)), (if irxL z p q = irxL z p q then vvf (fac z t p q i) else 0) * if irxL z r s = irxL z p q then vvf (fac z t r s i) else 0) * ⟪v p q, v r s⟫ = (if irxL z p q = irxL z r s then ∑ k ∈ range (dFr z t (irxL z p q)), vvf (fac z t p q k) * vvf (fac z t r s k) else 0) * ⟪v p q, v r s⟫
    simp [eq_comm]
section
variable {cn : ℕ → ℕ} (m : SpinOrbitals (fun p => p % 2) cn)
def g1 (p q : ℕ) : ℝ := ∑ σ ∈ range 2, m.γ (2*p+σ) (2*q+σ)
def g2 (p q r s : ℕ) : ℝ := ∑ σ ∈ range 2, ∑ τ ∈ range 2, m.Γ (2*p+σ) (2*q+τ) (2*r+σ) (2*s+τ)
lemma sr2 {E : Type} [AddCommMonoid E] (f : ℕ → E) : ∑ σ ∈ range 2, f σ = f 0 + f 1 := by
  simp [sum_range_succ]
lemma sdl (p q : ℕ) : SpinOrbitals.δ p q = dlt p q := by
  simp [SpinOrbitals.δ, dlt_eq]
lemma sdl2 (p q : ℕ) : SpinOrbitals.δ (2*p) (2*q) = dlt p q ∧ SpinOrbitals.δ (2*p+1) (2*q+1) = dlt p q ∧ SpinOrbitals.δ (2*p) (2*q+1) = 0 ∧ SpinOrbitals.δ (2*p+1) (2*q) = 0 := by
  simp [sdl, dlt_eq]; /-> ⊢ ¬2 * p = 2 * q + 1 ∧ ¬2 * p + 1 = 2 * q -/ omega
lemma sosQ (z n : ℕ) : 0 ≤ S2 n (fun a b => (∑ x ∈ range n, (2*gram z 0 x a x b+2*gram z 0 a x b x-gram z 0 x a b x-gram z 0 a x x b)) * (dlt a b - g1 m a b)) + S4 n fun a b c d => gram z 0 c d a b * g2 m a b c d := by
  have k (σ τ) := gram_pos z 0 n 0 fun p q => m.c (2*p+σ) (m.c (2*q+τ) m.Ψ)
  --> k : ∀ (σ τ : ℕ), 0 ≤ ((∑ k ∈ range (dFr z 0 0), dF0 z k * dF0 z k) * ⟪0, 0⟫ + 2 * S2 n fun p q => (if irxL z p q = 0 then ∑ k ∈ range (dFr z 0 0), dF0 z k * vvf (fac z 0 p q k) else 0) * ⟪0, (m.c (2 * p + σ)) ((m.c (2 * q + τ)) m.Ψ)⟫) + S4 n fun p q r s => gram z 0 p q r s * ⟪(m.c (2 * p + σ)) ((m.c (2 * q + τ)) m.Ψ), (m.c (2 * r + σ)) ((m.c (2 * s + τ)) m.Ψ)⟫
  simp only [inner_zero_left, mul_zero, S2, sum_const_zero, zero_add] at k
  --> k : ∀ (σ τ : ℕ), 0 ≤ …
  have := sum_nonneg (s := range 2) fun σ _ => sum_nonneg (s := range 2) fun τ _ => k σ τ
  --> this : 0 ≤ ∑ i ∈ range 2, ∑ i_1 ∈ range 2, S4 n fun p q r s => gram z 0 p q r s * ⟪(m.c (2 * p + i)) ((m.c (2 * q + i_1)) m.Ψ), (m.c (2 * r + i)) ((m.c (2 * s + i_1)) m.Ψ)⟫
  simp only [S4_sum] at this
  --> this : 0 ≤ S4 n fun p q r s => ∑ k ∈ range 2, ∑ k_1 ∈ range 2, gram z 0 p q r s * ⟪(m.c (2 * p + k)) ((m.c (2 * q + k_1)) m.Ψ), (m.c (2 * r + k)) ((m.c (2 * s + k_1)) m.Ψ)⟫
  generalize gram z 0 = K at *
  --> K : ℕ → ℕ → ℕ → ℕ → ℝ;  k : ∀ (σ τ : ℕ), 0 ≤ S4 n fun p q r s => K p q r s * …
  --> this : 0 ≤ S4 n fun p q r s => ∑ k ∈ range 2, ∑ k_1 ∈ range 2, K p q r s * …
  --> ⊢ 0 ≤ (S2 n fun a b => (∑ x ∈ range n, (2 * K x a x b + 2 * K a x b x - K x a b x - K a x x b)) * (dlt a b - g1 m a b)) + S4 n fun a b c d => K c d a b * g2 m a b c d
  refine this.trans (le_of_eq ((S4_cg (g := fun p q r s => dlt p r * (2 * K p q r s * (dlt q s - g1 m q s)) + dlt q s * (2 * K p q r s * (dlt p r - g1 m p r))
    + dlt p s * (-K p q r s * (dlt q r - g1 m q r)) + dlt q r * (-K p q r s * (dlt p s - g1 m p s)) + K p q r s * g2 m r s p q) fun p q r s => ?_).trans ?_))
  --> p q r s : ℕ
  --> ⊢ ∑ k ∈ range 2, ∑ k_1 ∈ range 2, K p q r s * ⟪(m.c (2 * p + k)) ((m.c (2 * q + k_1)) m.Ψ), (m.c (2 * r + k)) ((m.c (2 * s + k_1)) m.Ψ)⟫ = dlt p r * (2 * K p q r s * (dlt q s - g1 m q s)) + dlt q s * (2 * K p q r s * (dlt p r - g1 m p r)) + dlt p s * (-K p q r s * (dlt q r - g1 m q r)) + dlt q r * (-K p q r s * (dlt p s - g1 m p s)) + K p q r s * g2 m r s p q
  · simp only [sr2, m.Q, add_zero, sdl2, g1, g2, m.γ_comm (2*s), m.γ_comm (2*r), m.γ_comm (2*s+1), m.γ_comm (2*r+1)]; ring
  --> ⊢ (S4 n fun p q r s => dlt p r * (2 * K p q r s * (dlt q s - g1 m q s)) + dlt q s * (2 * K p q r s * (dlt p r - g1 m p r)) + dlt p s * (-K p q r s * (dlt q r - g1 m q r)) + dlt q r * (-K p q r s * (dlt p s - g1 m p s)) + K p q r s * g2 m r s p q) = …
  rw [S4_add, S4_add, S4_add, S4_add, c13, c24, c14, c23]; congr 1
  --> ⊢ ((((S2 n fun a b => ∑ x ∈ range n, 2 * K x a x b * (dlt a b - g1 m a b)) + S2 n fun a b => ∑ x ∈ range n, 2 * K a x b x * (dlt a b - g1 m a b)) + S2 n fun a b => ∑ x ∈ range n, -K x a b x * (dlt a b - g1 m a b)) + S2 n fun a b => ∑ x ∈ range n, -K a x x b * (dlt a b - g1 m a b)) = S2 n …
  · simp only [S2, sum_mul, ← sum_add_distrib]; /-> ⊢ ∑ x ∈ range n, ∑ x_1 ∈ range n, ∑ x_2 ∈ range n, (2 * K x_2 x x_2 x_1 * (dlt x x_1 - g1 m x x_1) + 2 * K x x_2 x_1 x_2 * (dlt x x_1 - g1 m x x_1) + -K x_2 x x_1 x_2 * (dlt x x_1 - g1 m x x_1) + -K x x_2 x_2 x_1 * (dlt x x_1 - g1 m x x_1)) = ∑ x ∈ range n, ∑ x_1 ∈ range n, ∑ i ∈ range n, (2 * K i x i x_1 + 2 * K x i x_1 i - K i x x_1 i - K x i i x_1) * (dlt x x_1 - g1 m x x_1) -/ exact scg fun _ _ => scg fun _ _ => scg fun _ _ => by ring
  --> ⊢ (S4 n fun p q r s => K p q r s * g2 m r s p q) = S4 n fun a b c d => K c d a b * g2 m a b c d
  · exact (S4_23 _).trans ((S4_12 _).trans ((S4_34 _).trans (S4_23 _)))
lemma inG (p q r s : ℕ) : ⟪m.c (2*p) (m.a (2*q) m.Ψ) + m.c (2*p+1) (m.a (2*q+1) m.Ψ), m.c (2*r) (m.a (2*s) m.Ψ) + m.c (2*r+1) (m.a (2*s+1) m.Ψ)⟫ = dlt p r * g1 m q s + g2 m q r p s := by
  simp only [inner_add_left, inner_add_right, m.G, sdl2, g1, g2, sr2, add_zero]
  rw [m.Γ_swap_right (2*q) (2*r) (2*s), m.Γ_swap_right (2*q+1) (2*r) (2*s), m.Γ_swap_right (2*q) (2*r+1) (2*s+1), m.Γ_swap_right (2*q+1) (2*r+1) (2*s+1)]; ring
lemma sosG (z n : ℕ) : 0 ≤ ∑ k ∈ range (dFr z 1 0), dF0 z k * dF0 z k + 2 * S2 n (fun a b => glin z a b * g1 m a b) + (S2 n (fun a b => (∑ x ∈ range n, (gram z 1 x a x b+3*gram z 2 x a x b/2)) * g1 m a b)
    + S4 n (fun a b c d => (gram z 1 c a b d - gram z 2 c a b d/2) * g2 m a b c d) + S4 n fun a b c d => -gram z 2 d a b c * g2 m a b c d) := by
  have k (v) := gram_pos z 2 n 0 v
  --> k : ∀ (v : ℕ → ℕ → Fock), 0 ≤ ((∑ k ∈ range (dFr z 2 0), dF0 z k * dF0 z k) * ⟪0, 0⟫ + 2 * S2 n fun p q => (if irxL z p q = 0 then ∑ k ∈ range (dFr z 2 0), dF0 z k * vvf (fac z 2 p q k) else 0) * ⟪0, v p q⟫) + S4 n fun p q r s => gram z 2 p q r s * ⟪v p q, v r s⟫
  simp only [inner_zero_left, mul_zero, S2, sum_const_zero, zero_add] at k
  --> k : ∀ (v : ℕ → ℕ → Fock), 0 ≤ S4 n fun p q r s => gram z 2 p q r s * ⟪v p q, v r s⟫
  have a := gram_pos z 1 n m.Ψ fun p q => m.c (2*p) (m.a (2*q) m.Ψ) + m.c (2*p+1) (m.a (2*q+1) m.Ψ)
  have e (p q) : ⟪m.Ψ, m.c (2*p) (m.a (2*q) m.Ψ) + m.c (2*p+1) (m.a (2*q+1) m.Ψ)⟫ = g1 m p q := by
    rw [real_inner_comm, inner_add_left, m.adjoint, m.adjoint, g1, sr2, m.γ_comm, m.γ_comm (2*p+1)]; /-> ⊢ ⟪(m.a (2 * q)) m.Ψ, (m.a (2 * p)) m.Ψ⟫ + ⟪(m.a (2 * q + 1)) m.Ψ, (m.a (2 * p + 1)) m.Ψ⟫ = m.γ (2 * q + 0) (2 * p + 0) + m.γ (2 * q + 1) (2 * p + 1) -/ rfl
  simp only [e, inG, m.normal, mul_one] at a
  --> a : 0 ≤ (∑ k ∈ range (dFr z 1 0), dF0 z k * dF0 z k + 2 * S2 n fun p q => (if irxL z p q = 0 then ∑ k ∈ range (dFr z 1 0), dF0 z k * vvf (fac z 1 p q k) else 0) * g1 m p q) + S4 n fun p q r s => gram z 1 p q r s * (dlt p r * g1 m q s + g2 m q r p s)
  have b := add_nonneg (add_nonneg (k fun p q => m.c (2*p) (m.a (2*q+1) m.Ψ)) (k fun p q => m.c (2*p+1) (m.a (2*q) m.Ψ))) (mul_nonneg one_half_pos.le (k fun p q => m.c (2*p) (m.a (2*q) m.Ψ) - m.c (2*p+1) (m.a (2*q+1) m.Ψ)))
  refine (add_nonneg a b).trans (le_of_eq ?_)
  rw [add_assoc]; congr 1
  conv_lhs => rw [← S4_mul, ← S4_add, ← S4_add, ← S4_add]
  refine (S4_cg (g := fun p q r s => dlt p r * ((gram z 1 p q r s + 3*gram z 2 p q r s/2) * g1 m q s) + (gram z 1 p q r s - gram z 2 p q r s/2) * g2 m q r p s + -gram z 2 p q r s * g2 m q r s p) fun p q r s => ?_).trans ?_
  --> p q r s : ℕ  ⊢ (long)
  · simp only [inner_sub_left, inner_sub_right, m.G, sdl2, g1, g2, sr2, add_zero]
    rw [m.Γ_swap_right (2*q) (2*r) (2*p), m.Γ_swap_right (2*q+1) (2*r) (2*p+1), m.Γ_swap_right (2*q) (2*r+1) (2*p), m.Γ_swap_right (2*q+1) (2*r+1) (2*p+1)]; ring
  --> ⊢ (S4 n fun p q r s => dlt p r * ((gram z 1 p q r s + 3 * gram z 2 p q r s / 2) * g1 m q s) + (gram z 1 p q r s - gram z 2 p q r s / 2) * g2 m q r p s + -gram z 2 p q r s * g2 m q r s p) = … + …
  rw [S4_add, S4_add, c13]; congr 1; congr 1
  --> ⊢ (S2 n fun a b => ∑ x ∈ range n, … * g1 m a b) = S2 n fun a b => (∑ x ∈ range n, (gram z 1 x a x b + 3 * gram z 2 x a x b / 2)) * g1 m a b
  · simp only [sum_mul]
  --> ⊢ (S4 n fun p q r s => …) = …
  · exact (S4_12 _).trans (S4_23 _)
  --> ⊢ (S4 n fun p q r s => -gram z 2 p q r s * g2 m q r s p) = S4 n fun a b c d => -gram z 2 d a b c * g2 m a b c d
  · exact (S4_12 _).trans ((S4_23 _).trans (S4_34 _))
lemma psdF {n : ℕ} {A : ℕ → ℕ → ℝ} (h : psd n A) (v : ℕ → Fock) : 0 ≤ S2 n fun a b => A a b * ⟪v a, v b⟫ := by
  exact Fock.sum_inner_nonneg h v
lemma sos_ok (H : OKL z) : -sCon z ≤ S2 (nML z) (fun a b => aaa z a b * g1 m a b) + S4 (nML z) (fun a b c d => sZ2 z a b c d * g2 m a b c d) / 2 := by
  have q := sosQ m z (nML z); have g := sosG m z (nML z)
  --> q : 0 ≤ (S2 (nML z) fun a b => (∑ x ∈ range (nML z), (2 * gram z 0 x a x b + 2 * gram z 0 a x b x - gram z 0 x a b x - gram z 0 a x x b)) * (dlt a b - g1 m a b)) + S4 (nML z) fun a b c d => gram z 0 c d a b * g2 m a b c d
  --> g : 0 ≤ (∑ k ∈ range (dFr z 1 0), dF0 z k * dF0 z k + 2 * S2 (nML z) fun a b => glin z a b * g1 m a b) + (((S2 (nML z) fun a b => (∑ x ∈ range (nML z), (gram z 1 x a x b + 3 * gram z 2 x a x b / 2)) * g1 m a b) + S4 (nML z) fun a b c d => (gram z 1 c a b d - gram z 2 c a b d / 2) * g2 m a b c d) + S4 (nML z) fun a b c d => -gram z 2 d a b c * g2 m a b c d)
  have a (σ) := psdF (H.1.2.2.2.2.2.2.2.2.2.2.2.2.2.1 z H.2).1 fun p => m.c (2*p+σ) m.Ψ
  --> a : ∀ (σ : ℕ), 0 ≤ S2 (nML z) fun a b => dNm z a b * ⟪(m.c (2 * a + σ)) m.Ψ, (m.c (2 * b + σ)) m.Ψ⟫
  have b (σ) := psdF (H.1.2.2.2.2.2.2.2.2.2.2.2.2.2.1 z H.2).2 fun p => m.a (2*p+σ) m.Ψ
  --> b : ∀ (σ : ℕ), 0 ≤ S2 (nML z) fun a b => (aaa z a b + sBQ z a b + dNm z a b - sBG z a b - 2 * glin z a b) * ⟪(m.a (2 * a + σ)) m.Ψ, (m.a (2 * b + σ)) m.Ψ⟫
  have e : S4 (nML z) (fun a b c d => sZZ z b a d c * g2 m a b c d) = S4 (nML z) (fun a b c d => sZZ z a b c d * g2 m a b c d) := by
    refine (S4_12 _).trans ((S4_34 _).trans (S4_cg fun p q r s => ?_))
    --> p q r s : ℕ  ⊢ sZZ z p q r s * g2 m q p s r = sZZ z p q r s * g2 m p q r s
    congr 1; unfold g2; rw [sum_comm]; /-> ⊢ ∑ y ∈ range 2, ∑ x ∈ range 2, m.Γ (2 * q + x) (2 * p + y) (2 * s + x) (2 * r + y) = ∑ σ ∈ range 2, ∑ τ ∈ range 2, m.Γ (2 * p + σ) (2 * q + τ) (2 * r + σ) (2 * s + τ) -/ exact scg fun _ _ => scg fun _ _ => by rw [m.Γ_swap_left, m.Γ_swap_right, neg_neg]
  have f : S4 (nML z) (fun a b c d => sZZ z a b c d * g2 m a b c d) = S4 (nML z) (fun a b c d => gram z 0 c d a b * g2 m a b c d) + S4 (nML z) (fun a b c d => (gram z 1 c a b d - gram z 2 c a b d/2) * g2 m a b c d) + S4 (nML z) fun a b c d => -gram z 2 d a b c * g2 m a b c d := by
    rw [← S4_add, ← S4_add]; /-> ⊢ … = S4 (nML z) fun p q r s => gram z 0 r s p q * g2 m p q r s + (gram z 1 r p q s - gram z 2 r p q s / 2) * g2 m p q r s + -gram z 2 s p q r * g2 m p q r s -/ exact S4_cg fun _ _ _ _ => by unfold sZZ; /-> ⊢ (gram z 0 x✝¹ x✝ x✝³ x✝² + (gram z 1 x✝¹ x✝³ x✝² x✝ - gram z 2 x✝¹ x✝³ x✝² x✝ / 2) - gram z 2 x✝ x✝³ x✝² x✝¹) * g2 m x✝³ x✝² x✝¹ x✝ = gram z 0 x✝¹ x✝ x✝³ x✝² * g2 m x✝³ x✝² x✝¹ x✝ + (gram z 1 x✝¹ x✝³ x✝² x✝ - gram z 2 x✝¹ x✝³ x✝² x✝ / 2) * g2 m x✝³ x✝² x✝¹ x✝ + -gram z 2 x✝ x✝³ x✝² x✝¹ * g2 m x✝³ x✝² x✝¹ x✝ -/ ring
  have t : ∑ a ∈ range (nML z), (sBQ z a a + 2 * dNm z a a) = S2 (nML z) fun a b => dlt a b * (sBQ z a b + 2 * dNm z a b) := scg fun a ha => by simp [dlt_eq, ha]
  have o : 0 ≤ S2 (nML z) (fun a b => aaa z a b * g1 m a b) + S2 (nML z) (fun a b => dlt a b * (sBQ z a b + 2 * dNm z a b)) - S2 (nML z) (fun a b => sBQ z a b * (dlt a b - g1 m a b)) - 2 * S2 (nML z) (fun a b => glin z a b * g1 m a b) - S2 (nML z) (fun a b => sBG z a b * g1 m a b) := by
    refine (add_nonneg (add_nonneg (a 0) (a 1)) (add_nonneg (b 0) (b 1))).trans (le_of_eq ?_)
    simp only [S2, mul_sum, ← sum_add_distrib, ← sum_sub_distrib]; refine scg fun p _ => scg fun q _ => ?_
    --> p : ℕ;  x✝¹ : p < nML z;  q : ℕ;  x✝ : q < nML z  ⊢ (long)
    simp only [m.inner_c, m.normal, add_zero, sdl2, g1, sr2, SpinOrbitals.γ]
    rw [real_inner_comm (m.a (2*p) m.Ψ), real_inner_comm (m.a (2*p+1) m.Ψ)]; ring
  simp only [sZ2, add_mul]; rw [S4_add, e, f, sCon, t]
  unfold sBG at o; unfold sBQ at o ⊢; linarith
end

lemma surj_of {n : ℕ} {M : ℕ → ℕ → ℝ} (h : ∀ x, (∀ i < n, mv n M x i = 0) → dt n x x ≤ 0) (c : ℕ → ℝ) : ∃ x, ∀ i < n, mv n M x i = c i := by
  let A : Matrix (Fin n) (Fin n) ℝ := fun i j => M i j
  let ex (x : Fin n → ℝ) (i : ℕ) : ℝ := if h : i < n then x ⟨i, h⟩ else 0
  have e (x) (i) (hi : i < n) : mv n M (ex x) i = A.mulVecLin x ⟨i, hi⟩ := by
    simp [mv, sum_range, ex, A, Matrix.mulVec, dotProduct]; /-> ⊢ ∑ x_1, M i ↑x_1 * x x_1 = (Matrix.mulVecLin fun i j => M ↑i ↑j) x ⟨i, hi⟩ -/ rfl
  have : Function.Injective A.mulVecLin := by
    refine (injective_iff_map_eq_zero _).2 fun x hx => ?_
    --> x : Fin n → ℝ;  hx : A.mulVecLin x = 0  ⊢ x = 0
    have := le_antisymm (h (ex x) fun i hi => by rw [e x i hi, hx]; rfl) (dt_nn _)
    --> this : dt n (ex x) (ex x) = 0
    exact dotProduct_self_eq_zero.1 (by simpa [dt, sum_range, ex, dotProduct] using this)
  obtain ⟨x, hx⟩ := LinearMap.injective_iff_surjective.1 this fun i => c i
  --> x : Fin n → ℝ;  hx : A.mulVecLin x = fun i => c ↑i
  exact ⟨ex x, fun i hi => by rw [e x i hi, hx]⟩
lemma symw {n : ℕ} {A B : ℕ → ℕ → ℝ} {e : ℕ → ℕ → ℝ} (hA : ∀ i j, A i j = A j i) (hB : ∀ i j, B i j = B j i) (he : ∀ i j, e i j = e j i) (h : ∀ i < n, ∀ j ≤ i, |A i j - B i j| ≤ e i j) : ∀ i < n, ∀ j < n, |A i j - B i j| ≤ e i j := by
  intro i hi j hj
  --> i : ℕ;  hi : i < n;  j : ℕ;  hj : j < n
  rcases le_total j i with c | c
  --> c : j ≤ i
  · exact h i hi j c
  --> c : i ≤ j
  · rw [hA, hB, he]; /-> ⊢ |A j i - B j i| ≤ e j i -/ exact h j hj i c
lemma chM_comm (z h s i j : ℕ) : chM z h s i j = chM z h s j i := by
  rw [chM, chM, max_comm, min_comm]
lemma chol_ok (H : OKL z) {h s : ℕ} (hh : h < 4) (hs : s < 2) : (∀ i < nQ z h, ∀ j < nQ z h, 0 < chQ z h s i j) ∧ ∀ x, bf (nQ z h) (nQ z h) (fun i j => vvb (chQ z h s i j)) x x + 5 * shf z h * dt (nQ z h) x x ≤ bf (nQ z h) (nQ z h) (fun i j => vvb (chM z h s i j)) x x / zsc z := by
  have n := ((H.1.2.2.2.2.2.2.2.2.2.2.2.2.2.2.2.1 z H.2).1 h hh).2.1
  --> n : nQ z h ≤ 2000
  obtain ⟨L, hL⟩ : ∃ L : ℕ → ℕ → ℝ, ∀ k i, L k i = if k ≤ i then vvl (chL z h s i k) else 0 := ⟨_, fun _ _ => rfl⟩
  have k (i) (hi : i < nQ z h) (j) (hj : j ≤ i) : (0 < chQ z h s i j ∧ 0 < chQ z h s j i) ∧ |∑ k ∈ range (nQ z h), L k i * L k j - (vvb (chM z h s i j) / zsc z - 14 * shf z h * dlt i j - (vvb (chQ z h s i j) + vvb (chQ z h s j i))/2)| ≤ 9/2^40 := by
    have f : nea (chR z h s i j) (ndot 67108864 16777216 2 (j+1) (chL z h s i) (chL z h s j)) = 1 := (H.1.2.2.2.2.2.2.2.2.2.2.2.2.2.2.2.2.2.1 z H.2) h hh s hs i hi j (by omega)
    unfold nea at f; obtain ⟨a, b, c, d⟩ := of_ite f
    --> f : (if 0 < chR z h s i j ∧ 0 < ndot 67108864 16777216 2 (j + 1) (chL z h s i) (chL z h s j) ∧ chR z h s i j ≤ ndot 67108864 16777216 2 (j + 1) (chL z h s i) (chL z h s j) + 6 ∧ ndot 67108864 16777216 2 (j + 1) (chL z h s i) (chL z h s j) ≤ chR z h s i j + 6 then 1 else 0) = 1
    --> a : 0 < chR z h s i j;  b : 0 < ndot 67108864 16777216 2 (j + 1) (chL z h s i) (chL z h s j)
    --> c : chR z h s i j ≤ ndot 67108864 16777216 2 (j + 1) (chL z h s i) (chL z h s j) + 6
    --> d : ndot 67108864 16777216 2 (j + 1) (chL z h s i) (chL z h s j) ≤ chR z h s i j + 6
    have b := dotL (by omega) b
    --> b : |vvb (ndot 67108864 16777216 2 (j + 1) (chL z h s i) (chL z h s j)) - ∑ k ∈ range (j + 1), vvl (chL z h s i k) * vvl (chL z h s j k)| ≤ 2 / 2 ^ 40
    have e : ∑ k ∈ range (nQ z h), L k i * L k j = ∑ k ∈ range (j+1), vvl (chL z h s i k) * vvl (chL z h s j k) := by
      rw [← sum_subset (range_mono (show j+1 ≤ nQ z h by omega)) fun k _ hk => by rw [hL k j, if_neg (by simp at hk; omega), mul_zero]]
      --> ⊢ ∑ x ∈ range (j + 1), L x i * L x j = ∑ k ∈ range (j + 1), vvl (chL z h s i k) * vvl (chL z h s j k)
      exact scg fun k hk => by rw [hL, hL, if_pos (by omega), if_pos (by omega)]
    generalize ndot 67108864 16777216 2 (j+1) (chL z h s i) (chL z h s j) = o at *
    --> o : ℕ
    --> f : (if 0 < chR z h s i j ∧ 0 < o ∧ chR z h s i j ≤ o + 6 ∧ o ≤ chR z h s i j + 6 then 1 else 0) = 1
    --> b✝ : 0 < o;  c : chR z h s i j ≤ o + 6;  d : o ≤ chR z h s i j + 6
    --> b : |vvb o - ∑ k ∈ range (j + 1), vvl (chL z h s i k) * vvl (chL z h s j k)| ≤ 2 / 2 ^ 40
    have r : |vvb (chR z h s i j) - vvb o| ≤ 6/2^40 := by
      have c := (Nat.cast_le (α := ℝ)).2 c; have d := (Nat.cast_le (α := ℝ)).2 d
      --> c : ↑(chR z h s i j) ≤ ↑(o + 6);  d : ↑o ≤ ↑(chR z h s i j + 6)
      push_cast at c d; rw [abs_le, vvb, vvb]; /-> c : ↑(chR z h s i j) ≤ ↑o + 6;  d : ↑o ≤ ↑(chR z h s i j) + 6  ⊢ -(6 / 2 ^ 40) ≤ (↑(chR z h s i j) - 2251799813685248) / 1099511627776 - (↑o - 2251799813685248) / 1099511627776 ∧ (↑(chR z h s i j) - 2251799813685248) / 1099511627776 - (↑o - 2251799813685248) / 1099511627776 ≤ 6 / 2 ^ 40 -/ constructor <;> linarith
    rw [chR, if_pos ⟨hj, hi⟩, chr] at a r
    --> a : 0 < if 0 < chQ z h s i j ∧ 0 < chQ z h s j i then rnb (vvb (chM z h s i j) / zsc z - 14 * shf z h * dlt i j - (vvb (chQ z h s i j) + vvb (chQ z h s j i)) / 2) else 0
    --> r : |vvb (if 0 < chQ z h s i j ∧ 0 < chQ z h s j i then rnb (vvb (chM z h s i j) / zsc z - 14 * shf z h * dlt i j - (vvb (chQ z h s i j) + vvb (chQ z h s j i)) / 2) else 0) - vvb o| ≤ 6 / 2 ^ 40
    split_ifs at a r with p
    swap; /-> p : ¬(0 < chQ z h s i j ∧ 0 < chQ z h s j i);  a : 0 < 0;  r : |vvb 0 - vvb o| ≤ 6 / 2 ^ 40 -/ omega
    --> p : 0 < chQ z h s i j ∧ 0 < chQ z h s j i
    --> a : 0 < rnb (vvb (chM z h s i j) / zsc z - 14 * shf z h * dlt i j - (vvb (chQ z h s i j) + vvb (chQ z h s j i)) / 2)
    --> r : |vvb (rnb …) - vvb o| ≤ 6 / 2 ^ 40
    have a := rnb_ok a
    --> a : |vvb (rnb …) - (vvb (chM z h s i j) / zsc z - 14 * shf z h * dlt i j - (vvb (chQ z h s i j) + vvb (chQ z h s j i)) / 2)| ≤ 1 / 2 ^ 40
    rw [abs_le] at a b r; rw [e, abs_le]; exact ⟨p, by linarith [a.1, b.2, r.2], by linarith [a.2, b.1, r.1]⟩
  refine ⟨fun i hi j hj => (le_total j i).elim (fun c => (k i hi j c).1.1) fun c => (k j hj i c).1.2, fun x => ?_⟩
  --> x : ℕ → ℝ
  have := (abs_le.1 (bf_err x x (by positivity) (symw (e := fun _ _ => 9/2^40) (fun i j => by simp only [mul_comm]) (fun i j => by rw [chM_comm, dlt_comm, add_comm]) (fun _ _ => rfl) fun i hi j hj => (k i hi j hj).2))).2
  --> this : bf (nQ z h) (nQ z h) (fun i j => ∑ k ∈ range (nQ z h), L k i * L k j) x x - bf (nQ z h) (nQ z h) (fun i j => vvb (chM z h s i j) / zsc z - 14 * shf z h * dlt i j - (vvb (chQ z h s i j) + vvb (chQ z h s j i)) / 2) x x ≤ 9 / 2 ^ 40 * ↑(nQ z h) / 2 * (dt (nQ z h) x x + dt (nQ z h) x x)
  rw [bf_tm, bf_eq, bf_sub, bf_sub, bf_div, bf_div, bf_add, bf_mul, bf_dlt, bf_tr fun i j => vvb (chQ z h s j i)] at this
  --> this : dt (nQ z h) (mv (nQ z h) L x) (mv (nQ z h) L x) - (bf (nQ z h) (nQ z h) (fun i j => vvb (chM z h s i j)) x x / zsc z - 14 * shf z h * dt (nQ z h) x x - (bf (nQ z h) (nQ z h) (fun i j => vvb (chQ z h s i j)) x x + bf (nQ z h) (nQ z h) (fun i j => vvb (chQ z h s i j)) x x) / 2) ≤ …
  unfold shf at this ⊢; /-> this : … - (… - 14 * (↑(nQ z h) / 1099511627776) * dt (nQ z h) x x - …) ≤ …  ⊢ … + 5 * (↑(nQ z h) / 1099511627776) * dt (nQ z h) x x ≤ … -/ linarith [dt_nn (n := nQ z h) (mv (nQ z h) L x)]
structure Sy4 (z : ℕ) (X : ℕ → ℕ → ℕ → ℕ → ℝ) : Prop where
  sw : ∀ a b c d, X a b c d = X b a d c
  tr : ∀ a b c d, X a b c d = X c d a b
  bl : ∀ a b c d, irxL z a b ≠ irxL z c d → X a b c d = 0
def blkX (z : ℕ) (X : ℕ → ℕ → ℕ → ℕ → ℝ) (h s i j : ℕ) : ℝ := (X (dPa z h i) (dPb z h i) (dPa z h j) (dPb z h j) + sgs s * X (dPa z h i) (dPb z h i) (dPb z h j) (dPa z h j))/2
lemma Sy4.comm {X} (k : Sy4 z X) (h s i j) : blkX z X h s i j = blkX z X h s j i := by
  unfold blkX; congr 2; exact k.tr ..; /-> ⊢ sgs s * X (dPa z h i) (dPb z h i) (dPb z h j) (dPa z h j) = sgs s * X (dPa z h j) (dPb z h j) (dPb z h i) (dPa z h i) -/ rw [k.tr, k.sw]
lemma irx_perm (z a b c d : ℕ) (h : irxL z a b ≠ irxL z c d) : irxL z c a ≠ irxL z b d ∧ irxL z d a ≠ irxL z b c ∧ irxL z a c ≠ irxL z b d := by
  have : ∀ a < 4, ∀ b < 4, ∀ c < 4, ∀ d < 4, xr a b ≠ xr c d → xr c a ≠ xr b d ∧ xr d a ≠ xr b c ∧ xr a c ≠ xr b d := by
    intro a _ b _; unfold xr; /-> h : irxL z a✝² b✝ ≠ irxL z c d;  a✝¹ : a < 4;  a✝ : b < 4  ⊢ ∀ c < 4, ∀ d < 4, (a + b) % 2 + 2 * ((a / 2 + b / 2) % 2) ≠ (c + d) % 2 + 2 * ((c / 2 + d / 2) % 2) → (c + a) % 2 + 2 * ((c / 2 + a / 2) % 2) ≠ (b + d) % 2 + 2 * ((b / 2 + d / 2) % 2) ∧ (d + a) % 2 + 2 * ((d / 2 + a / 2) % 2) ≠ (b + c) % 2 + 2 * ((b / 2 + c / 2) % 2) ∧ (a + c) % 2 + 2 * ((a / 2 + c / 2) % 2) ≠ (b + d) % 2 + 2 * ((b / 2 + d / 2) % 2) -/ interval_cases a <;> interval_cases b <;> decide
  exact this _ (irr_ltL z a) _ (irr_ltL z b) _ (irr_ltL z c) _ (irr_ltL z d) h
lemma syZ (z : ℕ) : Sy4 z (sZ2 z) := by
  refine ⟨fun _ _ _ _ => add_comm .., fun a b c d => ?_, fun a b c d h => ?_⟩
  --> a b c d : ℕ  ⊢ sZ2 z a b c d = sZ2 z c d a b
  · simp only [sZ2, sZZ, gram_comm z _ a b c d, gram_comm z _ b a d c, gram_comm z _ a c d b, gram_comm z _ b d c a, gram_comm z _ b c d a, gram_comm z _ a d c b]; /-> ⊢ gram z 0 c d a b + (gram z 1 c a b d - gram z 2 c a b d / 2) - gram z 2 d a b c + (gram z 0 d c b a + (gram z 1 d b a c - gram z 2 d b a c / 2) - gram z 2 c b a d) = gram z 0 c d a b + (gram z 1 d b a c - gram z 2 d b a c / 2) - gram z 2 d a b c + (gram z 0 d c b a + (gram z 1 c a b d - gram z 2 c a b d / 2) - gram z 2 c b a d) -/ ring
  --> a b c d : ℕ;  h : irxL z a b ≠ irxL z c d  ⊢ sZ2 z a b c d = 0
  have k {a b c d} (h : irxL z a b ≠ irxL z c d) : sZZ z a b c d = 0 := by
    obtain ⟨x, y, -⟩ := irx_perm z a b c d h
    --> x : irxL z c a ≠ irxL z b d;  y : irxL z d a ≠ irxL z b c
    simp [sZZ, gram_eq, x, y, h.symm]
  rw [sZ2, k h, k (by rwa [irx_commL, irx_commL z d]), add_zero]
lemma stage_ok (H : OKL z) {h s : ℕ} (hh : h < 4) (hs : s < 2) (c : ℕ → ℝ) : ∃ x, bf (nQ z h) (nQ z h) (blkX z (sZ2 z) h s) c c ≤ 2 * dt (nQ z h) x c - bf (nQ z h) (nQ z h) (fun i j => vvb (chM z h s i j)) x x := by
  obtain ⟨n0, n1, -⟩ := (H.1.2.2.2.2.2.2.2.2.2.2.2.2.2.2.2.1 z H.2).1 h hh
  --> n0 : 0 < nQ z h;  n1 : nQ z h ≤ 2000
  have g := (H.1.2.2.2.2.2.2.2.2.2.2.2.2.2.2.2.2.1 z H.2) h hh s hs
  --> g : ∀ i < nQ z h, ∀ j < nQ z h, 0 < chM z h s i j ∧ 0 < chZ z h s i j ∧ 0 < chP z h s i j
  obtain ⟨gq, R⟩ := chol_ok H hh hs
  --> gq : ∀ i < nQ z h, ∀ j < nQ z h, 0 < chQ z h s i j
  --> R : ∀ (x : ℕ → ℝ), bf (nQ z h) (nQ z h) (fun i j => vvb (chQ z h s i j)) x x + 5 * shf z h * dt (nQ z h) x x ≤ bf (nQ z h) (nQ z h) (fun i j => vvb (chM z h s i j)) x x / zsc z
  have Z := symw (n := nQ z h) (A := fun i j => vvb (chZ z h s i j)) (B := fun i j => blkX z (sZ2 z) h s i j / zsc z + 4 * shf z h * dlt i j) (e := fun _ _ => 1/2^40)
    (fun i j => by rw [chZ, chZ, max_comm, min_comm]) (fun i j => by rw [(syZ z).comm, dlt_comm]) (fun _ _ => rfl) fun i hi j hj => by
      --> i : ℕ;  hi : i < nQ z h;  j : ℕ;  hj : j ≤ i
      --> ⊢ |vvb (chZ z h s i j) - (blkX z (sZ2 z) h s i j / zsc z + 4 * shf z h * dlt i j)| ≤ 1 / 2 ^ 40
      have p := (g i hi j (by omega)).2.1
      --> p : 0 < chZ z h s i j
      rw [chZ, max_eq_left hj, min_eq_right hj, chT, if_pos (by omega), if_neg (by omega), Nat.add_sub_cancel, zml] at p ⊢
      --> p : 0 < rnb (zmx z h s i j / zsc z + 4 * shf z h * dlt i j)
      --> ⊢ |vvb (rnb (zmx z h s i j / zsc z + 4 * shf z h * dlt i j)) - …| ≤ 1 / 2 ^ 40
      exact rnb_ok p
  --> Z : ∀ i < nQ z h, ∀ j < nQ z h, |vvb (chZ z h s i j) - (blkX z (sZ2 z) h s i j / zsc z + 4 * shf z h * dlt i j)| ≤ 1 / 2 ^ 40
  have P (i) (hi : i < nQ z h) (j) (hj : j < nQ z h) : |vvb (chP z h s i j) - ∑ k ∈ range (nQ z h), vvb (chM z h s k i) * vvb (chZ z h s j k)| ≤ 2/2^40 := by
    have p := (g i hi j hj).2.2
    --> p : 0 < chP z h s i j
    rw [chP, if_pos ⟨hi, hj⟩] at p ⊢; rw [scg (f := fun k => vvb (chM z h s k i) * vvb (chZ z h s j k)) (g := fun k => vvb (chM z h s i k) * vvb (chZ z h s j k)) fun k _ => by rw [chM_comm z h s k i]]
    --> p : 0 < dfin (∑ k ∈ range (nQ z h), dhB (chM z h s i k) (chZ z h s j k)) (∑ k ∈ range (nQ z h), dmB (chM z h s i k) (chZ z h s j k)) (∑ k ∈ range (nQ z h), (chM z h s i k + chZ z h s j k)) (nQ z h) 16384 2048
    --> ⊢ |vvb (dfin (∑ k ∈ range (nQ z h), dhB (chM z h s i k) (chZ z h s j k)) (∑ k ∈ range (nQ z h), dmB (chM z h s i k) (chZ z h s j k)) (∑ k ∈ range (nQ z h), (chM z h s i k + chZ z h s j k)) (nQ z h) 16384 2048) - ∑ i_1 ∈ range (nQ z h), vvb (chM z h s i i_1) * vvb (chZ z h s j i_1)| ≤ 2 / 2 ^ 40
    exact dotB (x := chM z h s i) (y := chZ z h s j) (by omega) p
  have Q (i) (hi : i < nQ z h) (j) (hj : j < nQ z h) : |vvb (chQ z h s i j) - ∑ k ∈ range (nQ z h), vvb (chP z h s i k) * vvb (chM z h s k j)| ≤ 2/2^40 := by
    have := dotB (n := nQ z h) (x := chP z h s i) (y := chM z h s j) (by omega) (gq i hi j hj)
    --> this : |vvb (ndot 67108864 16384 2048 (nQ z h) (chP z h s i) (chM z h s j)) - ∑ k ∈ range (nQ z h), vvb (chP z h s i k) * vvb (chM z h s j k)| ≤ 2 / 2 ^ 40
    rwa [scg (f := fun k => vvb (chP z h s i k) * vvb (chM z h s k j)) fun k _ => by rw [chM_comm z h s k j]]
  have zp : 0 < zsc z := posv_pos _
  have sp : 0 < shf z h := by unfold shf; /-> ⊢ 0 < ↑(nQ z h) / 1099511627776 -/ positivity
  have key (x c) (e : ∀ i < nQ z h, mv (nQ z h) (fun i j => vvb (chM z h s i j)) x i = c i) : bf (nQ z h) (nQ z h) (fun i j => vvb (chM z h s i j)) x x = dt (nQ z h) x c ∧ bf (nQ z h) (nQ z h) (blkX z (sZ2 z) h s) c c / zsc z + 2 * shf z h * dt (nQ z h) x x ≤ dt (nQ z h) x c / zsc z := by
    have m : bf (nQ z h) (nQ z h) (fun i j => vvb (chM z h s i j)) x x = dt (nQ z h) x c := by rw [bf_eq]; /-> ⊢ dt (nQ z h) x (mv (nQ z h) (fun i j => vvb (chM z h s i j)) x) = dt (nQ z h) x c -/ exact scg fun i hi => by rw [e i hi]
    have q := (abs_le.1 (bf_err x x (by positivity) Q)).1
    --> q : -(2 / 2 ^ 40 * ↑(nQ z h) / 2 * (dt (nQ z h) x x + dt (nQ z h) x x)) ≤ bf (nQ z h) (nQ z h) (fun i j => vvb (chQ z h s i j)) x x - bf (nQ z h) (nQ z h) (fun i j => ∑ k ∈ range (nQ z h), vvb (chP z h s i k) * vvb (chM z h s k j)) x x
    have p := (abs_le.1 (bf_err x (mv (nQ z h) (fun i j => vvb (chM z h s i j)) x) (by positivity) P)).1
    --> p : -(2 / 2 ^ 40 * ↑(nQ z h) / 2 * (dt (nQ z h) x x + dt (nQ z h) (mv (nQ z h) (fun i j => vvb (chM z h s i j)) x) (mv (nQ z h) (fun i j => vvb (chM z h s i j)) x))) ≤ bf (nQ z h) (nQ z h) (fun i j => vvb (chP z h s i j)) x (mv (nQ z h) (fun i j => vvb (chM z h s i j)) x) - bf (nQ z h) (nQ z h) (fun i j => ∑ k ∈ range (nQ z h), vvb (chM z h s k i) * vvb (chZ z h s j k)) x (mv (nQ z h) (fun i j => vvb (chM z h s i j)) x)
    rw [bf_mm] at q; rw [bf_tm, bf_tr fun k j => vvb (chZ z h s j k)] at p
    --> q : … ≤ … - bf (nQ z h) (nQ z h) (fun i k => vvb (chP z h s i k)) x (mv (nQ z h) (fun k j => vvb (chM z h s k j)) x)
    --> p : … ≤ … - bf (nQ z h) (nQ z h) (fun i j => vvb (chZ z h s i j)) … (mv (nQ z h) (fun k i => vvb (chM z h s k i)) x)
    generalize mv (nQ z h) (fun i j => vvb (chM z h s i j)) x = y at *
    --> y : ℕ → ℝ;  e : ∀ i < nQ z h, y i = c i
    --> q : … ≤ … - bf (nQ z h) (nQ z h) (fun i k => vvb (chP z h s i k)) x y
    --> p : -(2 / 2 ^ 40 * ↑(nQ z h) / 2 * (dt (nQ z h) x x + dt (nQ z h) y y)) ≤ bf (nQ z h) (nQ z h) (fun i j => vvb (chP z h s i j)) x y - bf (nQ z h) (nQ z h) (fun i j => vvb (chZ z h s i j)) y y
    have w := (abs_le.1 (bf_err y y (by positivity) Z)).1
    --> w : -(1 / 2 ^ 40 * ↑(nQ z h) / 2 * (dt (nQ z h) y y + dt (nQ z h) y y)) ≤ bf (nQ z h) (nQ z h) (fun i j => vvb (chZ z h s i j)) y y - bf (nQ z h) (nQ z h) (fun i j => blkX z (sZ2 z) h s i j / zsc z + 4 * shf z h * dlt i j) y y
    rw [bf_add, bf_div, bf_mul, bf_dlt, show bf (nQ z h) (nQ z h) (blkX z (sZ2 z) h s) y y = bf (nQ z h) (nQ z h) (blkX z (sZ2 z) h s) c c from scg fun i hi => scg fun j hj => by rw [e i hi, e j hj]] at w
    --> w : … ≤ … - (bf (nQ z h) (nQ z h) (blkX z (sZ2 z) h s) c c / zsc z + 4 * shf z h * dt (nQ z h) y y)
    have r := R x; rw [m] at r
    --> r : bf (nQ z h) (nQ z h) (fun i j => vvb (chQ z h s i j)) x x + 5 * shf z h * dt (nQ z h) x x ≤ dt (nQ z h) x c / zsc z
    have := mul_nonneg sp.le (dt_nn (n := nQ z h) y)
    --> this : 0 ≤ shf z h * dt (nQ z h) y y
    refine ⟨m, ?_⟩; unfold shf at this r w ⊢; /-> w : … ≤ … - (… + 4 * (↑(nQ z h) / 1099511627776) * dt (nQ z h) y y);  r : … + 5 * (↑(nQ z h) / 1099511627776) * dt (nQ z h) x x ≤ dt (nQ z h) x c / zsc z;  this : 0 ≤ ↑(nQ z h) / 1099511627776 * dt (nQ z h) y y  ⊢ … + 2 * (↑(nQ z h) / 1099511627776) * dt (nQ z h) x x ≤ dt (nQ z h) x c / zsc z -/ linarith
  obtain ⟨x, e⟩ := surj_of (fun x e => by
    --> x : ℕ → ℝ;  e : ∀ i < ?m.920, mv ?m.920 ?m.921 x i = 0  ⊢ dt ?m.920 x x ≤ 0
    have := (key x (fun _ => 0) e).2
    --> e : ∀ i < nQ z h, mv (nQ z h) (fun i j => vvb (chM z h s i j)) x i = 0
    --> this : (bf (nQ z h) (nQ z h) (blkX z (sZ2 z) h s) (fun x => 0) fun x => 0) / zsc z + 2 * shf z h * dt (nQ z h) x x ≤ (dt (nQ z h) x fun x => 0) / zsc z
    --> ⊢ dt (nQ z h) x x ≤ 0
    rw [show dt (nQ z h) x (fun _ => 0) = 0 by simp [dt]] at this
    --> this : … ≤ 0 / zsc z
    simp only [bf, mul_zero, sum_const_zero, zero_div] at this
    --> this : 0 + 2 * shf z h * dt (nQ z h) x x ≤ 0
    by_contra c; linarith [mul_pos sp (not_le.1 c)]) c
  --> x : ℕ → ℝ;  e : ∀ i < nQ z h, mv (nQ z h) (fun i j => vvb (chM z h s i j)) x i = c i
  obtain ⟨a, b⟩ := key x c e
  --> a : bf (nQ z h) (nQ z h) (fun i j => vvb (chM z h s i j)) x x = dt (nQ z h) x c
  --> b : bf (nQ z h) (nQ z h) (blkX z (sZ2 z) h s) c c / zsc z + 2 * shf z h * dt (nQ z h) x x ≤ dt (nQ z h) x c / zsc z
  have := (div_le_div_iff_of_pos_right zp).1 (le_trans (le_add_of_nonneg_right (mul_nonneg (by positivity) (dt_nn x))) b)
  --> this : bf (nQ z h) (nQ z h) (blkX z (sZ2 z) h s) c c ≤ dt (nQ z h) x c
  exact ⟨x, by linarith⟩
def VV (z a b c d : ℕ) : ℝ := KBL z (phiL z a * phiL z c) (phiL z b * phiL z d)
lemma symR {u u' v v'} (h : Rf 0 u u') (k : Rf 0 v v') : KBL z u v = KBL z v u := by
  induction h with
  --> g : Gs  ⊢ ((KBL z) (el g)) v = ((KBL z) v) (el g)
  | one g => induction k with
    --> h : Gs  ⊢ ((KBL z) (el g)) (el h) = ((KBL z) (el h)) (el g)
    | one h => exact symKL ..
    --> ⊢ ((KBL z) (el g)) 0 = ((KBL z) 0) (el g)
    | zero => simp
    --> a✝¹ : Rf 0 u✝ u'✝;  a✝ : Rf 0 v✝ v'✝;  a : ((KBL z) (el g)) u✝ = ((KBL z) u✝) (el g)
    --> b : ((KBL z) (el g)) v✝ = ((KBL z) v✝) (el g)
    --> ⊢ ((KBL z) (el g)) (u✝ + v✝) = ((KBL z) (u✝ + v✝)) (el g)
    | add _ _ a b => simp [a, b]
    --> c : ℝ;  a✝ : Rf 0 u✝ u'✝;  a : ((KBL z) (el g)) u✝ = ((KBL z) u✝) (el g)
    --> ⊢ ((KBL z) (el g)) (c • u✝) = ((KBL z) (c • u✝)) (el g)
    | smul c _ a => simp [a]
  --> ⊢ ((KBL z) 0) v = ((KBL z) v) 0
  | zero => simp
  --> a✝¹ : Rf 0 u✝ u'✝;  a✝ : Rf 0 v✝ v'✝;  a : ((KBL z) u✝) v = ((KBL z) v) u✝
  --> b : ((KBL z) v✝) v = ((KBL z) v) v✝  ⊢ ((KBL z) (u✝ + v✝)) v = ((KBL z) v) (u✝ + v✝)
  | add _ _ a b => simp [a, b]
  --> c : ℝ;  a✝ : Rf 0 u✝ u'✝;  a : ((KBL z) u✝) v = ((KBL z) v) u✝
  --> ⊢ ((KBL z) (c • u✝)) v = ((KBL z) v) (c • u✝)
  | smul c _ a => simp [a]
lemma syV (z : ℕ) : Sy4 z (VV z) := by
  exact ⟨fun a b c d => symR (ev_ppL z a c 0 four_pos) (ev_ppL z b d 0 four_pos), fun a b c d => by simp only [VV, mul_comm],
    fun a b c d h => (invKL z).orth (irx_ltL ..) (irx_ltL ..) (ev_ppL _ _ _) (ev_ppL _ _ _) (irx_perm z a b c d h).2.2⟩
lemma vm_ok (H : OKL z) {h s : ℕ} (hh : h < 4) (hs : s < 2) (x : ℕ → ℝ) : bf (nQ z h) (nQ z h) (blkX z (VV z) h s) (fun i => nuu z h s i * x i) (fun i => nuu z h s i * x i) ≤ bf (nQ z h) (nQ z h) (fun i j => vvb (chM z h s i j)) x x := by
  have r := ((H.1.2.2.2.2.2.2.2.2.2.2.2.2.2.2.2.1 z H.2).1 h hh).2.2
  --> r : ∀ i < nQ z h, dPa z h i < nML z ∧ dPb z h i ≤ dPa z h i ∧ irxL z (dPa z h i) (dPb z h i) = h ∧ dPi z (dPa z h i) (dPb z h i) = i
  have sm (i j) : vmx z h s (max i j) (min i j) = vmx z h s (max j i) (min j i) := by rw [max_comm, min_comm]
  have A := symw (n := nQ z h) (A := fun i j => vvb (chM z h s i j)) (B := fun i j => vmx z h s (max i j) (min i j) + vmd z h s i * dlt i j) (e := fun _ _ => 1/2^40)
    (fun i j => by rw [chM_comm]) (fun i j => by rw [sm]; by_cases c : i = j; rw [c]; simp [dlt_eq, c, Ne.symm c]) (fun _ _ => rfl) fun i hi j hj => by
      --> i : ℕ;  hi : i < nQ z h;  j : ℕ;  hj : j ≤ i
      --> ⊢ |vvb (chM z h s i j) - (vmx z h s (max i j) (min i j) + vmd z h s i * dlt i j)| ≤ 1 / 2 ^ 40
      have p := ((H.1.2.2.2.2.2.2.2.2.2.2.2.2.2.2.2.2.1 z H.2) h hh s hs i hi j (by omega)).1
      --> p : 0 < chM z h s i j
      rw [chM, max_eq_left hj, min_eq_right hj, chT, if_pos (by omega), if_pos hj, vml] at p ⊢
      --> p : 0 < rnb (vmx z h s i j + vmd z h s i * dlt i j)
      --> ⊢ |vvb (rnb (vmx z h s i j + vmd z h s i * dlt i j)) - (vmx z h s i j + vmd z h s i * dlt i j)| ≤ 1 / 2 ^ 40
      exact rnb_ok p
  --> A : ∀ i < nQ z h, ∀ j < nQ z h, |vvb (chM z h s i j) - (vmx z h s (max i j) (min i j) + vmd z h s i * dlt i j)| ≤ 1 / 2 ^ 40
  have B := symw (n := nQ z h) (B := fun i j => nuu z h s i * nuu z h s j * blkX z (VV z) h s i j) (e := fun i j => 4/2^44 * (erP z h i * erP z h j))
    sm (fun i j => by rw [(syV z).comm]; ring) (fun _ _ => by ring) fun i hi j hj => by
      --> i : ℕ;  hi : i < nQ z h;  j : ℕ;  hj : j ≤ i
      --> ⊢ |vmx z h s (max i j) (min i j) - nuu z h s i * nuu z h s j * blkX z (VV z) h s i j| ≤ 4 / 2 ^ 44 * (erP z h i * erP z h j)
      obtain ⟨a, b, -⟩ := r i hi; obtain ⟨c, d, -⟩ := r j (by omega)
      --> a : dPa z h i < nML z;  b : dPb z h i ≤ dPa z h i;  c : dPa z h j < nML z;  d : dPb z h j ≤ dPa z h j
      have u := abs_le.1 (eri_okL H a c (b.trans_lt a) (d.trans_lt c)); have v := abs_le.1 (eri_okL H a (d.trans_lt c) (b.trans_lt a) c)
      have n (i) : |nuu z h s i| ≤ 2 := by unfold nuu sgs; /-> ⊢ |if dPa z h i = dPb z h i then (1 + if s = 0 then 1 else -1) / 2 else 2| ≤ 2 -/ split_ifs <;> norm_num
      rw [max_eq_left hj, min_eq_right hj, vmx, ← mul_sub, abs_mul, abs_mul, show 4/2^44 * (erP z h i * erP z h j) = 2*2*(erP z h i * erP z h j/2^44) by ring]
      --> ⊢ |nuu z h s i| * |nuu z h s j| * |(eriL z (dPa z h i) (dPa z h j) (dPb z h i) (dPb z h j) + sgs s * eriL z (dPa z h i) (dPb z h j) (dPb z h i) (dPa z h j)) / 2 - blkX z (VV z) h s i j| ≤ 2 * 2 * (erP z h i * erP z h j / 2 ^ 44)
      refine mul_le_mul (mul_le_mul (n i) (n j) (abs_nonneg _) two_pos.le) ?_ (abs_nonneg _) (by norm_num)
      --> ⊢ … ≤ erP z h i * erP z h j / 2 ^ 44
      simp only [blkX, VV, erP, sgs, abs_le]; split_ifs <;> constructor <;> linarith [u.1, u.2, v.1, v.2]
  --> B : ∀ i < nQ z h, ∀ j < nQ z h, |vmx z h s (max i j) (min i j) - nuu z h s i * nuu z h s j * blkX z (VV z) h s i j| ≤ 4 / 2 ^ 44 * (erP z h i * erP z h j)
  have a := (abs_le.1 (bf_err x x (by positivity) A)).1
  --> a : -(1 / 2 ^ 40 * ↑(nQ z h) / 2 * (dt (nQ z h) x x + dt (nQ z h) x x)) ≤ bf (nQ z h) (nQ z h) (fun i j => vvb (chM z h s i j)) x x - bf (nQ z h) (nQ z h) (fun i j => vmx z h s (max i j) (min i j) + vmd z h s i * dlt i j) x x
  have b := (abs_le.1 (bf_errw x x _ (by positivity) B)).1
  --> b : -(4 / 2 ^ 44 * ↑(nQ z h) / 2 * (∑ i ∈ range (nQ z h), erP z h i ^ 2 * (x i * x i) + ∑ i ∈ range (nQ z h), erP z h i ^ 2 * (x i * x i))) ≤ bf (nQ z h) (nQ z h) (fun i j => vmx z h s (max i j) (min i j)) x x - bf (nQ z h) (nQ z h) (fun i j => nuu z h s i * nuu z h s j * blkX z (VV z) h s i j) x x
  rw [bf_add, bf_diag] at a
  --> a : … ≤ … - (bf (nQ z h) (nQ z h) (fun i j => vmx z h s (max i j) (min i j)) x x + ∑ i ∈ range (nQ z h), vmd z h s i * (x i * x i))
  have c : shf z h * dt (nQ z h) x x + shf z h / 4 * ∑ i ∈ range (nQ z h), erP z h i ^ 2 * (x i * x i) ≤ ∑ i ∈ range (nQ z h), vmd z h s i * (x i * x i) := by
    rw [dt, mul_sum, mul_sum, ← sum_add_distrib]; refine sle fun i _ => ?_
    --> i : ℕ;  x✝ : i < nQ z h
    --> ⊢ shf z h * (x i * x i) + shf z h / 4 * (erP z h i ^ 2 * (x i * x i)) ≤ vmd z h s i * (x i * x i)
    unfold vmd; /-> ⊢ … ≤ (shf z h * (1 + erP z h i * erP z h i / 4) + ↑(if s = 1 ∧ dPa z h i = dPb z h i then 1 else 0)) * (x i * x i) -/ split_ifs <;> push_cast <;> linarith [sq_nonneg (x i)]
  rw [show bf _ _ (blkX z (VV z) h s) _ _ = bf (nQ z h) (nQ z h) (fun i j => nuu z h s i * nuu z h s j * blkX z (VV z) h s i j) x x from scg fun _ _ => scg fun _ _ => by ring]
  --> ⊢ bf (nQ z h) (nQ z h) (fun i j => nuu z h s i * nuu z h s j * blkX z (VV z) h s i j) x x ≤ …
  unfold shf at c; /-> c : ↑(nQ z h) / 1099511627776 * dt (nQ z h) x x + ↑(nQ z h) / 1099511627776 / 4 * … ≤ … -/ linarith
def omg (z h i : ℕ) : ℝ := if dPa z h i = dPb z h i then 1/2 else 1
lemma reidx (H : OKL z) (F : ℕ → ℕ → ℝ) : S2 (nML z) F = ∑ h ∈ range 4, ∑ i ∈ range (nQ z h), omg z h i * (F (dPa z h i) (dPb z h i) + F (dPb z h i) (dPa z h i)) := by
  have e (n) : S2 n F = ∑ a ∈ range n, ∑ b ∈ range (a+1), (if a = b then 1/2 else 1) * (F a b + F b a) := by
    induction n with
    --> ⊢ S2 0 F = ∑ a ∈ range 0, ∑ b ∈ range (a + 1), (if a = b then 1 / 2 else 1) * (F a b + F b a)
    | zero => simp [S2]
    | succ n ih =>
      --> ih : S2 n F = ∑ a ∈ range n, ∑ b ∈ range (a + 1), (if a = b then 1 / 2 else 1) * (F a b + F b a)
      --> ⊢ S2 (n + 1) F = ∑ a ∈ range (n + 1), ∑ b ∈ range (a + 1), (if a = b then 1 / 2 else 1) * (F a b + F b a)
      rw [sum_range_succ, ← ih, sum_range_succ, scg (g := fun b => F n b + F b n) fun b hb => by rw [if_neg hb.ne', one_mul]]
      --> ⊢ S2 (n + 1) F = S2 n F + (∑ i ∈ range n, (F n i + F i n) + (if n = n then 1 / 2 else 1) * (F n n + F n n))
      simp only [S2, sum_range_succ, sum_add_distrib, if_true]; /-> ⊢ ∑ x ∈ range n, ∑ q ∈ range n, F x q + ∑ q ∈ range n, F n q + (∑ x ∈ range n, F x n + F n n) = ∑ x ∈ range n, ∑ q ∈ range n, F x q + (∑ q ∈ range n, F n q + ∑ x ∈ range n, F x n + 1 / 2 * (F n n + F n n)) -/ ring
  obtain ⟨A, B⟩ := (H.1.2.2.2.2.2.2.2.2.2.2.2.2.2.2.2.1 z H.2)
  --> A : ∀ h < 4, 0 < nQ z h ∧ nQ z h ≤ 2000 ∧ ∀ i < nQ z h, dPa z h i < nML z ∧ dPb z h i ≤ dPa z h i ∧ irxL z (dPa z h i) (dPb z h i) = h ∧ dPi z (dPa z h i) (dPb z h i) = i
  --> B : ∀ a < nML z, ∀ b < a + 1, dPi z a b < nQ z (irxL z a b) ∧ dPa z (irxL z a b) (dPi z a b) = a ∧ dPb z (irxL z a b) (dPi z a b) = b
  rw [e, sum_sigma', sum_sigma']; symm
  --> ⊢ ∑ x ∈ (range 4).sigma fun h => range (nQ z h), omg z x.fst x.snd * (F (dPa z x.fst x.snd) (dPb z x.fst x.snd) + F (dPb z x.fst x.snd) (dPa z x.fst x.snd)) = ∑ x ∈ (range (nML z)).sigma fun a => range (a + 1), (if x.fst = x.snd then 1 / 2 else 1) * (F x.fst x.snd + F x.snd x.fst)
  refine sum_bij' (fun x _ => ⟨dPa z x.1 x.2, dPb z x.1 x.2⟩) (fun x _ => ⟨irxL z x.1 x.2, dPi z x.1 x.2⟩) ?_ ?_ ?_ ?_ (fun _ _ => rfl) <;> rintro ⟨a, b⟩ k <;> simp only [mem_sigma, mem_range] at k ⊢
  --> a b : ℕ;  k : a < 4 ∧ b < nQ z a  ⊢ dPa z a b < nML z ∧ dPb z a b < dPa z a b + 1
  · have := (A a k.1).2.2 b k.2; /-> this : dPa z a b < nML z ∧ dPb z a b ≤ dPa z a b ∧ irxL z (dPa z a b) (dPb z a b) = a ∧ dPi z (dPa z a b) (dPb z a b) = b -/ omega
  --> a b : ℕ;  k : a < nML z ∧ b < a + 1  ⊢ irxL z a b < 4 ∧ dPi z a b < nQ z (irxL z a b)
  · exact ⟨irx_ltL .., (B a k.1 b k.2).1⟩
  --> a b : ℕ;  k : a < 4 ∧ b < nQ z a
  --> ⊢ ⟨irxL z (dPa z a b) (dPb z a b), dPi z (dPa z a b) (dPb z a b)⟩ = ⟨a, b⟩
  · obtain ⟨-, -, x, y⟩ := (A a k.1).2.2 b k.2; /-> x : irxL z (dPa z a b) (dPb z a b) = a;  y : dPi z (dPa z a b) (dPb z a b) = b -/ rw [x, y]
  --> a b : ℕ;  k : a < nML z ∧ b < a + 1
  --> ⊢ ⟨dPa z (irxL z a b) (dPi z a b), dPb z (irxL z a b) (dPi z a b)⟩ = ⟨a, b⟩
  · obtain ⟨-, x, y⟩ := B a k.1 b k.2; /-> x : dPa z (irxL z a b) (dPi z a b) = a;  y : dPb z (irxL z a b) (dPi z a b) = b -/ rw [x, y]
def blkY (z : ℕ) (c : ℕ → ℕ → ℝ) (h s i : ℕ) : ℝ := omg z h i * (c (dPa z h i) (dPb z h i) + sgs s * c (dPb z h i) (dPa z h i))
lemma Sy4.split {X} (k : Sy4 z X) (H : OKL z) (y : ℕ → ℕ → ℝ) : S4 (nML z) (fun a b c d => X a b c d * (y a b * y c d)) = ∑ h ∈ range 4, ∑ s ∈ range 2, bf (nQ z h) (nQ z h) (blkX z X h s) (blkY z y h s) (blkY z y h s) := by
  have r (h hh i hi) := (((H.1.2.2.2.2.2.2.2.2.2.2.2.2.2.2.2.1 z H.2).1 h hh).2.2 i hi).2.2.1
  --> r : ∀ h < 4, ∀ i < nQ z h, irxL z (dPa z h i) (dPb z h i) = h
  change S2 _ (fun a b => S2 _ _) = _
  --> ⊢ (S2 (nML z) fun a b => S2 (nML z) fun c d => X a b c d * (y a b * y c d)) = …
  rw [reidx H]; refine scg fun h hh => ?_
  --> h : ℕ;  hh : h < 4
  --> ⊢ ∑ i ∈ range (nQ z h), omg z h i * ((S2 (nML z) fun c d => X (dPa z h i) (dPb z h i) c d * (y (dPa z h i) (dPb z h i) * y c d)) + S2 (nML z) fun c d => X (dPb z h i) (dPa z h i) c d * (y (dPb z h i) (dPa z h i) * y c d)) = …
  simp only [sr2, bf, ← sum_add_distrib]; refine scg fun i hi => ?_
  --> i : ℕ;  hi : i < nQ z h
  --> ⊢ … = ∑ x ∈ range (nQ z h), (blkY z y h 0 i * blkX z X h 0 i x * blkY z y h 0 x + blkY z y h 1 i * blkX z X h 1 i x * blkY z y h 1 x)
  have e (a b) (e : irxL z a b = h) := (reidx H fun c d => X a b c d * (y a b * y c d)).trans (sum_eq_single_of_mem h (mem_range.2 hh) fun g hg ne => sum_eq_zero fun j hj => by
    --> a b : ℕ;  e : irxL z a b = h;  g : ℕ;  hg : g ∈ range 4;  ne : g ≠ h;  j : ℕ;  hj : j ∈ range (nQ z g)
    --> ⊢ omg z g j * (X a b (dPa z g j) (dPb z g j) * (y a b * y (dPa z g j) (dPb z g j)) + X a b (dPb z g j) (dPa z g j) * (y a b * y (dPb z g j) (dPa z g j))) = 0
    have := r g (mem_range.1 hg) j (mem_range.1 hj)
    --> this : irxL z (dPa z g j) (dPb z g j) = g
    rw [k.bl a b _ _ (by omega), k.bl a b _ _ (by rw [irx_commL z (dPb z g j)]; omega)]; /-> ⊢ omg z g j * (0 * (y a b * y (dPa z g j) (dPb z g j)) + 0 * (y a b * y (dPb z g j) (dPa z g j))) = 0 -/ simp)
  --> e : ∀ (a b : ℕ), irxL z a b = h → (S2 (nML z) fun c d => X a b c d * (y a b * y c d)) = ∑ i ∈ range (nQ z h), omg z h i * (X a b (dPa z h i) (dPb z h i) * (y a b * y (dPa z h i) (dPb z h i)) + X a b (dPb z h i) (dPa z h i) * (y a b * y (dPb z h i) (dPa z h i)))
  rw [e _ _ (r h hh i hi), e _ _ ((irx_commL ..).trans (r h hh i hi)), ← sum_add_distrib, mul_sum]
  refine scg fun j _ => ?_
  --> j : ℕ;  x✝ : j < nQ z h  ⊢ (long)
  rw [k.sw (dPb z h i), k.sw (dPb z h i)]; simp [blkX, blkY, sgs]; ring
lemma pair_ok (H : OKL z) (y : ℕ → ℕ → ℝ) : ∃ β : ℕ → ℕ → ℝ, S4 (nML z) (fun a b c d => sZ2 z a b c d * (y a b * y c d)) ≤ 2 * S2 (nML z) (fun a b => β a b * y a b) - S4 (nML z) fun a b c d => VV z a b c d * (β a b * β c d) := by
  choose! x hx using fun h (hh : h < 4) s (hs : s < 2) => stage_ok H hh hs (blkY z y h s)
  --> x : ℕ → ℕ → ℕ → ℝ
  --> hx : ∀ h < 4, ∀ s < 2, bf (nQ z h) (nQ z h) (blkX z (sZ2 z) h s) (blkY z y h s) (blkY z y h s) ≤ 2 * dt (nQ z h) (x h s) (blkY z y h s) - bf (nQ z h) (nQ z h) (fun i j => vvb (chM z h s i j)) (x h s) (x h s)
  obtain ⟨β, hb⟩ : ∃ β : ℕ → ℕ → ℝ, ∀ a b, β a b = if a = b then x (irxL z a b) 0 (dPi z a b) else if b < a then x (irxL z a b) 0 (dPi z a b) + x (irxL z a b) 1 (dPi z a b) else x (irxL z b a) 0 (dPi z b a) - x (irxL z b a) 1 (dPi z b a) := ⟨_, fun _ _ => rfl⟩
  refine ⟨β, ?_⟩
  --> ⊢ (S4 (nML z) fun a b c d => sZ2 z a b c d * (y a b * y c d)) ≤ (2 * S2 (nML z) fun a b => β a b * y a b) - S4 (nML z) fun a b c d => VV z a b c d * (β a b * β c d)
  rw [(syZ z).split H, (syV z).split H, reidx H, mul_sum, ← sum_sub_distrib]; refine sle fun h hh => ?_
  --> h : ℕ;  hh : h < 4
  --> ⊢ ∑ s ∈ range 2, bf (nQ z h) (nQ z h) (blkX z (sZ2 z) h s) (blkY z y h s) (blkY z y h s) ≤ 2 * ∑ i ∈ range (nQ z h), omg z h i * (β (dPa z h i) (dPb z h i) * y (dPa z h i) (dPb z h i) + β (dPb z h i) (dPa z h i) * y (dPb z h i) (dPa z h i)) - ∑ s ∈ range 2, bf (nQ z h) (nQ z h) (blkX z (VV z) h s) (blkY z β h s) (blkY z β h s)
  have e (i) (hi : i < nQ z h) : β (dPa z h i) (dPb z h i) = (if dPa z h i = dPb z h i then x h 0 i else x h 0 i + x h 1 i) ∧ β (dPb z h i) (dPa z h i) = (if dPa z h i = dPb z h i then x h 0 i else x h 0 i - x h 1 i) := by
    obtain ⟨-, a, b, c⟩ := ((H.1.2.2.2.2.2.2.2.2.2.2.2.2.2.2.2.1 z H.2).1 h hh).2.2 i hi
    --> a : dPb z h i ≤ dPa z h i;  b : irxL z (dPa z h i) (dPb z h i) = h
    --> c : dPi z (dPa z h i) (dPb z h i) = i
    rcases a.eq_or_lt with a | a
    --> a : dPb z h i = dPa z h i
    · rw [a] at b c ⊢; /-> b : irxL z (dPa z h i) (dPa z h i) = h;  c : dPi z (dPa z h i) (dPa z h i) = i  ⊢ (β (dPa z h i) (dPa z h i) = if dPa z h i = dPa z h i then x h 0 i else x h 0 i + x h 1 i) ∧ β (dPa z h i) (dPa z h i) = if dPa z h i = dPa z h i then x h 0 i else x h 0 i - x h 1 i -/ simp [hb, b, c]
    --> a : dPb z h i < dPa z h i
    · simp [hb, b, c, a, a.ne, a.ne', a.not_gt]
  rw [scg (n := nQ z h) (g := fun i => ∑ s ∈ range 2, x h s i * blkY z y h s i), sum_comm, mul_sum, ← sum_sub_distrib]
  --> ⊢ … ≤ ∑ x_1 ∈ range 2, (2 * ∑ x_2 ∈ range (nQ z h), x h x_1 x_2 * blkY z y h x_1 x_2 - bf (nQ z h) (nQ z h) (blkX z (VV z) h x_1) (blkY z β h x_1) (blkY z β h x_1))
  · refine sle fun s hs => (hx h hh s hs).trans (sub_le_sub le_rfl (le_trans (le_of_eq ?_) (vm_ok H hh hs _)))
    --> s : ℕ;  hs : s < 2
    --> ⊢ bf (nQ z h) (nQ z h) (blkX z (VV z) h s) (blkY z β h s) (blkY z β h s) = bf (nQ z h) (nQ z h) (blkX z (VV z) h s) (fun i => nuu z h s i * x h s i) fun i => nuu z h s i * x h s i
    have f (i) (hi : i < nQ z h) : blkY z β h s i = nuu z h s i * x h s i := by
      rw [blkY, (e i hi).1, (e i hi).2, omg, nuu]; /-> ⊢ (if dPa z h i = dPb z h i then 1 / 2 else 1) * ((if dPa z h i = dPb z h i then x h 0 i else x h 0 i + x h 1 i) + sgs s * if dPa z h i = dPb z h i then x h 0 i else x h 0 i - x h 1 i) = (if dPa z h i = dPb z h i then (1 + sgs s) / 2 else 2) * x h s i -/ split_ifs <;> interval_cases s <;> simp [sgs] <;> ring
    exact scg fun i hi => scg fun j hj => by rw [f i hi, f j hj]
  --> ⊢ ∀ i < nQ z h, … = ∑ s ∈ range 2, x h s i * blkY z y h s i
  · intro i hi
    --> i : ℕ;  hi : i < nQ z h
    rw [(e i hi).1, (e i hi).2, sr2, blkY, blkY, omg]; split_ifs with c <;> simp [sgs, c] <;> ring

lemma dil_eq (t : ℝ) : dilated t nuclei = nucleiOf 5 nuZ (nuX t) := by
  have e (a b c : ℝ) : t • (!₂[a,b,c] : Space) = !₂[t*a,t*b,t*c] := by ext k; /-> k : Fin 3  ⊢ (t • !₂[a, b, c]).ofLp k = !₂[t * a, t * b, t * c].ofLp k -/ fin_cases k <;> simp
  simp only [dilated, nuclei, List.map, e]
  --> ⊢ [(4, !₂[t * 0, t * 0, t * -1.811]), (7, !₂[t * 0, t * 0, t * 1.036]), (1, !₂[t * 0, t * 0, t * -4.321]), (1, !₂[t * 0, t * -1.559, t * 2.158]), (1, !₂[t * 0, t * 1.559, t * 2.158])] = nucleiOf 5 nuZ (nuX t)
  simp [nucleiOf, List.range_succ, nuZ, nuX, sZ]
lemma vnn_eq (t : ℝ) : nuclearRepulsion (dilated t nuclei) = vnn t := by
  rw [dil_eq, nuclearRepulsion_nucleiOf]; /-> ⊢ ∑ a ∈ range 5, ∑ b ∈ range a, nuZ a * nuZ b / √(∑ k ∈ range 3, (nuX t a k - nuX t b k) ^ 2) = vnn t -/ rfl
lemma nuc_sum (z : ℕ) (y : Space) : ((dilated (geo z) nuclei).map fun n => n.1 / ‖y - n.2‖).sum = ∑ s ∈ range 4, ∑ γ ∈ range 4, sQ s / ‖y - nuc z s γ‖ := by
  rw [dil_eq]; simp [nucleiOf, List.range_succ, nuZ, nuX, sZ, sum_range_succ, nuc, sY, sQ, sgy]; ring
lemma gP_pos {ι : Type} [Fintype ι] {b : ℝ} (hb : 0 < b) (c σ : ι → ℝ) (p : ι → Space) (hs : ∀ i, 0 ≤ σ i) : 0 ≤ ∑ i, ∑ j, c i * c j * gP b (σ i + σ j) (‖p i - p j‖^2) := by
  have K := posKernel_cloud_overlap p (s := fun i => 1/(2*b) + σ i) fun i => by have := hs i; /-> i : ι;  this : 0 ≤ σ i  ⊢ 0 < 1 / (2 * b) + σ i -/ positivity
  --> K : PosKernel fun x y => Real.exp (-‖p x - p y‖ ^ 2 / (1 / (2 * b) + σ x + (1 / (2 * b) + σ y))) / √(1 / (2 * b) + σ x + (1 / (2 * b) + σ y)) ^ 3
  have h := K.nonneg _ (fun i => c ((Fintype.equivFin ι).symm i)) (Fintype.equivFin ι).symm
  --> h : 0 ≤ ∑ i, ∑ j, c ((Fintype.equivFin ι).symm i) * (Real.exp (-‖p ((Fintype.equivFin ι).symm i) - p ((Fintype.equivFin ι).symm j)‖ ^ 2 / (1 / (2 * b) + σ ((Fintype.equivFin ι).symm i) + (1 / (2 * b) + σ ((Fintype.equivFin ι).symm j)))) / √(1 / (2 * b) + σ ((Fintype.equivFin ι).symm i) + (1 / (2 * b) + σ ((Fintype.equivFin ι).symm j))) ^ 3) * c ((Fintype.equivFin ι).symm j)
  rw [← (Fintype.equivFin ι).symm.sum_comp]
  --> ⊢ 0 ≤ ∑ i, ∑ j, c ((Fintype.equivFin ι).symm i) * c j * gP b (σ ((Fintype.equivFin ι).symm i) + σ j) (‖p ((Fintype.equivFin ι).symm i) - p j‖ ^ 2)
  refine (div_nonneg h (pow_nonneg (Real.sqrt_nonneg b) 3)).trans (le_of_eq ?_)
  --> ⊢ (∑ i, ∑ j, c ((Fintype.equivFin ι).symm i) * (Real.exp (-‖p ((Fintype.equivFin ι).symm i) - p ((Fintype.equivFin ι).symm j)‖ ^ 2 / (1 / (2 * b) + σ ((Fintype.equivFin ι).symm i) + (1 / (2 * b) + σ ((Fintype.equivFin ι).symm j)))) / √(1 / (2 * b) + σ ((Fintype.equivFin ι).symm i) + (1 / (2 * b) + σ ((Fintype.equivFin ι).symm j))) ^ 3) * c ((Fintype.equivFin ι).symm j)) / √b ^ 3 = …
  rw [sum_div]; refine sum_congr rfl fun i _ => ?_
  --> i : Fin (Fintype.card ι);  x✝ : i ∈ univ  ⊢ (∑ j, …) / √b ^ 3 = …
  rw [← (Fintype.equivFin ι).symm.sum_comp, sum_div]; refine sum_congr rfl fun j _ => ?_
  --> j : Fin (Fintype.card ι);  x✝ : j ∈ univ
  --> ⊢ … / √b ^ 3 = c ((Fintype.equivFin ι).symm i) * c ((Fintype.equivFin ι).symm j) * gP b (σ ((Fintype.equivFin ι).symm i) + σ ((Fintype.equivFin ι).symm j)) (‖p ((Fintype.equivFin ι).symm i) - p ((Fintype.equivFin ι).symm j)‖ ^ 2)
  generalize (Fintype.equivFin ι).symm i = i; generalize (Fintype.equivFin ι).symm j = j
  --> x✝¹ : i✝ ∈ univ;  x✝ : j✝ ∈ univ;  i j : ι
  --> ⊢ c i * (Real.exp (-‖p i - p j‖ ^ 2 / (1 / (2 * b) + σ i + (1 / (2 * b) + σ j))) / √(1 / (2 * b) + σ i + (1 / (2 * b) + σ j)) ^ 3) * c j / √b ^ 3 = c i * c j * gP b (σ i + σ j) (‖p i - p j‖ ^ 2)
  have := hs i; have := hs j
  --> this✝ : 0 ≤ σ i;  this : 0 ≤ σ j
  have u0 : 0 < 1/(2*b) + σ i + (1/(2*b) + σ j) := by positivity
  have e : 1 + b * (σ i + σ j) = b * (1/(2*b) + σ i + (1/(2*b) + σ j)) := by field_simp; /-> ⊢ (1 + b * (σ i + σ j)) * 2 = 1 + b * σ i * 2 + (1 + b * σ j * 2) -/ ring
  simp only [gP, pw32, e]
  --> ⊢ … = c i * c j * (1 / (b * (1 / (2 * b) + σ i + (1 / (2 * b) + σ j))) * √(1 / (b * (1 / (2 * b) + σ i + (1 / (2 * b) + σ j)))) * Real.exp (-(b * (1 / (b * (1 / (2 * b) + σ i + (1 / (2 * b) + σ j))))) * ‖p i - p j‖ ^ 2))
  generalize 1/(2*b) + σ i + (1/(2*b) + σ j) = u at *
  --> u : ℝ;  u0 : 0 < u;  e : 1 + b * (σ i + σ j) = b * u
  --> ⊢ c i * (Real.exp (-‖p i - p j‖ ^ 2 / u) / √u ^ 3) * c j / √b ^ 3 = c i * c j * (1 / (b * u) * √(1 / (b * u)) * Real.exp (-(b * (1 / (b * u))) * ‖p i - p j‖ ^ 2))
  rw [pow_succ (√u), pow_succ (√b), Real.sq_sqrt u0.le, Real.sq_sqrt hb.le, one_div, Real.sqrt_inv, Real.sqrt_mul hb.le]
  --> ⊢ c i * (Real.exp (-‖p i - p j‖ ^ 2 / u) / (u * √u)) * c j / (b * √b) = c i * c j * ((b * u)⁻¹ * (√b * √u)⁻¹ * Real.exp (-(b * (b * u)⁻¹) * ‖p i - p j‖ ^ 2))
  field_simp
lemma onsager (z : ℕ) {b : ℝ} (hb : 0 < b) (x : Config 14) : ∑ i, ∑ s ∈ range 4, ∑ γ ∈ range 4, sQ s * gP b 1.25 (‖x i - nuc z s γ‖^2) - (7 + ons z b / 2) ≤ ∑ i, ∑ j ∈ Iio i, Real.exp (-b * ‖x i - x j‖^2) := by
  have h := gP_pos (ι := Fin 14 ⊕ Fin 4 × Fin 4) hb (Sum.elim (fun _ => 1) fun s => -sQ s.1) (Sum.elim (fun _ => 0) fun _ => 1.25) (Sum.elim x fun s => nuc z s.1 s.2) (by rintro (i | i) <;> norm_num)
  --> h : 0 ≤ ∑ i, ∑ j, Sum.elim (fun x => 1) (fun s => -sQ ↑s.1) i * Sum.elim (fun x => 1) (fun s => -sQ ↑s.1) j * gP b (Sum.elim (fun x => 0) (fun x => 1.25) i + Sum.elim (fun x => 0) (fun x => 1.25) j) (‖Sum.elim x (fun s => nuc z ↑s.1 ↑s.2) i - Sum.elim x (fun s => nuc z ↑s.1 ↑s.2) j‖ ^ 2)
  have g0 (d) : gP b 0 d = Real.exp (-b*d) := by simp [gP, pw32]
  simp only [Fintype.sum_sum_type, Sum.elim_inl, Sum.elim_inr, sum_add_distrib, add_zero, zero_add, one_mul, mul_one, neg_mul_neg, g0, show (1.25:ℝ)+1.25 = 2.5 by norm_num] at h
  --> h : 0 ≤ ∑ x_1, ∑ x_2, Real.exp (-b * ‖x x_1 - x x_2‖ ^ 2) + ∑ a₂, ∑ x_1, -sQ ↑a₂.1 * gP b 1.25 (‖nuc z ↑a₂.1 ↑a₂.2 - x x_1‖ ^ 2) + (∑ x_1, ∑ x_2, -sQ ↑x_2.1 * gP b 1.25 (‖x x_1 - nuc z ↑x_2.1 ↑x_2.2‖ ^ 2) + ∑ x, ∑ x_1, sQ ↑x.1 * sQ ↑x_1.1 * gP b 2.5 (‖nuc z ↑x.1 ↑x.2 - nuc z ↑x_1.1 ↑x_1.2‖ ^ 2))
  rw [sum_comm (s := (univ : Finset (Fin 4 × Fin 4))) (t := (univ : Finset (Fin 14)))] at h
  --> h : 0 ≤ … + ∑ y, ∑ x_1, -sQ ↑x_1.1 * gP b 1.25 (‖nuc z ↑x_1.1 ↑x_1.2 - x y‖ ^ 2) + …
  simp only [norm_sub_rev (nuc ..) (x _), neg_mul (sQ _), sum_neg_distrib, Fintype.sum_prod_type] at h
  --> h : 0 ≤ … + -∑ x_1, ∑ x_2, ∑ x_3, sQ ↑x_2 * gP b 1.25 (‖x x_1 - nuc z ↑x_2 ↑x_3‖ ^ 2) + (-∑ x_1, ∑ x_2, ∑ x_3, sQ ↑x_2 * gP b 1.25 (‖x x_1 - nuc z ↑x_2 ↑x_3‖ ^ 2) + ∑ x, ∑ x_1, ∑ x_2, ∑ x_3, sQ ↑x * sQ ↑x_2 * gP b 2.5 (‖nuc z ↑x ↑x_1 - nuc z ↑x_2 ↑x_3‖ ^ 2))
  have d (s g r h : ℕ) : dsq 0 (sgy g*(geo z*sY s)) (geo z*sZ s) 0 (sgy h*(geo z*sY r)) (geo z*sZ r) = ‖nuc z s g - nuc z r h‖^2 := by
    rw [EuclideanSpace.real_norm_sq_eq]; simp [Fin.sum_univ_three, nuc, dsq, sqr]; /-> ⊢ (sgy g * (geo z * sY s) - sgy h * (geo z * sY r)) * (sgy g * (geo z * sY s) - sgy h * (geo z * sY r)) + (geo z * sZ s - geo z * sZ r) * (geo z * sZ s - geo z * sZ r) = (sgy g * (geo z * sY s) - sgy h * (geo z * sY r)) ^ 2 + (geo z * sZ s - geo z * sZ r) ^ 2 -/ ring
  have t (f : Fin 14 → Fin 14 → ℝ) (hf : ∀ i j, f i j = f j i) (h1 : ∀ i, f i i = 1) : ∑ i, ∑ j, f i j = 2 * ∑ i, ∑ j ∈ Iio i, f i j + 14 := by
    have a (i j) : f i j = (if j < i then f i j else 0) + (if i < j then f j i else 0) + if i = j then 1 else 0 := by
      rcases lt_trichotomy i j with c | c | c
      --> c : i < j
      · simp [c, c.ne, c.not_gt, hf i j]
      --> c : i = j
      · simp [c, h1]
      --> c : j < i
      · simp [c, c.ne', c.not_gt]
    rw [sum_congr rfl fun i _ => sum_congr rfl fun j _ => a i j]
    --> ⊢ ∑ i, ∑ j, (((if j < i then f i j else 0) + if i < j then f j i else 0) + if i = j then 1 else 0) = 2 * ∑ i, ∑ j < i, f i j + 14
    simp only [sum_add_distrib]; rw [sum_comm (f := fun i j => if i < j then f j i else 0)]
    --> ⊢ (((∑ x, ∑ x_1, if x_1 < x then f x x_1 else 0) + ∑ y, ∑ x, if x < y then f y x else 0) + ∑ x, ∑ x_1, if x = x_1 then 1 else 0) = 2 * ∑ i, ∑ j < i, f i j + 14
    simp only [← filter_gt_eq_Iio, sum_filter]; simp; /-> ⊢ (… + ∑ x, ∑ x_1, if x_1 < x then f x x_1 else 0) = 2 * ∑ x, ∑ a, if a < x then f x a else 0 -/ ring
  rw [t (fun i j => Real.exp (-b * ‖x i - x j‖^2)) (fun i j => by rw [norm_sub_rev]) (by simp)] at h
  --> h : 0 ≤ 2 * ∑ i, ∑ j < i, Real.exp (-b * ‖x i - x j‖ ^ 2) + 14 + … + …
  simp only [ons, d, sum_range]; /-> ⊢ ∑ x_1, ∑ i, ∑ i_1, sQ ↑i * gP b 1.25 (‖x x_1 - nuc z ↑i ↑i_1‖ ^ 2) - (7 + (∑ i, ∑ i_1, ∑ i_2, ∑ i_3, sQ ↑i * sQ ↑i_2 * gP b 2.5 (‖nuc z ↑i ↑i_1 - nuc z ↑i_2 ↑i_3‖ ^ 2)) / 2) ≤ … -/ linarith
def v1 (z s : ℕ) (r : ℝ) : ℝ := sQ s / r + ∑ l ∈ range (nL z), phW z s l * Real.exp (-phA z l * r^2)
def vone (z : ℕ) (y : Space) : ℝ := -∑ s ∈ range 4, ∑ γ ∈ range 4, v1 z s ‖y - nuc z s γ‖
def wtwo (z : ℕ) (y : Config 2) : ℝ := 1 / ‖y 0 - y 1‖ - wlr z (‖y 0 - y 1‖^2) + cc0 z
lemma pot_ge (z : ℕ) (x : Config 14) : kon1 z + ∑ i, vone z (x i) + ∑ i, ∑ j ∈ Iio i, wtwo z ![x i, x j] ≤ (molecule 14 7 (dilated (geo z) nuclei)).potential x := by
  have h := sle (n := nL z) fun l _ => mul_le_mul_of_nonneg_left (onsager z (lB_pos z l) x) (show 0 ≤ lV z l from abs_nonneg _)
  --> h : ∑ i ∈ range (nL z), lV z i * (∑ i_1, ∑ s ∈ range 4, ∑ γ ∈ range 4, sQ s * gP (lB z i) 1.25 (‖x i_1 - nuc z s γ‖ ^ 2) - (7 + ons z (lB z i) / 2)) ≤ ∑ i ∈ range (nL z), lV z i * ∑ i_1, ∑ j < i_1, Real.exp (-lB z i * ‖x i_1 - x j‖ ^ 2)
  simp only [mul_sub, sum_sub_distrib] at h
  --> h : ∑ x_1 ∈ range (nL z), lV z x_1 * ∑ i, ∑ s ∈ range 4, ∑ γ ∈ range 4, sQ s * gP (lB z x_1) 1.25 (‖x i - nuc z s γ‖ ^ 2) - ∑ x ∈ range (nL z), lV z x * (7 + ons z (lB z x) / 2) ≤ …
  have a : ∑ l ∈ range (nL z), lV z l * ∑ i, ∑ j ∈ Iio i, Real.exp (-lB z l * ‖x i - x j‖^2) = ∑ i, ∑ j ∈ Iio i, wlr z (‖x i - x j‖^2) := by
    simp only [mul_sum, wlr]; rw [sum_comm]; /-> ⊢ ∑ y, ∑ x_1 ∈ range (nL z), ∑ i < y, lV z x_1 * Real.exp (-lB z x_1 * ‖x y - x i‖ ^ 2) = ∑ i, ∑ j < i, ∑ l ∈ range (nL z), lV z l * … -/ exact sum_congr rfl fun _ _ => sum_comm
  have b : ∑ l ∈ range (nL z), lV z l * ∑ i, ∑ s ∈ range 4, ∑ γ ∈ range 4, sQ s * gP (lB z l) 1.25 (‖x i - nuc z s γ‖^2) = -∑ i, ∑ s ∈ range 4, ∑ γ ∈ range 4, ∑ l ∈ range (nL z), phW z s l * Real.exp (-phA z l * ‖x i - nuc z s γ‖^2) := by
    simp only [mul_sum, ← sum_neg_distrib]; rw [sum_comm]; refine sum_congr rfl fun _ _ => ?_
    --> x✝¹ : Fin 14;  x✝ : x✝¹ ∈ univ
    --> ⊢ ∑ x_1 ∈ range (nL z), ∑ x_2 ∈ range 4, ∑ i ∈ range 4, lV z x_1 * (sQ x_2 * gP (lB z x_1) 1.25 (‖x x✝¹ - nuc z x_2 i‖ ^ 2)) = ∑ x_1 ∈ range 4, ∑ x_2 ∈ range 4, ∑ x_3 ∈ range (nL z), -(phW z x_1 x_3 * Real.exp (-phA z x_3 * ‖x x✝¹ - nuc z x_1 x_2‖ ^ 2))
    rw [sum_comm]; refine scg fun _ _ => ?_
    --> x✝² : x✝³ ∈ univ;  x✝ : x✝¹ < 4
    --> ⊢ ∑ x_1 ∈ range (nL z), ∑ i ∈ range 4, lV z x_1 * (sQ x✝¹ * gP (lB z x_1) 1.25 (‖x x✝³ - nuc z x✝¹ i‖ ^ 2)) = ∑ x_1 ∈ range 4, ∑ x_2 ∈ range (nL z), -(phW z x✝¹ x_2 * Real.exp (-phA z x_2 * ‖x x✝³ - nuc z x✝¹ x_1‖ ^ 2))
    rw [sum_comm]; refine scg fun _ _ => scg fun _ _ => ?_
    --> x✝⁶ : x✝⁷ ∈ univ;  x✝⁴ : x✝⁵ < 4;  x✝² : x✝³ < 4;  x✝ : x✝¹ < nL z
    --> ⊢ lV z x✝¹ * (sQ x✝⁵ * gP (lB z x✝¹) 1.25 (‖x x✝⁷ - nuc z x✝⁵ x✝³‖ ^ 2)) = -(phW z x✝⁵ x✝¹ * Real.exp (-phA z x✝¹ * ‖x x✝⁷ - nuc z x✝⁵ x✝³‖ ^ 2))
    simp only [gP, phW, phA]; /-> ⊢ lV z x✝¹ * (sQ x✝⁵ * (pw32 (1 / (1 + lB z x✝¹ * 1.25)) * Real.exp (-(lB z x✝¹ * (1 / (1 + lB z x✝¹ * 1.25))) * ‖x x✝⁷ - nuc z x✝⁵ x✝³‖ ^ 2))) = -(-(sQ x✝⁵ * lV z x✝¹ * pw32 (1 / (1 + lB z x✝¹ * 1.25))) * Real.exp (-(lB z x✝¹ * (1 / (1 + lB z x✝¹ * 1.25))) * ‖x x✝⁷ - nuc z x✝⁵ x✝³‖ ^ 2)) -/ ring
  have c : ∑ i : Fin 14, ∑ j ∈ Iio i, cc0 z = 91 * cc0 z := by
    simp only [sum_const, Fin.card_Iio]; simp [Fin.sum_univ_succ]; ring
  simp only [molecule, coulomb, vnn_eq, nuc_sum, kon1, vone, v1, wtwo, Matrix.cons_val_zero, Matrix.cons_val_one, sum_add_distrib, sum_sub_distrib, sum_neg_distrib]
  linarith
lemma slow_gs {E : Type} [NormedAddCommGroup E] [NormedSpace ℝ E] [FiniteDimensional ℝ E] [MeasureSpace E] [BorelSpace E] {f : E → Space} (hf : Continuous f) (n : ℕ) (w a : ℕ → ℝ) (ha : ∀ k, 0 < a k) : Slow fun x => ∑ k ∈ range n, w k * Real.exp (-a k * ‖f x‖^2) := by
  refine ⟨by fun_prop, ∑ k ∈ range n, |w k|, 0, fun x => ?_⟩
  --> x : E  ⊢ |∑ k ∈ range n, w k * Real.exp (-a k * ‖f x‖ ^ 2)| ≤ (∑ k ∈ range n, |w k|) * (1 + ‖x‖) ^ 0
  rw [pow_zero, mul_one]
  --> ⊢ |∑ k ∈ range n, w k * Real.exp (-a k * ‖f x‖ ^ 2)| ≤ ∑ k ∈ range n, |w k|
  refine (abs_sum_le_sum_abs _ _).trans (sle fun k _ => ?_)
  --> k : ℕ;  x✝ : k < n  ⊢ |w k * Real.exp (-a k * ‖f x‖ ^ 2)| ≤ |w k|
  rw [abs_mul, Real.abs_exp]
  --> ⊢ |w k| * Real.exp (-a k * ‖f x‖ ^ 2) ≤ |w k|
  exact mul_le_of_le_one_right (abs_nonneg _) (Real.exp_le_one_iff.2 (by nlinarith [ha k, sq_nonneg ‖f x‖]))
lemma w_one (z : ℕ) : Weight (vone z) := by
  have (s : ℕ) (R : Space) : Weight fun y : Space => v1 z s ‖y - R‖ := Weight.add (by fun_prop) (slow_gs (by fun_prop) _ _ _ (phA_pos z)).weight
  exact (Weight.sum _ fun s _ => Weight.sum _ fun γ _ => this s _).neg
lemma w_oneN (z : ℕ) (i : Fin 14) : Weight fun x : Config 14 => vone z (x i) := by
  have (s : ℕ) (R : Space) : Weight fun x : Config 14 => v1 z s ‖x i - R‖ := Weight.add (by fun_prop) (slow_gs (by fun_prop) _ _ _ (phA_pos z)).weight
  exact (Weight.sum _ fun s _ => Weight.sum _ fun γ _ => this s _).neg
lemma w_twoN (z : ℕ) {N : ℕ} {i j : Fin N} (h : i ≠ j) : Weight fun x : Config N => wtwo z ![x i, x j] := by
  have a : Weight fun x : Config N => 1 / ‖x i - x j‖ := by fun_prop (disch := assumption)
  exact (a.sub (slow_gs (f := fun x : Config N => x i - x j) (by fun_prop) (nL z) (lV z) _ (lB_pos z)).weight).add (show Weight fun _ => cc0 z by fun_prop)
lemma w_two (z : ℕ) : Weight (wtwo z) := w_twoN z (N := 2) (i := 0) (j := 1) Fin.zero_ne_one
lemma one_form (H : OKL z) (u : Space → ℝ) (hu : Test u) : kon2 z * ∫ x, u x ^ 2 ≤ form₁ (vone z) u u + ∑ a ∈ range (nML z), ∑ b ∈ range (nML z), -aaa z a b * ((∫ x, (phiL z a).f x * u x) * ∫ x, (phiL z b).f x * u x) := by
  have h := one_ok H (Nice.of u (good_test hu))
  --> h : (bf (nML z) (nML z) (aaa z) (fun a => (BS (phiL z a)) (Nice.of u ⋯)) fun a => (BS (phiL z a)) (Nice.of u ⋯)) ≤ kap z * (BT (Nice.of u ⋯)) (Nice.of u ⋯) - (BS (Nice.of u ⋯)) ((Wop z) (Nice.of u ⋯))
  have w := w_one z
  --> w : Weight (vone z)
  have I (R : Space) : Integrable fun x => 1/‖x-R‖^2 * u x ^ 2 := by fun_prop
  have J (s) : Integrable fun x => ∑ γ ∈ range 4, ret z s / 8 * (1/‖x-nuc z s γ‖^2 * u x ^ 2) := integrable_finsetSum _ fun _ _ => (I _).const_mul _
  have K := integrable_finsetSum (range 4) fun s _ => J s
  --> K : Integrable (fun a => ∑ i ∈ range 4, ∑ γ ∈ range 4, ret z i / 8 * (1 / ‖a - nuc z i γ‖ ^ 2 * u a ^ 2)) volume
  have a : ∫ x, ∑ s ∈ range 4, ∑ γ ∈ range 4, ret z s / 8 * (1/‖x-nuc z s γ‖^2 * u x ^ 2) ≤ (∑ s ∈ range 4, ret z s) * (2 * ∫ x, gradSq u x) := by
    rw [integral_finsetSum _ fun s _ => J s, sum_mul]; refine sle fun s _ => ?_
    --> s : ℕ;  x✝ : s < 4
    --> ⊢ ∫ (a : Space), ∑ γ ∈ range 4, ret z s / 8 * (1 / ‖a - nuc z s γ‖ ^ 2 * u a ^ 2) ≤ ret z s * (2 * ∫ (x : Space), gradSq u x)
    rw [integral_finsetSum _ fun _ _ => (I _).const_mul _]; simp only [integral_const_mul]
    --> ⊢ ∑ x ∈ range 4, ret z s / 8 * ∫ (a : Space), 1 / ‖a - nuc z s x‖ ^ 2 * u a ^ 2 ≤ …
    refine (sle fun γ _ => mul_le_mul_of_nonneg_left (hardy hu _) (by unfold ret; positivity)).trans (le_of_eq ?_)
    --> ⊢ ∑ i ∈ range 4, ret z s / 8 * (4 * ∫ (x : Space), gradSq u x) = ret z s * (2 * ∫ (x : Space), gradSq u x)
    simp; /-> ⊢ 4 * (ret z s / 8 * (4 * ∫ (x : Space), gradSq u x)) = ret z s * (2 * ∫ (x : Space), gradSq u x) -/ ring
  have b : ∫ x, (kon2 z * u x ^ 2 - vone z x * (u x * u x) - u x * ((W0 z).f x * u x + eps z * u x)) ≤ ∫ x, ∑ s ∈ range 4, ∑ γ ∈ range 4, ret z s / 8 * (1/‖x-nuc z s γ‖^2 * u x ^ 2) := by
    refine integral_mono_ae (by fun_prop) K ?_
    --> ⊢ (fun x => …) ≤ᵐ[volume] fun x => …
    filter_upwards [ae_all_iff.2 fun s => ae_all_iff.2 fun γ => Measure.ae_ne volume (nuc z s γ)] with x hx
    --> x : Space;  hx : ∀ (i i_1 : ℕ), x ≠ nuc z i i_1
    --> ⊢ kon2 z * u x ^ 2 - vone z x * (u x * u x) - u x * ((W0 z).f x * u x + eps z * u x) ≤ ∑ s ∈ range 4, ∑ γ ∈ range 4, ret z s / 8 * (1 / ‖x - nuc z s γ‖ ^ 2 * u x ^ 2)
    have r := sle (n := 4) fun s hs => sle (n := 4) fun γ _ => r_ok H hs (norm_pos_iff.2 (sub_ne_zero.2 (hx s γ)))
    --> r : ∑ i ∈ range 4, ∑ i_1 ∈ range 4, (sQ i / ‖x - nuc z i i_1‖ + ∑ l ∈ range (nL z), phW z i l * Real.exp (-phA z l * ‖x - nuc z i i_1‖ ^ 2) + ∑ k ∈ range (nW z), rfW z i k * Real.exp (-oA z k * ‖x - nuc z i i_1‖ ^ 2)) ≤ ∑ i ∈ range 4, ∑ i_1 ∈ range 4, (rcs z i + ret z i / 8 * (1 / ‖x - nuc z i i_1‖ ^ 2))
    have e : ∑ s ∈ range 4, ∑ γ ∈ range 4, ∑ k ∈ range (nW z), rfW z s k * Real.exp (-oA z k * ‖x - nuc z s γ‖^2) = -(W0 z).f x := by
      refine (S2_sum (n := 4) _ _).symm.trans ?_
      --> ⊢ (∑ k ∈ range (nW z), S2 4 fun s γ => rfW z s k * Real.exp (-oA z k * ‖x - nuc z s γ‖ ^ 2)) = -(W0 z).f x
      simp only [W0, gsm, lc, Nice.sum_f, Nice.smul_f, mul_sum, ← sum_neg_distrib]; refine scg fun k hk => ?_
      --> k : ℕ;  hk : k < nW z  ⊢ (S2 4 …) = ∑ x_1 ∈ range 4, -(oV z k * (el ((orbw z k 1).img x_1)).f x)
      rw [S2, sum_eq_single_of_mem (site z k) (mem_range.2 (Nat.mod_lt _ four_pos)) fun s _ ne => by simp [rfW, ne.symm]]
      --> ⊢ ∑ q ∈ range 4, rfW z (site z k) k * Real.exp (-oA z k * ‖x - nuc z (site z k) q‖ ^ 2) = …
      refine scg fun γ _ => ?_
      --> γ : ℕ;  x✝ : γ < 4
      --> ⊢ rfW z (site z k) k * Real.exp (-oA z k * ‖x - nuc z (site z k) γ‖ ^ 2) = -(oV z k * (el ((orbw z k 1).img γ)).f x)
      rw [el_f]; /-> ⊢ … = -(oV z k * (((orbw z k 1).img γ).w * Real.exp (-((orbw z k 1).img γ).a * ‖x - ((orbw z k 1).img γ).c‖ ^ 2))) -/ simp [rfW, Gs.c, Gs.img, orbw, oX, oY, oZ, hk, nuc]
    simp only [← mul_assoc _ _ (u x ^ 2), ← sum_mul]
    --> ⊢ … ≤ (∑ i ∈ range 4, ∑ i_1 ∈ range 4, ret z i / 8 * (1 / ‖x - nuc z i i_1‖ ^ 2)) * u x ^ 2
    refine le_trans (le_of_eq (by ring)) (mul_le_mul_of_nonneg_right (show kon2 z - vone z x - (W0 z).f x - eps z ≤ _ from ?_) (sq_nonneg (u x)))
    --> ⊢ kon2 z - vone z x - (W0 z).f x - eps z ≤ ∑ i ∈ range 4, …
    simp only [sum_add_distrib, e, sum_const, card_range, nsmul_eq_mul, ← mul_sum, kon2, vone, v1] at r ⊢
    --> r : ∑ x_1 ∈ range 4, ∑ x_2 ∈ range 4, sQ x_1 / ‖x - nuc z x_1 x_2‖ + ∑ x_1 ∈ range 4, ∑ x_2 ∈ range 4, ∑ l ∈ range (nL z), phW z x_1 l * Real.exp (-phA z l * ‖x - nuc z x_1 x_2‖ ^ 2) + -(W0 z).f x ≤ ↑4 * ∑ i ∈ range 4, rcs z i + ∑ x_1 ∈ range 4, ret z x_1 / 8 * ∑ i ∈ range 4, 1 / ‖x - nuc z x_1 i‖ ^ 2
    --> ⊢ eps z - 4 * ∑ s ∈ range 4, rcs z s - -(∑ x_1 ∈ range 4, ∑ x_2 ∈ range 4, sQ x_1 / ‖x - nuc z x_1 x_2‖ + ∑ x_1 ∈ range 4, ∑ x_2 ∈ range 4, ∑ l ∈ range (nL z), phW z x_1 l * Real.exp (-phA z l * ‖x - nuc z x_1 x_2‖ ^ 2)) - (W0 z).f x - eps z ≤ ∑ x_1 ∈ range 4, ret z x_1 / 8 * ∑ i ∈ range 4, 1 / ‖x - nuc z x_1 i‖ ^ 2
    push_cast at r; /-> r : … ≤ 4 * ∑ i ∈ range 4, rcs z i + … -/ linarith
  rw [integral_sub (by fun_prop) (by fun_prop), integral_sub (by fun_prop) (by fun_prop), integral_const_mul] at b
  --> b : ((kon2 z * ∫ (a : Space), u a ^ 2) - ∫ (a : Space), vone z a * (u a * u a)) - ∫ (a : Space), u a * ((W0 z).f a * u a + eps z * u a) ≤ …
  have f : form₁ (vone z) u u = (∫ x, gradSq u x)/2 + ∫ x, vone z x * (u x * u x) := by
    rw [← integral_div, ← integral_add (by unfold gradSq; fun_prop) (by fun_prop)]; /-> ⊢ form₁ (vone z) u u = ∫ (a : Space), gradSq u a / 2 + vone z a * (u a * u a) -/ simp only [form₁, gradSq, sum_div, sq]
  simp only [BT_self, BS_eq, Wop_eq, Nice.add_f, Nice.mul_f, Nice.smul_f, Nice.of_f, kap] at h
  --> h : (bf (nML z) (nML z) (aaa z) (fun a => ∫ (x : Space), (phiL z a).f x * u x) fun a => ∫ (x : Space), (phiL z a).f x * u x) ≤ (1 - 4 * ∑ s ∈ range 4, ret z s) * ((∫ (x : Space), gradSq u x) / 2) - ∫ (x : Space), u x * ((W0 z).f x * u x + eps z * u x)
  have g (y : ℕ → ℝ) : ∑ a ∈ range (nML z), ∑ b ∈ range (nML z), -aaa z a b * (y a * y b) = -bf (nML z) (nML z) (aaa z) y y := by
    simp only [bf, ← sum_neg_distrib]; /-> ⊢ … = ∑ x ∈ range (nML z), ∑ x_1 ∈ range (nML z), -(y x * aaa z x x_1 * y x_1) -/ exact scg fun _ _ => scg fun _ _ => by ring
  rw [f, g]; /-> ⊢ kon2 z * ∫ (x : Space), u x ^ 2 ≤ ((∫ (x : Space), gradSq u x) / 2 + ∫ (x : Space), vone z x * (u x * u x)) + -bf (nML z) (nML z) (aaa z) (fun a => ∫ (x : Space), (phiL z a).f x * u x) fun a => ∫ (x : Space), (phiL z a).f x * u x -/ linarith
lemma KB_int (z : ℕ) (u v : Nice) : KBL z u v = ∫ y : Config 2, pfun z (‖y 0 - y 1‖^2) * (u.f (y 0) * v.f (y 1)) := by
  have I (l) := (int2 (wgauss (pB_pos z l).le) u v).const_mul (pW z l)
  --> I : ∀ (l : ℕ), Integrable (fun x => pW z l * (Real.exp (-pB z l * ‖x 0 - x 1‖ ^ 2) * (u.f (x 0) * v.f (x 1)))) volume
  have := rapid2 u v
  --> this : Rapid fun y => u.f (y 0) * v.f (y 1)
  simp only [pfun, add_mul, sum_mul, mul_assoc (pW z _)]
  --> ⊢ ((KBL z) u) v = ∫ (y : Config 2), pp0 z * (u.f (y 0) * v.f (y 1)) + ∑ x ∈ range (nK z), pW z x * (Real.exp (-pB z x * ‖y 0 - y 1‖ ^ 2) * (u.f (y 0) * v.f (y 1)))
  rw [integral_add (this.integrable.const_mul _) (integrable_finsetSum _ fun l _ => I l), integral_finsetSum _ fun l _ => I l]
  --> ⊢ ((KBL z) u) v = (∫ (a : Config 2), pp0 z * (u.f (a 0) * v.f (a 1))) + ∑ i ∈ range (nK z), ∫ (a : Config 2), pW z i * (Real.exp (-pB z i * ‖a 0 - a 1‖ ^ 2) * (u.f (a 0) * v.f (a 1)))
  simp [KBL, BGs, BK_eq, integral_const_mul]
lemma bazley {ι : Type} (t : Finset ι) {w p u : Config 2 → ℝ} {f : ι → Config 2 → ℝ} (hw : Weight w) (hp : Weight p) (hu : Test u) (hf : ∀ i, Rapid (f i)) (h : ∀ᵐ y, 0 < p y ∧ 1 ≤ p y * w y) (β : ι → ℝ) :
    2 * ∑ i ∈ t, β i * (∫ y, f i y * u y) - ∑ i ∈ t, ∑ j ∈ t, (∫ y, p y * (f i y * f j y)) * (β i * β j) ≤ ∫ y, w y * u y ^ 2 := by
  have A (i) : Integrable fun y => β i * (f i y * u y) := by have := hf i; /-> this : Rapid (f i) -/ fun_prop
  have B (i j) : Integrable fun y => p y * (f i y * f j y) * (β i * β j) := by have := hf i; have := hf j; /-> this✝ : Rapid (f i);  this : Rapid (f j) -/ exact Integrable.mul_const (by fun_prop) _
  have A' := (integrable_finsetSum t fun i _ => A i).const_mul 2
  --> A' : Integrable (fun x => 2 * ∑ i ∈ t, β i * (f i x * u x)) volume
  have B' (i) := integrable_finsetSum t fun j _ => B i j
  --> B' : ∀ (i : ι), Integrable (fun a => ∑ i_1 ∈ t, p a * (f i a * f i_1 a) * (β i * β i_1)) volume
  have B'' := integrable_finsetSum t fun i _ => B' i
  --> B'' : Integrable (fun a => ∑ i ∈ t, ∑ i_1 ∈ t, p a * (f i a * f i_1 a) * (β i * β i_1)) volume
  refine le_trans (le_of_eq ?_) (integral_mono_ae (A'.sub B'') (by fun_prop) ?_)
  --> ⊢ … = ∫ (x : Config 2), ((fun x => 2 * ∑ i ∈ t, β i * (f i x * u x)) - fun a => ∑ i ∈ t, ∑ i_1 ∈ t, p a * (f i a * f i_1 a) * (β i * β i_1)) x
  · rw [integral_sub' A' B'', integral_const_mul, integral_finsetSum _ fun i _ => A i, integral_finsetSum _ fun i _ => B' i]
    --> ⊢ … = (2 * ∑ i ∈ t, ∫ (a : Config 2), β i * (f i a * u a)) - ∑ i ∈ t, ∫ (a : Config 2), …
    simp only [integral_finsetSum t fun j _ => B _ j, integral_const_mul, integral_mul_const]
  --> ⊢ ((fun x => 2 * ∑ i ∈ t, β i * (f i x * u x)) - fun a => ∑ i ∈ t, ∑ i_1 ∈ t, p a * (f i a * f i_1 a) * (β i * β i_1)) ≤ᵐ[volume] fun y => w y * u y ^ 2
  filter_upwards [h] with y ⟨a, b⟩
  --> y : Config 2;  a : 0 < p y;  b : 1 ≤ p y * w y  ⊢ … y ≤ w y * u y ^ 2
  have e : ∑ i ∈ t, ∑ j ∈ t, p y * (f i y * f j y) * (β i * β j) = p y * (∑ i ∈ t, β i * f i y)^2 := by
    rw [sq, sum_mul_sum]; simp only [mul_sum]; /-> ⊢ ∑ i ∈ t, ∑ j ∈ t, p y * (f i y * f j y) * (β i * β j) = ∑ x ∈ t, ∑ i ∈ t, p y * (β x * f x y * (β i * f i y)) -/ exact sum_congr rfl fun _ _ => sum_congr rfl fun _ _ => by ring
  rw [Pi.sub_apply, e]; simp only [← mul_assoc, ← sum_mul]
  --> ⊢ (2 * ∑ i ∈ t, β i * f i y) * u y - p y * (∑ i ∈ t, β i * f i y) ^ 2 ≤ w y * u y ^ 2
  refine le_of_mul_le_mul_left ?_ a
  --> ⊢ p y * ((2 * ∑ i ∈ t, β i * f i y) * u y - p y * (∑ i ∈ t, β i * f i y) ^ 2) ≤ p y * (w y * u y ^ 2)
  linarith [sq_nonneg (p y * ∑ i ∈ t, β i * f i y - u y), mul_le_mul_of_nonneg_left b (sq_nonneg (u y))]
lemma ae_two : ∀ᵐ y : Config 2, y 0 ≠ y 1 := by
  have := Measure.addHaar_submodule (volume : Measure (Config 2)) (LinearMap.eqLocus (LinearMap.proj 0 : Config 2 →ₗ[ℝ] Space) (LinearMap.proj 1)) (by
    intro h
    obtain ⟨a, b, c⟩ := exists_pair_ne Space
    exact c (Submodule.eq_top_iff'.1 h ![a, b]))
  rw [ae_iff]; simp only [not_not]; exact this
lemma two_form (H : OKL z) (u : Config 2 → ℝ) (hu : Test u) : S4 (nML z) (fun a b c d => sZ2 z a b c d * ((∫ y : Config 2, (phiL z a).f (y 0) * (phiL z b).f (y 1) * u y) * ∫ y : Config 2, (phiL z c).f (y 0) * (phiL z d).f (y 1) * u y)) ≤ ∫ y, wtwo z y * u y ^ 2 := by
  obtain ⟨β, h⟩ := pair_ok H fun a b => ∫ y : Config 2, (phiL z a).f (y 0) * (phiL z b).f (y 1) * u y
  --> β : ℕ → ℕ → ℝ
  --> h : (S4 (nML z) fun a b c d => sZ2 z a b c d * ((∫ (y : Config 2), (phiL z a).f (y 0) * (phiL z b).f (y 1) * u y) * ∫ (y : Config 2), (phiL z c).f (y 0) * (phiL z d).f (y 1) * u y)) ≤ (2 * S2 (nML z) fun a b => β a b * ∫ (y : Config 2), (phiL z a).f (y 0) * (phiL z b).f (y 1) * u y) - S4 (nML z) fun a b c d => VV z a b c d * (β a b * β c d)
  have hp : Weight fun y : Config 2 => pfun z (‖y 0 - y 1‖^2) := Weight.add (by fun_prop) (slow_gs (by fun_prop) _ _ _ (pB_pos z)).weight
  refine h.trans (le_trans (le_of_eq ?_) (bazley (range (nML z) ×ˢ range (nML z)) (w_two z) hp hu (fun i => rapid2 (phiL z i.1) (phiL z i.2))
    (ae_two.mono fun y hy => p_ok H (norm_pos_iff.2 (sub_ne_zero.2 hy))) fun i => β i.1 i.2))
  simp only [sum_product]; congr 1
  --> ⊢ (S4 (nML z) fun a b c d => VV z a b c d * (β a b * β c d)) = ∑ x ∈ range (nML z), ∑ x_1 ∈ range (nML z), ∑ x_2 ∈ range (nML z), ∑ x_3 ∈ range (nML z), (∫ (y : Config 2), pfun z (‖y 0 - y 1‖ ^ 2) * ((phiL z x).f (y 0) * (phiL z x_1).f (y 1) * ((phiL z x_2).f (y 0) * (phiL z x_3).f (y 1)))) * (β x x_1 * β x_2 x_3)
  refine S4_cg fun a b c d => ?_
  --> a b c d : ℕ
  --> ⊢ VV z a b c d * (β a b * β c d) = (∫ (y : Config 2), pfun z (‖y 0 - y 1‖ ^ 2) * ((phiL z a).f (y 0) * (phiL z b).f (y 1) * ((phiL z c).f (y 0) * (phiL z d).f (y 1)))) * (β a b * β c d)
  rw [VV, KB_int]; congr 2; ext y; simp only [Nice.mul_f]; /-> y : Config 2  ⊢ pfun z (‖y 0 - y 1‖ ^ 2) * ((phiL z a).f (y 0) * (phiL z c).f (y 0) * ((phiL z b).f (y 1) * (phiL z d).f (y 1))) = … -/ ring
lemma low_ok (H : OKL z) : lowE z ≤ curve (geo z) := by
  have R := regular_molecule 14 7 (dilated (geo z) nuclei)
  --> R : Regular (molecule 14 7 (dilated (geo z) nuclei))
  refine R.le_groundEnergy_iff_states.2 ?_
  --> ⊢ ∀ (ψ : (Fin 14 → Space) → ℝ), (molecule 14 7 (dilated (geo z) nuclei)).IsState ψ → lowE z ≤ (molecule 14 7 (dilated (geo z) nuclei)).energy ψ
  rintro ψ ⟨s1, s2, hP, hN⟩
  --> ψ : (Fin 14 → Space) → ℝ;  s1 : ContDiff ℝ (↑⊤) ψ;  s2 : HasCompactSupport ψ
  --> hP : (molecule 14 7 (dilated (geo z) nuclei)).Allowed ψ;  hN : ∫ (x : Fin 14 → Space), ψ x ^ 2 = 1
  have hψ : Test ψ := ⟨s1, s2⟩
  have hP : Pauli 7 ψ := hP
  obtain ⟨m, m1, m2⟩ := exists_spinOrbitals (n := 2 * nML z) (f := fun p => (phiL z (p/2)).f) (fun p => p % 2) (by norm_num) hP (by fun_prop) hN (fun p _ => Nice.rapid _)
    (by simpa only [sdl, ovl_okL, BS_eq] using (H.1.2.2.2.2.2.2.2.2.2.2.2.2.2.2.1 z H.2))
  --> m : SpinOrbitals (fun p => p % 2) (spinCount 14 7)
  --> m1 : ∀ p < 2 * nML z, ∀ q < 2 * nML z, p % 2 = q % 2 → m.γ p q = spinRdm₁ 7 ψ (p % 2) (phiL z (p / 2)).f (phiL z (q / 2)).f
  --> m2 : ∀ p < 2 * nML z, ∀ q < 2 * nML z, ∀ r < 2 * nML z, ∀ s < 2 * nML z, p % 2 = r % 2 → q % 2 = s % 2 → m.Γ p q r s = spinRdm₂ 7 ψ (p % 2) (q % 2) (phiL z (p / 2)).f (phiL z (q / 2)).f (phiL z (r / 2)).f (phiL z (s / 2)).f
  have S := sos_ok m H
  --> S : -sCon z ≤ (S2 (nML z) fun a b => aaa z a b * g1 m a b) + (S4 (nML z) fun a b c d => sZ2 z a b c d * g2 m a b c d) / 2
  have ix (p σ : ℕ) (h : σ < 2) : (2*p+σ)/2 = p ∧ (2*p+σ)%2 = σ := by omega
  have o := sum_le_sum (s := univ) fun i _ => lift₁ (M := fun a b => -aaa z a b) (f := fun a => (phiL z a).f) hψ i (w_one z) (by intro a _; exact .of_integrable (by have := (phiL z a).rapid; fun_prop)) (one_form H)
  --> o : ∑ i, kon2 z * ∫ (x : Config 14), ψ x ^ 2 ≤ ∑ i, (((∫ (x : Config 14), gradSqOf i ψ x) / 2 + ∫ (x : Config 14), vone z (x i) * ψ x ^ 2) + ∑ a ∈ range (nML z), ∑ b ∈ range (nML z), -aaa z a b * rdm₁ ψ i (phiL z a).f (phiL z b).f)
  have e1 : ∑ i, ∑ a ∈ range (nML z), ∑ b ∈ range (nML z), -aaa z a b * rdm₁ ψ i (phiL z a).f (phiL z b).f = -S2 (nML z) fun a b => aaa z a b * g1 m a b := by
    simp only [S2, ← sum_neg_distrib]; rw [sum_comm]; refine scg fun a ha => ?_
    --> a : ℕ;  ha : a < nML z
    --> ⊢ ∑ x, ∑ b ∈ range (nML z), -aaa z a b * rdm₁ ψ x (phiL z a).f (phiL z b).f = ∑ x ∈ range (nML z), -(aaa z a x * g1 m a x)
    rw [sum_comm]; refine scg fun b hb => ?_
    --> b : ℕ;  hb : b < nML z
    --> ⊢ ∑ x, -aaa z a b * rdm₁ ψ x (phiL z a).f (phiL z b).f = -(aaa z a b * g1 m a b)
    rw [← mul_sum, sum_by_spin 7, ← neg_mul]; congr 1; refine scg fun σ h => ?_
    --> σ : ℕ;  h : σ < 2
    --> ⊢ ∑ i with spin 7 i = σ, rdm₁ ψ i (phiL z a).f (phiL z b).f = m.γ (2 * a + σ) (2 * b + σ)
    rw [m1 _ (by omega) _ (by omega) (by omega)]; simp only [ix _ σ h]; /-> ⊢ ∑ i with spin 7 i = σ, rdm₁ ψ i (phiL z a).f (phiL z b).f = spinRdm₁ 7 ψ σ (phiL z a).f (phiL z b).f -/ rfl
  have t : S4 (nML z) (fun a b c d => sZ2 z a b c d * g2 m a b c d) ≤ ∑ i, ∑ j ∈ Iio i, ((∫ x, wtwo z ![x i, x j] * ψ x ^ 2) + ∫ x, wtwo z ![x j, x i] * ψ x ^ 2) := by
    rw [sum_pairs_by_spin 7 fun i j => ∫ x, wtwo z ![x i, x j] * ψ x ^ 2]
    --> ⊢ … ≤ ∑ s ∈ range 2, ∑ t ∈ range 2, ∑ i with spin 7 i = s, ∑ j with spin 7 j = t ∧ j ≠ i, ∫ (x : Fin 14 → Space), wtwo z ![x i, x j] * ψ x ^ 2
    simp only [g2, mul_sum]; rw [← S4_sum]; refine sle fun σ hs => ?_
    --> σ : ℕ;  hs : σ < 2
    --> ⊢ (S4 (nML z) fun a b c d => ∑ i ∈ range 2, sZ2 z a b c d * m.Γ (2 * a + σ) (2 * b + i) (2 * c + σ) (2 * d + i)) ≤ ∑ t ∈ range 2, ∑ i with spin 7 i = σ, …
    rw [← S4_sum]; refine sle fun τ ht => ?_
    --> τ : ℕ;  ht : τ < 2
    --> ⊢ (S4 (nML z) fun a b c d => sZ2 z a b c d * m.Γ (2 * a + σ) (2 * b + τ) (2 * c + σ) (2 * d + τ)) ≤ ∑ i with spin 7 i = σ, ∑ j with spin 7 j = τ ∧ j ≠ i, …
    refine le_trans (le_of_eq ?_) (lift_pairs (I := range (nML z) ×ˢ range (nML z)) (f := fun i => (phiL z i.1).f) (g := fun i => (phiL z i.2).f) (M := fun i j => sZ2 z i.1 i.2 j.1 j.2) σ τ hP hψ (w_two z)
      (fun _ _ => ⟨Nice.rapid _, Nice.rapid _⟩) fun u hu _ => by simp only [sum_product]; /-> u : (Fin 2 → Space) → ℝ;  hu : Test u;  x✝ : σ = τ → Pauli 2 u  ⊢ ∑ x ∈ range (nML z), ∑ x_1 ∈ range (nML z), ∑ x_2 ∈ range (nML z), ∑ x_3 ∈ range (nML z), sZ2 z x x_1 x_2 x_3 * ((∫ (y : Fin 2 → Space), (phiL z x).f (y 0) * (phiL z x_1).f (y 1) * u y) * ∫ (y : Fin 2 → Space), (phiL z x_2).f (y 0) * (phiL z x_3).f (y 1) * u y) ≤ ∫ (y : Config 2), wtwo z y * u y ^ 2 -/ exact two_form H u hu)
    --> ⊢ … = ∑ a ∈ range (nML z) ×ˢ range (nML z), ∑ b ∈ range (nML z) ×ˢ range (nML z), sZ2 z a.1 a.2 b.1 b.2 * spinRdm₂ 7 ψ σ τ (phiL z a.1).f (phiL z a.2).f (phiL z b.1).f (phiL z b.2).f
    simp only [sum_product]; refine scg fun a ha => scg fun b hb => scg fun c hc => scg fun d hd => ?_
    --> a : ℕ;  ha : a < nML z;  b : ℕ;  hb : b < nML z;  c : ℕ;  hc : c < nML z;  d : ℕ;  hd : d < nML z
    --> ⊢ (fun a b c d => …) a b c d = sZ2 z a b c d * spinRdm₂ 7 ψ σ τ (phiL z a).f (phiL z b).f (phiL z c).f (phiL z d).f
    beta_reduce
    --> ⊢ sZ2 z a b c d * m.Γ (2 * a + σ) (2 * b + τ) (2 * c + σ) (2 * d + τ) = sZ2 z a b c d * spinRdm₂ 7 ψ σ τ (phiL z a).f (phiL z b).f (phiL z c).f (phiL z d).f
    rw [m2 _ (by omega) _ (by omega) _ (by omega) _ (by omega) (by omega) (by omega)]; /-> ⊢ sZ2 z a b c d * spinRdm₂ 7 ψ ((2 * a + σ) % 2) ((2 * b + τ) % 2) (phiL z ((2 * a + σ) / 2)).f (phiL z ((2 * b + τ) / 2)).f (phiL z ((2 * c + σ) / 2)).f (phiL z ((2 * d + τ) / 2)).f = … -/ simp only [ix _ σ hs, ix _ τ ht]
  have sw (a b : Space) : wtwo z ![a, b] = wtwo z ![b, a] := by simp [wtwo, norm_sub_rev]
  rw [sum_congr rfl fun i _ => sum_congr rfl fun j _ => show (∫ x, wtwo z ![x i, x j] * ψ x ^ 2) + ∫ x, wtwo z ![x j, x i] * ψ x ^ 2 = 2 * ∫ x, wtwo z ![x i, x j] * ψ x ^ 2 by rw [two_mul]; congr 2; ext x; rw [sw]] at t
  --> t : … ≤ ∑ i, ∑ j < i, 2 * ∫ (x : Fin 14 → Space), wtwo z ![x i, x j] * ψ x ^ 2
  simp only [← mul_sum] at t
  --> t : … ≤ 2 * ∑ i, ∑ i_1 < i, ∫ (x : Fin 14 → Space), wtwo z ![x i, x i_1] * ψ x ^ 2
  have WI {w : Config 14 → ℝ} (hw : Weight w) : Integrable fun x => w x * ψ x ^ 2 := (hw.mul_rapid (by fun_prop)).integrable
  have I1 (i) : Integrable fun x : Config 14 => vone z (x i) * ψ x ^ 2 := WI (w_oneN z i)
  have I2 (i j) (h : j ∈ Iio i) : Integrable fun x : Config 14 => wtwo z ![x i, x j] * ψ x ^ 2 := WI (w_twoN z (mem_Iio.1 h).ne')
  have I3 (i) := integrable_finsetSum _ (I2 i)
  --> I3 : ∀ (i : Fin 14), Integrable (fun a => ∑ i_1 < i, wtwo z ![a i, a i_1] * ψ a ^ 2) volume
  have I4 (i) : Integrable fun x => gradSqOf i ψ x / 2 := by unfold gradSqOf; /-> ⊢ Integrable (fun x => (∑ k, pd (unitOf i k) ψ x ^ 2) / 2) volume -/ fun_prop
  have I5 (i) := ((I4 i).fun_add (I1 i)).fun_add (I3 i)
  --> I5 : ∀ (i : Fin 14), Integrable (fun i_1 => gradSqOf i ψ i_1 / 2 + vone z (i_1 i) * ψ i_1 ^ 2 + ∑ i_2 < i, wtwo z ![i_1 i, i_1 i_2] * ψ i_1 ^ 2) volume
  have I6 := integrable_finsetSum univ fun i _ => I5 i
  --> I6 : Integrable (fun a => ∑ i, (gradSqOf i ψ a / 2 + vone z (a i) * ψ a ^ 2 + ∑ i_1 < i, wtwo z ![a i, a i_1] * ψ a ^ 2)) volume
  have I7 : Integrable fun x => kon1 z * ψ x ^ 2 := by fun_prop
  have E : ∫ x, (kon1 z * ψ x ^ 2 + ∑ i, (gradSqOf i ψ x / 2 + vone z (x i) * ψ x ^ 2 + ∑ j ∈ Iio i, wtwo z ![x i, x j] * ψ x ^ 2)) ≤ (molecule 14 7 (dilated (geo z) nuclei)).energy ψ := by
    refine integral_mono (I7.fun_add I6) (Integrable.fun_add (show Integrable fun x => kinetic (molecule 14 7 (dilated (geo z) nuclei)).mass ψ x by simpa [kinetic_eq, molecule] using integrable_finsetSum univ fun i _ => I4 i) (WI R.weight)) fun x => ?_
    --> x : Fin 14 → Space
    --> ⊢ … ≤ kinetic ….mass ψ x + (molecule 14 7 (dilated (geo z) nuclei)).potential x * ψ x ^ 2
    have := mul_le_mul_of_nonneg_right (pot_ge z x) (sq_nonneg (ψ x))
    --> this : (kon1 z + ∑ i, vone z (x i) + ∑ i, ∑ j < i, wtwo z ![x i, x j]) * ψ x ^ 2 ≤ (molecule 14 7 (dilated (geo z) nuclei)).potential x * ψ x ^ 2
    have k : kinetic (molecule 14 7 (dilated (geo z) nuclei)).mass ψ x = ∑ i, gradSqOf i ψ x / 2 := by simp [kinetic_eq, molecule]
    simp only [k, sum_add_distrib, ← sum_mul]; /-> ⊢ kon1 z * ψ x ^ 2 + (∑ x_1, gradSqOf x_1 ψ x / 2 + (∑ i, vone z (x i)) * ψ x ^ 2 + (∑ i, ∑ i_1 < i, wtwo z ![x i, x i_1]) * ψ x ^ 2) ≤ ∑ x_1, gradSqOf x_1 ψ x / 2 + … -/ linarith
  rw [integral_add I7 I6, integral_const_mul, hN, integral_finsetSum _ fun i _ => I5 i, sum_congr rfl fun i _ => by rw [integral_add ((I4 i).fun_add (I1 i)) (I3 i), integral_add (I4 i) (I1 i), integral_div, integral_finsetSum _ (I2 i)]] at E
  --> E : kon1 z * 1 + ∑ i, (((∫ (a : Config 14), gradSqOf i ψ a) / 2 + ∫ (a : Config 14), vone z (a i) * ψ a ^ 2) + ∑ i_1 < i, ∫ (a : Config 14), wtwo z ![a i, a i_1] * ψ a ^ 2) ≤ …
  simp only [sum_add_distrib, e1, hN, sum_const, card_univ, Fintype.card_fin, nsmul_eq_mul] at o E
  --> o : ↑14 * (kon2 z * 1) ≤ (∑ x, (∫ (x_1 : Config 14), gradSqOf x ψ x_1) / 2 + ∑ x, ∫ (x_1 : Config 14), vone z (x_1 x) * ψ x_1 ^ 2) + -S2 (nML z) fun a b => aaa z a b * g1 m a b
  --> E : kon1 z * 1 + ((∑ x, (∫ (a : Config 14), gradSqOf x ψ a) / 2 + ∑ x, ∫ (a : Config 14), vone z (a x) * ψ a ^ 2) + ∑ x, ∑ i < x, ∫ (a : Config 14), wtwo z ![a x, a i] * ψ a ^ 2) ≤ …
  unfold lowE; push_cast at o; /-> o : 14 * (kon2 z * 1) ≤ …  ⊢ kon1 z + 14 * kon2 z - sCon z ≤ (molecule 14 7 (dilated (geo z) nuclei)).energy ψ -/ linarith

end
end BN
end

-- Module Fk
section
open MeasureTheory QM Finset Numerics QM.CI
namespace BN
noncomputable section
set_option maxHeartbeats 400000

namespace Fo
abbrev ip : LinearMap.BilinForm ℝ Vec := dot (2 * (7 + nVi))
def vi (a : ℕ) : ℕ := 14 + a
def sp (i σ : ℕ) : ℕ := 2 * i + σ
variable {i j k l a b c d : ℕ} {u v : Vec} {x y : ℝ}
lemma kd_eq (i j : ℕ) : kd i j = if i = j then 1 else 0 := by simp [kd]
lemma vi_lt (h : a < 2 * nVi) : vi a < 2 * (7 + nVi) := by unfold vi; /-> ⊢ 14 + a < 2 * (7 + nVi) -/ omega
lemma vi_inj : vi a = vi b ↔ a = b := by unfold vi; /-> ⊢ 14 + a = 14 + b ↔ a = b -/ omega
lemma ipc (u v : Vec) : ip u v = ip v u := dot_comm ..
lemma ip_cre (h : i < 2 * (7 + nVi)) (u v : Vec) : ip u (cre i v) = ip (ann i u) v := by rw [ipc, dot_cre h, ipc]
lemma ip_ann (h : i < 14) (u v : Vec) : ip u (ann i v) = ip (cre i u) v := (dot_cre (by omega) u v).symm
lemma ann_ip (h : i < 14) (u v : Vec) : ip (ann i u) v = ip u (cre i v) := (ip_cre (by omega) u v).symm
lemma aa (i j : ℕ) (u : Vec) : ann i (ann j u) = -ann j (ann i u) := ann_ann ..
lemma cc (i j : ℕ) (u : Vec) : cre i (cre j u) = -cre j (cre i u) := cre_cre ..
lemma ac (i j : ℕ) (u : Vec) : ann i (cre j u) = kd i j • u - cre j (ann i u) := by rw [ann_cre, kd_eq]; split_ifs <;> simp
lemma ca (i j : ℕ) (u : Vec) : cre j (ann i u) = kd i j • u - ann i (cre j u) := by rw [ac]; /-> ⊢ (cre j) ((ann i) u) = kd i j • u - (kd i j • u - (cre j) ((ann i) u)) -/ abel
lemma pP (a b : ℕ) (u : Vec) : ann (vi a) (cre (vi b) u) = kd a b • u - cre (vi b) (ann (vi a) u) := by rw [ac]; /-> ⊢ kd (vi a) (vi b) • u - (cre (vi b)) ((ann (vi a)) u) = kd a b • u - (cre (vi b)) ((ann (vi a)) u) -/ simp only [kd_eq, vi_inj]
lemma ph (h : i < 14) (a : ℕ) (u : Vec) : ann (vi a) (cre i u) = -cre i (ann (vi a) u) := by rw [ann_cre, if_neg (by unfold vi; omega), zero_sub]
lemma HP (h : i < 14) (a : ℕ) (u : Vec) : ann i (cre (vi a) u) = -cre (vi a) (ann i u) := by rw [ann_cre, if_neg (by unfold vi; omega), zero_sub]
def GH (x : ℝ) (u : Vec) : Prop := ∑ i ∈ range 14, ann i (cre i u) = x • u
def GP (x : ℝ) (u : Vec) : Prop := ∑ a ∈ range (2 * nVi), cre (vi a) (ann (vi a) u) = x • u
lemma gr {n} {N : ℕ → Vec → Vec} (L : Module.End ℝ Vec) (h : ∑ i ∈ range n, N i u = x • u) (e : ∀ i < n, N i (L u) = L (N i u)) : ∑ i ∈ range n, N i (L u) = x • L u := by
  rw [← map_smul, ← h, map_sum]; /-> ⊢ ∑ i ∈ range n, N i (L u) = ∑ x ∈ range n, L (N x u) -/ exact sum_congr rfl fun i hi => e i (mem_range.1 hi)
lemma gr2 {n} {N : ℕ → Vec → Vec} (L : Module.End ℝ Vec) (h : ∑ i ∈ range n, N i u = x • u) (hj : j < n) (e : ∀ i < n, N i (L u) = L (N i u) + if i = j then y • L u else 0) : ∑ i ∈ range n, N i (L u) = (x + y) • L u := by
  rw [sum_congr rfl fun i hi => e i (mem_range.1 hi), sum_add_distrib, ← map_sum, h]; /-> ⊢ (L (x • u) + ∑ x ∈ range n, if x = j then y • L u else 0) = (x + y) • L u -/ simp [hj, add_smul]
lemma GH.p (h : GH x u) (a : ℕ) : GH x (ann (vi a) u) :=
  gr (N := fun i u => ann i (cre i u)) _ h fun i hi => by simp [aa (vi a) i, ph hi]
lemma GH.P (h : GH x u) (a : ℕ) : GH x (cre (vi a) u) :=
  gr (N := fun i u => ann i (cre i u)) _ h fun i hi => by simp [cc i (vi a), HP hi]
lemma GP.h (h : GP x u) (hi : i < 14) : GP x (cre i u) :=
  gr (N := fun a u => cre (vi a) (ann (vi a) u)) _ h fun a _ => by simp [cc i (vi a), ph hi]
lemma GP.H (h : GP x u) (hi : i < 14) : GP x (ann i u) :=
  gr (N := fun a u => cre (vi a) (ann (vi a) u)) _ h fun a _ => by simp [aa (vi a) i, HP hi]
lemma GH.h (h : GH x u) (hj : j < 14) : GH (x + -1) (cre j u) :=
  gr2 (N := fun i u => ann i (cre i u)) _ h hj fun i _ => by
    --> ⊢ (ann i) ((cre i) ((cre j) u)) = (cre j) ((ann i) ((cre i) u)) + if i = j then -1 • (cre j) u else 0
    rw [cc i j, map_neg, ac i j, kd_eq]; split_ifs with e
    --> e : i = j
    --> ⊢ -(1 • (cre i) u - (cre j) ((ann i) ((cre i) u))) = (cre j) ((ann i) ((cre i) u)) + -1 • (cre j) u
    · subst e; /-> hj : i < 14  ⊢ -(1 • (cre i) u - (cre i) ((ann i) ((cre i) u))) = (cre i) ((ann i) ((cre i) u)) + -1 • (cre i) u -/ module
    --> e : ¬i = j  ⊢ -(0 • (cre i) u - (cre j) ((ann i) ((cre i) u))) = (cre j) ((ann i) ((cre i) u)) + 0
    · module
lemma GH.H (h : GH x u) (hj : j < 14) : GH (x + 1) (ann j u) :=
  gr2 (N := fun i u => ann i (cre i u)) _ h hj fun i _ => by
    --> ⊢ (ann i) ((cre i) ((ann j) u)) = (ann j) ((ann i) ((cre i) u)) + if i = j then 1 • (ann j) u else 0
    rw [ca j i, map_sub, map_smul, aa i j, kd_eq]; by_cases e : i = j
    --> e : i = j  ⊢ (if j = i then 1 else 0) • (ann i) u - -(ann j) ((ann i) ((cre i) u)) = …
    · subst e; simp only [if_true]; /-> hj : i < 14  ⊢ 1 • (ann i) u - -(ann i) ((ann i) ((cre i) u)) = (ann i) ((ann i) ((cre i) u)) + 1 • (ann i) u -/ module
    --> e : ¬i = j  ⊢ (if j = i then 1 else 0) • (ann i) u - -(ann j) ((ann i) ((cre i) u)) = …
    · rw [if_neg e, if_neg (Ne.symm e)]; /-> ⊢ 0 • (ann i) u - -(ann j) ((ann i) ((cre i) u)) = (ann j) ((ann i) ((cre i) u)) + 0 -/ module
lemma GP.p (h : GP x u) (hb : b < 2 * nVi) : GP (x + -1) (ann (vi b) u) :=
  gr2 (N := fun a u => cre (vi a) (ann (vi a) u)) _ h hb fun a _ => by
    --> ⊢ (cre (vi a)) ((ann (vi a)) ((ann (vi b)) u)) = (ann (vi b)) ((cre (vi a)) ((ann (vi a)) u)) + if a = b then -1 • (ann (vi b)) u else 0
    rw [aa (vi a) (vi b), map_neg, pP b a, kd_eq]; by_cases e : a = b
    --> e : a = b
    --> ⊢ -(cre (vi a)) ((ann (vi b)) ((ann (vi a)) u)) = (if b = a then 1 else 0) • (ann (vi a)) u - (cre (vi a)) ((ann (vi b)) ((ann (vi a)) u)) + …
    · subst e; simp only [if_true]; /-> hb : a < 2 * nVi  ⊢ -(cre (vi a)) ((ann (vi a)) ((ann (vi a)) u)) = 1 • (ann (vi a)) u - (cre (vi a)) ((ann (vi a)) ((ann (vi a)) u)) + -1 • (ann (vi a)) u -/ module
    --> e : ¬a = b
    --> ⊢ -(cre (vi a)) ((ann (vi b)) ((ann (vi a)) u)) = (if b = a then 1 else 0) • (ann (vi a)) u - (cre (vi a)) ((ann (vi b)) ((ann (vi a)) u)) + …
    · rw [if_neg e, if_neg (Ne.symm e)]; /-> ⊢ … = 0 • (ann (vi a)) u - … + 0 -/ module
lemma GP.P (h : GP x u) (hb : b < 2 * nVi) : GP (x + 1) (cre (vi b) u) :=
  gr2 (N := fun a u => cre (vi a) (ann (vi a) u)) _ h hb fun a _ => by
    --> ⊢ (cre (vi a)) ((ann (vi a)) ((cre (vi b)) u)) = (cre (vi b)) ((cre (vi a)) ((ann (vi a)) u)) + if a = b then 1 • (cre (vi b)) u else 0
    rw [pP a b, map_sub, map_smul, cc (vi a) (vi b), kd_eq]; split_ifs with e
    --> e : a = b
    --> ⊢ 1 • (cre (vi a)) u - -… = (cre (vi b)) ((cre (vi a)) ((ann (vi a)) u)) + 1 • (cre (vi b)) u
    · subst e; /-> hb : a < 2 * nVi  ⊢ 1 • (cre (vi a)) u - -(cre (vi a)) ((cre (vi a)) ((ann (vi a)) u)) = (cre (vi a)) ((cre (vi a)) ((ann (vi a)) u)) + 1 • (cre (vi a)) u -/ module
    --> e : ¬a = b  ⊢ 0 • (cre (vi a)) u - -… = (cre (vi b)) ((cre (vi a)) ((ann (vi a)) u)) + 0
    · module
lemma GH.res (h : GH x v) (u : Vec) : x * ip u v = ∑ i ∈ range 14, ip (cre i u) (cre i v) := by
  rw [← smul_eq_mul, ← map_smul, ← h, map_sum]; /-> ⊢ ∑ x ∈ range 14, (ip u) ((ann x) ((cre x) v)) = ∑ i ∈ range 14, (ip ((cre i) u)) ((cre i) v) -/ exact sum_congr rfl fun i hi => ip_ann (mem_range.1 hi) _ _
lemma GP.res (h : GP x v) (u : Vec) : x * ip u v = ∑ a ∈ range (2 * nVi), ip (ann (vi a) u) (ann (vi a) v) := by
  rw [← smul_eq_mul, ← map_smul, ← h, map_sum]; /-> ⊢ ∑ x ∈ range (2 * nVi), (ip u) ((cre (vi x)) ((ann (vi x)) v)) = … -/ exact sum_congr rfl fun i hi => ip_cre (vi_lt (mem_range.1 hi)) _ _
lemma GP.orth (h : GP x u) (g : GP y v) (e : x ≠ y := by norm_num) : ip u v = 0 := by
  have : x * ip u v = y * ip u v := by rw [g.res, ipc, h.res]; /-> ⊢ ∑ a ∈ range (2 * nVi), (ip ((ann (vi a)) v)) ((ann (vi a)) u) = ∑ a ∈ range (2 * nVi), (ip ((ann (vi a)) u)) ((ann (vi a)) v) -/ exact sum_congr rfl fun _ _ => ipc _ _
  exact (mul_eq_mul_right_iff.1 this).resolve_left e
lemma GH.r (h : GH x v) (y : ℝ) {f : ℕ → ℝ} (hf : ∀ i < 14, ip (cre i u) (cre i v) = f i) (e : x = y := by norm_num) : y * ip u v = ∑ i ∈ range 14, f i := by
  rw [← e, h.res]; /-> ⊢ ∑ i ∈ range 14, (ip ((cre i) u)) ((cre i) v) = ∑ i ∈ range 14, f i -/ exact sum_congr rfl fun i hi => hf i (mem_range.1 hi)
lemma GP.r (h : GP x v) (y : ℝ) {f : ℕ → ℝ} (hf : ∀ i < 2 * nVi, ip (ann (vi i) u) (ann (vi i) v) = f i) (e : x = y := by norm_num) : y * ip u v = ∑ i ∈ range (2 * nVi), f i := by
  rw [← e, h.res]; /-> ⊢ ∑ a ∈ range (2 * nVi), (ip ((ann (vi a)) u)) ((ann (vi a)) v) = ∑ i ∈ range (2 * nVi), f i -/ exact sum_congr rfl fun i hi => hf i (mem_range.1 hi)
def Φ : Vec := basis (range 14)
lemma hΦ (h : i < 14) : cre i Φ = 0 := by rw [Φ, cre_basis, if_pos (mem_range.2 h)]
lemma pΦ (a : ℕ) : ann (vi a) Φ = 0 := by rw [Φ, ann_basis, if_neg (by simp [vi])]
lemma ΦΦ : ip Φ Φ = 1 := by
  rw [Φ, dot_basis (range_subset_range.2 (by omega))]; /-> ⊢ basis (range 14) (range 14) = 1 -/ simp [basis]
lemma GHΦ : GH 0 Φ := by rw [GH, zero_smul]; /-> ⊢ ∑ i ∈ range 14, (ann i) ((cre i) Φ) = 0 -/ exact sum_eq_zero fun i hi => by rw [hΦ (mem_range.1 hi), map_zero]
lemma GPΦ : GP 0 Φ := by simp [GP, pΦ]
def uu (i j a b : ℕ) : ℝ := if i % 2 = a % 2 ∧ j % 2 = b % 2 then amT (i / 2) (j / 2) (a / 2) (b / 2) / 2 else 0
def tt (i j a b : ℕ) : ℝ := 2 * (uu i j a b - uu j i a b)
lemma uus (i j a b : ℕ) : uu i j a b = uu j i b a := by unfold uu amT; /-> ⊢ (if i % 2 = a % 2 ∧ j % 2 = b % 2 then (dAm (i / 2) (j / 2) (a / 2) (b / 2) + dAm (j / 2) (i / 2) (b / 2) (a / 2)) / 2 else 0) = if j % 2 = b % 2 ∧ i % 2 = a % 2 then (dAm (j / 2) (i / 2) (b / 2) (a / 2) + dAm (i / 2) (j / 2) (a / 2) (b / 2)) / 2 else 0 -/ simp only [and_comm, add_comm]
def X : Vec := ∑ i ∈ range 14, ∑ j ∈ range 14, ∑ a ∈ range (2 * nVi), ∑ b ∈ range (2 * nVi), uu i j a b • cre (vi a) (ann i (cre (vi b) (ann j Φ)))
lemma Xmem (S : Submodule ℝ Vec) (h : ∀ i < 14, ∀ j < 14, ∀ a < 2 * nVi, ∀ b < 2 * nVi, i % 2 = a % 2 ∧ j % 2 = b % 2 → cre (vi a) (ann i (cre (vi b) (ann j Φ))) ∈ S) : X ∈ S := by
  refine S.sum_mem fun i hi => S.sum_mem fun j hj => S.sum_mem fun a ha => S.sum_mem fun b hb => ?_
  --> i : ℕ;  hi : i ∈ range 14;  j : ℕ;  hj : j ∈ range 14;  a : ℕ;  ha : a ∈ range (2 * nVi);  b : ℕ
  --> hb : b ∈ range (2 * nVi)  ⊢ uu i j a b • (cre (vi a)) ((ann i) ((cre (vi b)) ((ann j) Φ))) ∈ S
  rw [mem_range] at hi hj ha hb
  --> hi : i < 14;  hj : j < 14;  ha : a < 2 * nVi;  hb : b < 2 * nVi
  unfold uu; split_ifs with e
  --> e : i % 2 = a % 2 ∧ j % 2 = b % 2
  --> ⊢ (amT (i / 2) (j / 2) (a / 2) (b / 2) / 2) • (cre (vi a)) ((ann i) ((cre (vi b)) ((ann j) Φ))) ∈ S
  · exact S.smul_mem _ (h i hi j hj a ha b hb e)
  --> e : ¬(i % 2 = a % 2 ∧ j % 2 = b % 2)  ⊢ 0 • (cre (vi a)) ((ann i) ((cre (vi b)) ((ann j) Φ))) ∈ S
  · simp
lemma GHX : GH 2 X := by
  have e (u) : u ∈ Module.End.eigenspace (∑ i ∈ range 14, ann i * cre i) 2 ↔ GH 2 u := by simp only [Module.End.mem_eigenspace_iff, GH, LinearMap.sum_apply, Module.End.mul_apply]
  refine (e _).1 (Xmem _ fun i hi j hj a ha b hb _ => (e _).2 ?_)
  --> i : ℕ;  hi : i < 14;  j : ℕ;  hj : j < 14;  a : ℕ;  ha : a < 2 * nVi;  b : ℕ;  hb : b < 2 * nVi
  --> x✝ : i % 2 = a % 2 ∧ j % 2 = b % 2  ⊢ GH 2 ((cre (vi a)) ((ann i) ((cre (vi b)) ((ann j) Φ))))
  convert (((GHΦ.H hj).P b).H hi).P a using 1; /-> ⊢ 2 = 0 + 1 + 1 -/ norm_num
lemma GPX : GP 2 X := by
  have e (u) : u ∈ Module.End.eigenspace (∑ i ∈ range (2 * nVi), cre (vi i) * ann (vi i)) 2 ↔ GP 2 u := by simp only [Module.End.mem_eigenspace_iff, GP, LinearMap.sum_apply, Module.End.mul_apply]
  refine (e _).1 (Xmem _ fun i hi j hj a ha b hb _ => (e _).2 ?_)
  --> i : ℕ;  hi : i < 14;  j : ℕ;  hj : j < 14;  a : ℕ;  ha : a < 2 * nVi;  b : ℕ;  hb : b < 2 * nVi
  --> x✝ : i % 2 = a % 2 ∧ j % 2 = b % 2  ⊢ GP 2 ((cre (vi a)) ((ann i) ((cre (vi b)) ((ann j) Φ))))
  convert (((GPΦ.H hj).P hb).H hi).P ha using 1; norm_num
def Ψ : Vec := Φ + X
lemma Ψmem : Ψ ∈ sector (2 * (7 + nVi)) (· % 2) 7 7 := by
  have h : Φ ∈ sector (2 * (7 + nVi)) (· % 2) 7 7 := basis_mem ⟨range_subset_range.2 (by omega), by simp, by decide, by decide⟩
  refine Submodule.add_mem _ h (Xmem _ fun i hi j hj a ha b hb e => ?_)
  --> i : ℕ;  hi : i < 14;  j : ℕ;  hj : j < 14;  a : ℕ;  ha : a < 2 * nVi;  b : ℕ;  hb : b < 2 * nVi
  --> e : i % 2 = a % 2 ∧ j % 2 = b % 2
  --> ⊢ (cre (vi a)) ((ann i) ((cre (vi b)) ((ann j) Φ))) ∈ sector (2 * (7 + nVi)) (fun x => x % 2) 7 7
  exact excite_mem (excite_mem h (vi_lt hb) (by simp only [vi]; omega)) (vi_lt ha) (by simp only [vi]; /-> ⊢ (14 + a) % 2 = i % 2 -/ omega)
lemma key (hi : i < 14) (hj : j < 14) (ha : a < 2 * nVi) (hb : b < 2 * nVi) : cre i (cre j (ann (vi b) (ann (vi a) X))) = tt i j a b • Φ := by
  have e (k l c d) : cre i (cre j (ann (vi b) (ann (vi a) (cre (vi c) (ann k (cre (vi d) (ann l Φ))))))) = ((kd k i * kd l j - kd k j * kd l i) * (kd a c * kd b d - kd b c * kd a d)) • Φ := by
    have e1 : ann (vi b) (ann (vi a) (cre (vi c) (ann k (cre (vi d) (ann l Φ))))) = (kd b c * kd a d - kd a c * kd b d) • ann k (ann l Φ) := by
      simp only [pP, aa (vi a) k, aa (vi a) l, aa (vi b) k, aa (vi b) l, map_sub, map_neg, map_smul, pΦ, map_zero]; /-> ⊢ kd a c • -(kd b d • (ann k) ((ann l) Φ) - -0) - -(kd a d • (kd b c • (ann k) ((ann l) Φ) - - -0) - -0) = … -/ module
    rw [e1]; simp only [ca, map_sub, map_smul, hΦ hi, hΦ hj, map_zero]; /-> ⊢ (kd b c * kd a d - kd a c * kd b d) • (kd k j • (kd l i • Φ - 0) - (kd l j • (kd k i • Φ - 0) - 0)) = … -/ module
  simp only [X, map_sum, map_smul, e, smul_smul, ← sum_smul]
  --> ⊢ (∑ i_1 ∈ range 14, ∑ i_2 ∈ range 14, ∑ i_3 ∈ range (2 * nVi), ∑ i_4 ∈ range (2 * nVi), uu i_1 i_2 i_3 i_4 * ((kd i_1 i * kd i_2 j - kd i_1 j * kd i_2 i) * (kd a i_3 * kd b i_4 - kd b i_3 * kd a i_4))) • Φ = tt i j a b • Φ
  congr 1
  --> ⊢ ∑ i_1 ∈ range 14, … = tt i j a b
  simp only [mul_sub, sub_mul, sum_sub_distrib, kd_eq, mul_ite, mul_one, mul_zero, sum_ite_eq, sum_ite_eq', mem_range, hi, hj, ha, hb, if_true]
  --> ⊢ uu i j a b - uu j i a b - (uu i j b a - uu j i b a) = tt i j a b
  rw [tt, uus i j b a, uus j i b a]; /-> ⊢ uu i j a b - uu j i a b - (uu j i a b - uu i j a b) = 2 * (uu i j a b - uu j i a b) -/ ring
lemma sΦ (x y : ℝ) : ip (x • Φ) (y • Φ) = x * y := by simp only [map_smul, LinearMap.smul_apply, ΦΦ, smul_eq_mul]; /-> ⊢ y * (x * 1) = x * y -/ ring
def Rp (a b c d : ℕ) : ℝ := (∑ j ∈ range 14, ∑ i ∈ range 14, tt i j a b * tt i j c d) / 2
def Rh (i j k l : ℕ) : ℝ := (∑ a ∈ range (2 * nVi), ∑ b ∈ range (2 * nVi), tt i j a b * tt k l a b) / 2
def Rm (i a k c : ℕ) : ℝ := ∑ b ∈ range (2 * nVi), ∑ j ∈ range 14, tt i j a b * tt k j c b
def ρp (a c : ℕ) : ℝ := ∑ b ∈ range (2 * nVi), Rp a b c b
def ρh (j l : ℕ) : ℝ := ∑ i ∈ range 14, Rh i j i l
lemma eRp (ha : a < 2 * nVi) (hb : b < 2 * nVi) (hc : c < 2 * nVi) (hd : d < 2 * nVi) : ip (ann (vi b) (ann (vi a) X)) (ann (vi d) (ann (vi c) X)) = Rp a b c d := by
  rw [Rp, eq_div_iff two_ne_zero, mul_comm]
  --> ⊢ 2 * … = ∑ j ∈ range 14, ∑ i ∈ range 14, tt i j a b * tt i j c d
  refine ((GHX.p c).p d).r 2 fun j hj => (one_mul _).symm.trans ((((GHX.p c).p d).h hj).r 1 fun i hi => ?_)
  --> j : ℕ;  hj : j < 14;  i : ℕ;  hi : i < 14
  --> ⊢ (ip ((cre i) ((cre j) ((ann (vi b)) ((ann (vi a)) X))))) ((cre i) ((cre j) ((ann (vi d)) ((ann (vi c)) X)))) = tt i j a b * tt i j c d
  rw [key hi hj ha hb, key hi hj hc hd, sΦ]
lemma eRh (hi : i < 14) (hj : j < 14) (hk : k < 14) (hl : l < 14) : ip (cre i (cre j X)) (cre k (cre l X)) = Rh i j k l := by
  rw [Rh, eq_div_iff two_ne_zero, mul_comm]
  --> ⊢ 2 * … = ∑ a ∈ range (2 * nVi), ∑ b ∈ range (2 * nVi), tt i j a b * tt k l a b
  refine ((GPX.h hl).h hk).r 2 fun a ha => (one_mul _).symm.trans ((((GPX.h hl).h hk).p ha).r 1 fun b hb => ?_)
  --> a : ℕ;  ha : a < 2 * nVi;  b : ℕ;  hb : b < 2 * nVi
  --> ⊢ (ip ((ann (vi b)) ((ann (vi a)) ((cre i) ((cre j) X))))) ((ann (vi b)) ((ann (vi a)) ((cre k) ((cre l) X)))) = tt i j a b * tt k l a b
  simp only [ph hi, ph hj, ph hk, ph hl, map_neg, neg_neg]
  --> ⊢ (ip ((cre i) ((cre j) ((ann (vi b)) ((ann (vi a)) X))))) ((cre k) ((cre l) ((ann (vi b)) ((ann (vi a)) X)))) = tt i j a b * tt k l a b
  rw [key hi hj ha hb, key hk hl ha hb, sΦ]
lemma eRm (hi : i < 14) (ha : a < 2 * nVi) (hk : k < 14) (hc : c < 2 * nVi) : ip (cre i (ann (vi a) X)) (cre k (ann (vi c) X)) = Rm i a k c := by
  refine (one_mul _).symm.trans (((GPX.p hc).h hk).r 1 fun b hb => (one_mul _).symm.trans ((((GHX.p c).h hk).p b).r 1 fun j hj => ?_))
  --> b : ℕ;  hb : b < 2 * nVi;  j : ℕ;  hj : j < 14
  --> ⊢ (ip ((cre j) ((ann (vi b)) ((cre i) ((ann (vi a)) X))))) ((cre j) ((ann (vi b)) ((cre k) ((ann (vi c)) X)))) = tt i j a b * tt k j c b
  rw [ph hi, ph hk, map_neg (cre j), map_neg (cre j), ← cc, ← cc, key hi hj ha hb, key hk hj hc hb, sΦ]
lemma eρp (ha : a < 2 * nVi) (hc : c < 2 * nVi) : ip (ann (vi a) X) (ann (vi c) X) = ρp a c :=
  (one_mul _).symm.trans ((GPX.p hc).r 1 fun b hb => eRp ha hb hc hb)
lemma eρh (hj : j < 14) (hl : l < 14) : ip (cre j X) (cre l X) = ρh j l :=
  (one_mul _).symm.trans ((GHX.h hl).r 1 fun i hi => eRh hi hj hi hl)
lemma ΦX : ip Φ X = 0 := GPΦ.orth GPX
lemma XΦ : ip X Φ = 0 := GPX.orth GPΦ
lemma s2 (n : ℕ) (f : ℕ → ℝ) : ∑ i ∈ range (2 * n), f i = ∑ i ∈ range n, (f (sp i 0) + f (sp i 1)) := by
  induction n with
  | zero => simp
  | succ n h => rw [mul_add, sum_range_succ, sum_range_succ, sum_range_succ, ← h, add_assoc]; rfl
lemma s14 (f : ℕ → ℝ) : ∑ i ∈ range 14, f i = ∑ i ∈ range 7, (f (sp i 0) + f (sp i 1)) := s2 7 f
lemma spf (i : ℕ) : sp i 0 % 2 = 0 ∧ sp i 1 % 2 = 1 ∧ sp i 0 / 2 = i ∧ sp i 1 / 2 = i := by unfold sp; /-> ⊢ (2 * i + 0) % 2 = 0 ∧ (2 * i + 1) % 2 = 1 ∧ (2 * i + 0) / 2 = i ∧ (2 * i + 1) / 2 = i -/ omega
lemma kdf (i j : ℕ) : kd (sp i 0) (sp j 0) = kd i j ∧ kd (sp i 1) (sp j 1) = kd i j ∧ kd (sp i 0) (sp j 1) = 0 ∧ kd (sp i 1) (sp j 0) = 0 := by
  simp only [kd_eq]; /-> ⊢ ((if sp i 0 = sp j 0 then 1 else 0) = if i = j then 1 else 0) ∧ ((if sp i 1 = sp j 1 then 1 else 0) = if i = j then 1 else 0) ∧ (if sp i 0 = sp j 1 then 1 else 0) = 0 ∧ (if sp i 1 = sp j 0 then 1 else 0) = 0 -/ refine ⟨if_congr ?_ rfl rfl, if_congr ?_ rfl rfl, if_neg ?_, if_neg ?_⟩ <;> unfold sp <;> omega
def SS (f : ℕ → ℕ → ℝ) : ℝ := f 0 0 + f 0 1 + f 1 0 + f 1 1
lemma SSc {f g : ℕ → ℕ → ℝ} (h : ∀ σ < 2, ∀ τ < 2, f σ τ = g σ τ) : SS f = SS g := by simp [SS, h]
lemma zRp (a b c d : ℕ) : SS (fun σ τ => Rp (sp a σ) (sp b τ) (sp c σ) (sp d τ)) = sRp a b c d := by
  have e : sRp a b c d = ∑ j ∈ range 7, ∑ i ∈ range 7, (amV a b i j*amW c d i j + amV a b j i*amW c d j i) := by
    simp only [sum_add_distrib]; rw [sRp, two_mul]; congr 1; /-> ⊢ ∑ i ∈ range 7, ∑ j ∈ range 7, amV a b i j * amW c d i j = ∑ x ∈ range 7, ∑ x_1 ∈ range 7, amV a b x_1 x * amW c d x_1 x -/ exact sum_comm
  rw [e]
  --> ⊢ … = ∑ j ∈ range 7, ∑ i ∈ range 7, (amV a b i j * amW c d i j + amV a b j i * amW c d j i)
  simp only [SS, Rp, s14, ← sum_add_distrib, sum_div, mul_sum]
  refine sum_congr rfl fun j _ => sum_congr rfl fun i _ => ?_
  --> j : ℕ;  x✝¹ : j ∈ range 7;  i : ℕ;  x✝ : i ∈ range 7  ⊢ (long)
  simp [tt, uu, spf, amV, amW]; ring
lemma zRh (i j k l : ℕ) : SS (fun σ τ => Rh (sp i σ) (sp j τ) (sp k σ) (sp l τ)) = sRh i j k l := by
  simp only [sRh, SS, Rh, s2, ← sum_add_distrib, sum_div]
  refine sum_congr rfl fun j _ => sum_congr rfl fun i _ => ?_
  --> x✝¹ : j ∈ range nVi;  x✝ : i ∈ range nVi  ⊢ (long)
  simp [tt, uu, spf, amV, amW]; ring
lemma zJ (i a k c : ℕ) : SS (fun σ τ => Rm (sp i τ) (sp a σ) (sp k τ) (sp c σ)) = cJJ i a k c := by
  simp only [cJJ, SS, Rm, s2 nVi, s14, ← sum_add_distrib]
  refine sum_congr rfl fun j _ => sum_congr rfl fun i _ => ?_
  --> j : ℕ;  x✝¹ : j ∈ range nVi;  x✝ : i ∈ range 7  ⊢ (long)
  simp [tt, uu, spf, amV, amW]; ring
lemma zK (i a k c : ℕ) : SS (fun σ τ => Rm (sp i σ) (sp a σ) (sp k τ) (sp c τ)) = cKK i a k c := by
  simp only [cKK, SS, Rm, s2 nVi, s14, ← sum_add_distrib]
  refine sum_congr rfl fun j _ => sum_congr rfl fun i _ => ?_
  --> j : ℕ;  x✝¹ : j ∈ range nVi;  x✝ : i ∈ range 7  ⊢ (long)
  simp [tt, uu, spf, amV, amW]; ring
lemma zp (a c : ℕ) : ρp (sp a 0) (sp c 0) + ρp (sp a 1) (sp c 1) = rhp a c := by
  simp only [rhp, ← zRp, SS, ρp, s2, ← sum_add_distrib, add_assoc]
lemma zh (a c : ℕ) : ρh (sp a 0) (sp c 0) + ρh (sp a 1) (sp c 1) = rhh a c := by
  simp only [rhh, ← zRh, SS, ρh, s14, ← sum_add_distrib]; /-> ⊢ ∑ x ∈ range 7, (Rh (sp x 0) (sp a 0) (sp x 0) (sp c 0) + Rh (sp x 1) (sp a 0) (sp x 1) (sp c 0) + (Rh (sp x 0) (sp a 1) (sp x 0) (sp c 1) + Rh (sp x 1) (sp a 1) (sp x 1) (sp c 1))) = ∑ i ∈ range 7, (Rh (sp i 0) (sp a 0) (sp i 0) (sp c 0) + Rh (sp i 0) (sp a 1) (sp i 0) (sp c 1) + Rh (sp i 1) (sp a 0) (sp i 1) (sp c 0) + Rh (sp i 1) (sp a 1) (sp i 1) (sp c 1)) -/ exact sum_congr rfl fun _ _ => by ring
lemma ΨΨ : ip Ψ Ψ = nrmC 0 := by
  have := GHX.r 2 fun j hj => eρh hj hj
  --> this : 2 * (ip X) X = ∑ i ∈ range 14, ρh i i
  simp only [s14, zh] at this
  --> this : 2 * (ip X) X = ∑ x ∈ range 7, rhh x x
  simp only [Ψ, map_add, LinearMap.add_apply, ΦΦ, ΦX, XΦ, nrmC, ← this]; /-> ⊢ 1 + 0 + (0 + (ip X) X) = 1 + 2 * (ip X) X / 2 -/ ring
lemma hΨ (h : i < 14) : cre i Ψ = cre i X := by rw [Ψ, map_add, hΦ h, zero_add]
lemma pΨ (a : ℕ) : ann (vi a) Ψ = ann (vi a) X := by rw [Ψ, map_add, pΦ, zero_add]
lemma swp (hi : i < 14) (hk : k < 14) (u v : Vec) : ip (ann i u) (ann k v) = kd i k * ip u v - ip (cre k u) (cre i v) := by
  rw [ip_ann hk, ca, map_sub, map_smul, LinearMap.sub_apply, ann_ip hi]; /-> ⊢ (kd i k • ip u) v - (ip ((cre k) u)) ((cre i) v) = kd i k * (ip u) v - (ip ((cre k) u)) ((cre i) v) -/ rfl
def q2 (p q r s : ℕ) : ℝ := ip (ann r (ann p Ψ)) (ann s (ann q Ψ))
def G (p q r s : ℕ) : ℝ := SS fun σ τ => q2 (sp p σ) (sp q σ) (sp r τ) (sp s τ)
lemma Gs1 (p q r s : ℕ) : G p q r s = G q p s r := SSc fun _ _ _ _ => ipc _ _
lemma Gs2 (p q r s : ℕ) : G p q r s = G r s p q := by
  have e (p q r s) : q2 p q r s = q2 r s p q := by rw [q2, q2, aa r, aa s]; /-> ⊢ (ip (-(ann p) ((ann r) Ψ))) (-(ann q) ((ann s) Ψ)) = (ip ((ann p) ((ann r) Ψ))) ((ann q) ((ann s) Ψ)) -/ simp only [map_neg, LinearMap.neg_apply, neg_neg]
  refine (SSc fun σ _ τ _ => e _ _ _ _).trans ?_
  --> ⊢ (SS fun σ τ => q2 (sp r τ) (sp s τ) (sp p σ) (sp q σ)) = G r s p q
  simp only [G, SS]; /-> ⊢ q2 (sp r 0) (sp s 0) (sp p 0) (sp q 0) + q2 (sp r 1) (sp s 1) (sp p 0) (sp q 0) + q2 (sp r 0) (sp s 0) (sp p 1) (sp q 1) + q2 (sp r 1) (sp s 1) (sp p 1) (sp q 1) = q2 (sp r 0) (sp s 0) (sp p 0) (sp q 0) + q2 (sp r 0) (sp s 0) (sp p 1) (sp q 1) + q2 (sp r 1) (sp s 1) (sp p 0) (sp q 0) + q2 (sp r 1) (sp s 1) (sp p 1) (sp q 1) -/ ring
lemma so {σ} (h : i < 7) (s : σ < 2) : sp i σ < 14 := by unfold sp; /-> ⊢ 2 * i + σ < 14 -/ omega
lemma sv {σ} (h : a < nVi) (s : σ < 2) : sp a σ < 2 * nVi := by unfold sp; /-> ⊢ 2 * a + σ < 2 * nVi -/ omega
lemma s7 (a σ : ℕ) : sp (7 + a) σ = vi (sp a σ) := by unfold sp vi; /-> ⊢ 2 * (7 + a) + σ = 14 + (2 * a + σ) -/ omega
lemma qOO (hi : i < 14) (hk : k < 14) (hj : j < 14) (hl : l < 14) : q2 i k j l = kd j l * (kd i k * nrmC 0 - ρh k i) - kd i l * kd k j * nrmC 0 + kd i l * ρh k j + kd k j * ρh l i - kd i k * ρh l j + Rh k l i j := by
  rw [q2, swp hj hl, ca i l, ca k j]
  --> ⊢ kd j l * (ip ((ann i) Ψ)) ((ann k) Ψ) - (ip (kd i l • Ψ - (ann i) ((cre l) Ψ))) (kd k j • Ψ - (ann k) ((cre j) Ψ)) = …
  simp only [map_sub, map_smul, LinearMap.sub_apply, LinearMap.smul_apply, smul_eq_mul, swp hi hk, ip_ann hk Ψ, ann_ip hi _ Ψ, ΨΨ, hΨ hi, hΨ hj, hΨ hk, hΨ hl]
  --> ⊢ kd j l * (kd i k * nrmC 0 - (ip ((cre k) X)) ((cre i) X)) - (kd k j * (kd i l * nrmC 0 - (ip ((cre l) X)) ((cre i) X)) - (kd i l * (ip ((cre k) X)) ((cre j) X) - (kd i k * (ip ((cre l) X)) ((cre j) X) - (ip ((cre k) ((cre l) X))) ((cre i) ((cre j) X))))) = …
  rw [eRh hk hl hi hj, eρh hk hi, eρh hk hj, eρh hl hi, eρh hl hj]; /-> ⊢ kd j l * (kd i k * nrmC 0 - ρh k i) - (kd k j * (kd i l * nrmC 0 - ρh l i) - (kd i l * ρh k j - (kd i k * ρh l j - Rh k l i j))) = … -/ ring
lemma GOO (hi : i < 7) (hk : k < 7) (hj : j < 7) (hl : l < 7) : G i k j l = gOO i k j l := by
  refine (SSc fun σ s τ t => qOO (so hi s) (so hk s) (so hj t) (so hl t)).trans ?_
  --> ⊢ (SS fun σ τ => kd (sp j τ) (sp l τ) * (kd (sp i σ) (sp k σ) * nrmC 0 - ρh (sp k σ) (sp i σ)) - kd (sp i σ) (sp l τ) * kd (sp k σ) (sp j τ) * nrmC 0 + kd (sp i σ) (sp l τ) * ρh (sp k σ) (sp j τ) + kd (sp k σ) (sp j τ) * ρh (sp l τ) (sp i σ) - kd (sp i σ) (sp k σ) * ρh (sp l τ) (sp j τ) + Rh (sp k σ) (sp l τ) (sp i σ) (sp j τ)) = gOO i k j l
  simp only [gOO, ← zh, ← zRh, SS, kdf]; ring
lemma GVV (ha : a < nVi) (hc : c < nVi) (hb : b < nVi) (hd : d < nVi) : G (7 + a) (7 + c) (7 + b) (7 + d) = sRp a b c d := by
  rw [← zRp]; refine SSc fun σ s τ t => ?_
  --> σ : ℕ;  s : σ < 2;  τ : ℕ;  t : τ < 2
  --> ⊢ q2 (sp (7 + a) σ) (sp (7 + c) σ) (sp (7 + b) τ) (sp (7 + d) τ) = Rp (sp a σ) (sp b τ) (sp c σ) (sp d τ)
  simp only [q2, s7, pΨ]; /-> ⊢ (ip ((ann (vi (sp b τ))) ((ann (vi (sp a σ))) X))) ((ann (vi (sp d τ))) ((ann (vi (sp c σ))) X)) = … -/ exact eRp (sv ha s) (sv hb t) (sv hc s) (sv hd t)
lemma GT (hi : i < 7) (ha : a < nVi) (hj : j < 7) (hb : b < nVi) : G i (7 + a) j (7 + b) = 2 * amW a b i j := by
  refine (SSc (g := fun σ τ => tt (sp i σ) (sp j τ) (sp a σ) (sp b τ)) fun σ s τ t => ?_).trans ?_
  --> σ : ℕ;  s : σ < 2;  τ : ℕ;  t : τ < 2
  --> ⊢ q2 (sp i σ) (sp (7 + a) σ) (sp j τ) (sp (7 + b) τ) = tt (sp i σ) (sp j τ) (sp a σ) (sp b τ)
  · rw [q2, s7, s7, pΨ, ann_ip (so hj t), ann_ip (so hi s), key (so hi s) (so hj t) (sv ha s) (sv hb t)]
    --> ⊢ (ip Ψ) (tt (sp i σ) (sp j τ) (sp a σ) (sp b τ) • Φ) = tt (sp i σ) (sp j τ) (sp a σ) (sp b τ)
    simp only [Ψ, map_add, map_smul, LinearMap.add_apply, ΦΦ, XΦ]; /-> ⊢ tt (sp i σ) (sp j τ) (sp a σ) (sp b τ) • (1 + 0) = tt (sp i σ) (sp j τ) (sp a σ) (sp b τ) -/ simp
  --> ⊢ (SS fun σ τ => tt (sp i σ) (sp j τ) (sp a σ) (sp b τ)) = 2 * amW a b i j
  · simp [SS, tt, uu, spf, amW]; /-> ⊢ 2 * (amT i j a b / 2 - amT j i a b / 2) + 2 * (amT i j a b / 2) + 2 * (amT i j a b / 2) + 2 * (amT i j a b / 2 - amT j i a b / 2) = 2 * (2 * amT i j a b - amT j i a b) -/ ring
lemma qJ (ha : a < 2 * nVi) (hc : c < 2 * nVi) (hi : i < 14) (hk : k < 14) : q2 (vi a) (vi c) i k = kd i k * ρp a c - Rm k a i c := by
  rw [q2, swp hi hk, pΨ, pΨ, eρp ha hc, eRm hk ha hi hc]
lemma qK (ha : a < 2 * nVi) (hc : c < 2 * nVi) (hi : i < 14) (hk : k < 14) : q2 (vi a) k i (vi c) = -(kd i k * ρp a c - Rm k a i c) := by
  rw [← qJ ha hc hi hk, q2, q2, aa (vi c), map_neg]
lemma GJ (ha : a < nVi) (hc : c < nVi) (hi : i < 7) (hk : k < 7) : G (7 + a) (7 + c) i k = gJJ a c i k := by
  simp only [G, s7]
  --> ⊢ (SS fun σ τ => q2 (vi (sp a σ)) (vi (sp c σ)) (sp i τ) (sp k τ)) = gJJ a c i k
  refine (SSc fun σ s τ t => qJ (sv ha s) (sv hc s) (so hi t) (so hk t)).trans ?_
  --> ⊢ (SS fun σ τ => kd (sp i τ) (sp k τ) * ρp (sp a σ) (sp c σ) - Rm (sp k τ) (sp a σ) (sp i τ) (sp c σ)) = gJJ a c i k
  simp only [gJJ, ← zp, ← zJ, SS, kdf]; ring
lemma GK (ha : a < nVi) (hk : k < 7) (hi : i < 7) (hc : c < nVi) : G (7 + a) k i (7 + c) = gKK a k i c := by
  simp only [G, s7]
  --> ⊢ (SS fun σ τ => q2 (vi (sp a σ)) (sp k σ) (sp i τ) (vi (sp c τ))) = gKK a k i c
  refine (SSc fun σ s τ t => qK (sv ha s) (sv hc t) (so hi t) (so hk s)).trans ?_
  --> ⊢ (SS fun σ τ => -(kd (sp i τ) (sp k σ) * ρp (sp a σ) (sp c τ) - Rm (sp k σ) (sp a σ) (sp i τ) (sp c τ))) = gKK a k i c
  simp only [gKK, ← zp, ← zK, SS, kdf]; ring
lemma SS0 {f : ℕ → ℕ → ℝ} (h : ∀ σ < 2, ∀ τ < 2, f σ τ = 0) : SS f = 0 := by simp [SS, h]
lemma G1 (ha : a < nVi) (hk : k < 7) (hj : j < 7) (hl : l < 7) : G (7 + a) k j l = 0 := by
  refine SS0 fun σ s τ t => ?_
  --> σ : ℕ;  s : σ < 2;  τ : ℕ;  t : τ < 2  ⊢ q2 (sp (7 + a) σ) (sp k σ) (sp j τ) (sp l τ) = 0
  have g := (GPX.p (sv ha s)).H (so hj t)
  --> g : GP (2 + -1) ((ann (sp j τ)) ((ann (vi (sp a σ))) X))
  rw [q2, s7, pΨ, Ψ, map_add, map_add, map_add, g.orth ((GPΦ.H (so hk s)).H (so hl t)), g.orth ((GPX.H (so hk s)).H (so hl t)), add_zero]
lemma G3 (hi : i < 7) (hc : c < nVi) (hb : b < nVi) (hd : d < nVi) : G i (7 + c) (7 + b) (7 + d) = 0 := by
  rw [Gs2]; refine SS0 fun σ s τ t => ?_
  --> σ : ℕ;  s : σ < 2;  τ : ℕ;  t : τ < 2  ⊢ q2 (sp (7 + b) σ) (sp (7 + d) σ) (sp i τ) (sp (7 + c) τ) = 0
  simp only [q2, s7, pΨ]
  --> ⊢ (ip ((ann (sp i τ)) ((ann (vi (sp b σ))) X))) ((ann (vi (sp c τ))) ((ann (vi (sp d σ))) X)) = 0
  exact ((GPX.p (sv hb s)).H (so hi t)).orth ((GPX.p (sv hd s)).p (sv hc t))
lemma cs {p} (h : p < 7 + nVi) : p < 7 ∨ ∃ a, a < nVi ∧ p = 7 + a := by
  by_cases e : p < 7
  --> e : p < 7
  · exact .inl e
  --> e : ¬p < 7
  · exact .inr ⟨p - 7, by omega, by omega⟩
lemma n7 (a : ℕ) : ¬ 7 + a < 7 := by omega
lemma G_eq {p q r s} (hp : p < 7 + nVi) (hq : q < 7 + nVi) (hr : r < 7 + nVi) (hs : s < 7 + nVi) : G p q r s = gTwo p q r s := by
  rcases cs hp with a | ⟨p, a, rfl⟩ <;> rcases cs hq with b | ⟨q, b, rfl⟩ <;> rcases cs hr with c | ⟨r, c, rfl⟩ <;> rcases cs hs with d | ⟨s, d, rfl⟩ <;> simp only [gTwo, gHo, gHv, a, b, c, d, n7, if_true, if_false, Nat.add_sub_cancel_left]
  --> a : p < 7;  b : q < 7;  c : r < 7;  d : s < 7  ⊢ G p q r s = gOO p q r s
  · exact GOO a b c d
  --> a : p < 7;  b : q < 7;  c : r < 7;  d : s < nVi;  hs : 7 + s < 7 + nVi  ⊢ G p q r (7 + s) = 0
  · rw [Gs2, Gs1, G1 d c b a]
  --> a : p < 7;  b : q < 7;  c : r < nVi;  hr : 7 + r < 7 + nVi;  d : s < 7  ⊢ G p q (7 + r) s = 0
  · rw [Gs2, G1 c d a b]
  --> a : p < 7;  b : q < 7;  c : r < nVi;  hr : 7 + r < 7 + nVi;  d : s < nVi;  hs : 7 + s < 7 + nVi
  --> ⊢ G p q (7 + r) (7 + s) = gJJ r s p q
  · rw [Gs2, GJ c d a b]
  --> a : p < 7;  b : q < nVi;  hq : 7 + q < 7 + nVi;  c : r < 7;  d : s < 7  ⊢ G p (7 + q) r s = 0
  · rw [Gs1, G1 b a d c]
  --> a : p < 7;  b : q < nVi;  hq : 7 + q < 7 + nVi;  c : r < 7;  d : s < nVi;  hs : 7 + s < 7 + nVi
  --> ⊢ G p (7 + q) r (7 + s) = 2 * amW q s p r
  · exact GT a b c d
  --> a : p < 7;  b : q < nVi;  hq : 7 + q < 7 + nVi;  c : r < nVi;  hr : 7 + r < 7 + nVi;  d : s < 7
  --> ⊢ G p (7 + q) (7 + r) s = gKK r s p q
  · rw [Gs2, GK c d a b]
  --> a : p < 7;  b : q < nVi;  hq : 7 + q < 7 + nVi;  c : r < nVi;  hr : 7 + r < 7 + nVi;  d : s < nVi
  --> hs : 7 + s < 7 + nVi  ⊢ G p (7 + q) (7 + r) (7 + s) = 0
  · exact G3 a b c d
  --> a : p < nVi;  hp : 7 + p < 7 + nVi;  b : q < 7;  c : r < 7;  d : s < 7  ⊢ G (7 + p) q r s = 0
  · exact G1 a b c d
  --> a : p < nVi;  hp : 7 + p < 7 + nVi;  b : q < 7;  c : r < 7;  d : s < nVi;  hs : 7 + s < 7 + nVi
  --> ⊢ G (7 + p) q r (7 + s) = gKK p q r s
  · exact GK a b c d
  --> a : p < nVi;  hp : 7 + p < 7 + nVi;  b : q < 7;  c : r < nVi;  hr : 7 + r < 7 + nVi;  d : s < 7
  --> ⊢ G (7 + p) q (7 + r) s = 2 * amW p r q s
  · rw [Gs1, GT b a d c]
  --> a : p < nVi;  hp : 7 + p < 7 + nVi;  b : q < 7;  c : r < nVi;  hr : 7 + r < 7 + nVi;  d : s < nVi
  --> hs : 7 + s < 7 + nVi  ⊢ G (7 + p) q (7 + r) (7 + s) = 0
  · rw [Gs1, G3 b a d c]
  --> a : p < nVi;  hp : 7 + p < 7 + nVi;  b : q < nVi;  hq : 7 + q < 7 + nVi;  c : r < 7;  d : s < 7
  --> ⊢ G (7 + p) (7 + q) r s = gJJ p q r s
  · exact GJ a b c d
  --> a : p < nVi;  hp : 7 + p < 7 + nVi;  b : q < nVi;  hq : 7 + q < 7 + nVi;  c : r < 7;  d : s < nVi
  --> hs : 7 + s < 7 + nVi  ⊢ G (7 + p) (7 + q) r (7 + s) = 0
  · rw [Gs2, G3 c d a b]
  --> a : p < nVi;  hp : 7 + p < 7 + nVi;  b : q < nVi;  hq : 7 + q < 7 + nVi;  c : r < nVi
  --> hr : 7 + r < 7 + nVi;  d : s < 7  ⊢ G (7 + p) (7 + q) (7 + r) s = 0
  · rw [Gs2, Gs1, G3 d c b a]
  --> a : p < nVi;  hp : 7 + p < 7 + nVi;  b : q < nVi;  hq : 7 + q < 7 + nVi;  c : r < nVi
  --> hr : 7 + r < 7 + nVi;  d : s < nVi;  hs : 7 + s < 7 + nVi
  --> ⊢ G (7 + p) (7 + q) (7 + r) (7 + s) = sRp p r q s
  · exact GVV a b c d
def γ (p q : ℕ) : ℝ := ip (ann (sp p 0) Ψ) (ann (sp q 0) Ψ) + ip (ann (sp p 1) Ψ) (ann (sp q 1) Ψ)
lemma γ_eq {p q} (hp : p < 7 + nVi) (hq : q < 7 + nVi) : γ p q = gOne p q := by
  have e {a k} (ha : a < 2 * nVi) (hk : k < 14) : ip (ann (vi a) Ψ) (ann k Ψ) = 0 := by
    rw [pΨ, Ψ, map_add, map_add, (GPX.p ha).orth (GPΦ.H hk), (GPX.p ha).orth (GPX.H hk), add_zero]
  have f {i k} (hi : i < 14) (hk : k < 14) : ip (ann i Ψ) (ann k Ψ) = kd i k * nrmC 0 - ρh k i := by rw [swp hi hk, ΨΨ, hΨ hi, hΨ hk, eρh hk hi]
  have s : 0 < 2 := by omega
  have t : 1 < 2 := by omega
  rcases cs hp with a | ⟨p, a, rfl⟩ <;> rcases cs hq with b | ⟨q, b, rfl⟩ <;> simp only [gOne, γ, s7, a, b, n7, if_true, if_false, Nat.add_sub_cancel_left]
  --> a : p < 7;  b : q < 7
  --> ⊢ (ip ((ann (sp p 0)) Ψ)) ((ann (sp q 0)) Ψ) + (ip ((ann (sp p 1)) Ψ)) ((ann (sp q 1)) Ψ) = 2 * kd p q * nrmC 0 - rhh q p
  · rw [f (so a s) (so b s), f (so a t) (so b t), ← zh]; simp only [kdf]; /-> ⊢ kd p q * nrmC 0 - ρh (sp q 0) (sp p 0) + (kd p q * nrmC 0 - ρh (sp q 1) (sp p 1)) = 2 * kd p q * nrmC 0 - (ρh (sp q 0) (sp p 0) + ρh (sp q 1) (sp p 1)) -/ ring
  --> a : p < 7;  b : q < nVi;  hq : 7 + q < 7 + nVi
  --> ⊢ (ip ((ann (sp p 0)) Ψ)) ((ann (vi (sp q 0))) Ψ) + (ip ((ann (sp p 1)) Ψ)) ((ann (vi (sp q 1))) Ψ) = 0
  · rw [ipc, e (sv b s) (so a s), ipc, e (sv b t) (so a t), add_zero]
  --> a : p < nVi;  hp : 7 + p < 7 + nVi;  b : q < 7
  --> ⊢ (ip ((ann (vi (sp p 0))) Ψ)) ((ann (sp q 0)) Ψ) + (ip ((ann (vi (sp p 1))) Ψ)) ((ann (sp q 1)) Ψ) = 0
  · rw [e (sv a s) (so b s), e (sv a t) (so b t), add_zero]
  --> a : p < nVi;  hp : 7 + p < 7 + nVi;  b : q < nVi;  hq : 7 + q < 7 + nVi
  --> ⊢ (ip ((ann (vi (sp p 0))) Ψ)) ((ann (vi (sp q 0))) Ψ) + (ip ((ann (vi (sp p 1))) Ψ)) ((ann (vi (sp q 1))) Ψ) = rhp p q
  · simp only [pΨ]; /-> ⊢ (ip ((ann (vi (sp p 0))) X)) ((ann (vi (sp q 0))) X) + (ip ((ann (vi (sp p 1))) X)) ((ann (vi (sp q 1))) X) = rhp p q -/ rw [eρp (sv a s) (sv b s), eρp (sv a t) (sv b t), zp]
lemma elem (c : ℝ) (h : ℕ → ℕ → ℝ) (g : ℕ → ℕ → ℕ → ℕ → ℝ) : element (2 * (7 + nVi)) (· % 2) c (fun p q => h (p / 2) (q / 2)) (fun p q r s => g (p / 2) (q / 2) (r / 2) (s / 2)) Ψ Ψ = c * nrmC 0 + ∑ p ∈ range (7 + nVi), ∑ q ∈ range (7 + nVi), h p q * gOne p q + (∑ p ∈ range (7 + nVi), ∑ q ∈ range (7 + nVi), ∑ r ∈ range (7 + nVi), ∑ s ∈ range (7 + nVi), g p q r s * gTwo p q r s) / 2 := by
  rw [element, ΨΨ]
  simp only [s2, ← sum_add_distrib]
  refine congrArg₂ (fun x y => c * nrmC 0 + x + y / 2) ?_ ?_
  · refine sum_congr rfl fun p hp => sum_congr rfl fun q hq => ?_
    --> p : ℕ;  hp : p ∈ range (7 + nVi);  q : ℕ;  hq : q ∈ range (7 + nVi)  ⊢ (long)
    rw [mem_range] at hp hq
    --> hp : p < 7 + nVi;  hq : q < 7 + nVi  ⊢ (long)
    rw [← γ_eq hp hq]; simp [spf, γ]; /-> ⊢ h p q * ((dot (2 * (7 + nVi))) ((ann (sp p 0)) Ψ)) ((ann (sp q 0)) Ψ) + h p q * ((dot (2 * (7 + nVi))) ((ann (sp p 1)) Ψ)) ((ann (sp q 1)) Ψ) = h p q * ((ip ((ann (sp p 0)) Ψ)) ((ann (sp q 0)) Ψ) + (ip ((ann (sp p 1)) Ψ)) ((ann (sp q 1)) Ψ)) -/ ring
  · refine sum_congr rfl fun p hp => sum_congr rfl fun q hq => sum_congr rfl fun r hr => sum_congr rfl fun s hs => ?_
    --> p : ℕ;  hp : p ∈ range (7 + nVi);  q : ℕ;  hq : q ∈ range (7 + nVi);  r : ℕ;  hr : r ∈ range (7 + nVi)
    --> s : ℕ;  hs : s ∈ range (7 + nVi)  ⊢ (long)
    rw [mem_range] at hp hq hr hs
    --> hp : p < 7 + nVi;  hq : q < 7 + nVi;  hr : r < 7 + nVi;  hs : s < 7 + nVi  ⊢ (long)
    rw [← G_eq hp hq hr hs]; simp [spf, G, SS, q2]; ring
end Fo

end
end BN
end

-- Module Up
def Up.Facts : Prop :=
  (∀ «z» : ℕ, «z» < Numerics.«mZU» → (((Numerics.«nPU» «z») ≤ (1000 : ℕ)) ∧ ((∀ «c» : ℕ, «c» < (Numerics.«nMU» «z») → (∀ «j» : ℕ, «j» < (Numerics.«nPU» «z») → ((Numerics.«dCoU» «z» «c» «j») ≤ (72057594037927936 : ℕ)))) ∧ (∀ «i» : ℕ, «i» < (Numerics.«nPU» «z») → (∀ «m» : ℕ, … (the rest restates the numerics in Lean)
section
open MeasureTheory QM Finset Numerics
open scoped RealInnerProductSpace
namespace BN
noncomputable section
set_option maxHeartbeats 150000

def OKU (z : ℕ) : Prop := Up.Facts ∧ z < mZU
variable {z : ℕ}
lemma qa_posU (z j : ℕ) : 0 < qaU z j := posv_pos _
def KBU (_z : ℕ) : Bil := BC
lemma KB_elU (z : ℕ) (g h : Gs) : KBU z (el g) (el h) = g.q * h.q * kerU z (1/g.a+1/h.a) (g.dd h) := BC_el g h

def prmU (z j : ℕ) : Gs := ⟨qwU z j, qaU z j, qxU z j, qyU z j, qzU z j, qa_posU z j⟩
def phiU (z c : ℕ) : Nice := lc (nPU z) (cofU z c) fun j => sy (irrU z c) (prmU z j)
def parU (z a : ℕ) : Gs := (prmU z (piU z a)).mul ((prmU z (pjU z a)).img (pgU z a))
lemma irr_ltU (z c : ℕ) : irrU z c < 4 := Nat.mod_lt _ four_pos
lemma irx_ltU (z a c : ℕ) : irxU z a c < 4 := xr4 (irr_ltU z a) (irr_ltU z c)
lemma irx_commU (z a c : ℕ) : irxU z a c = irxU z c a := xrc (irr_ltU z a) (irr_ltU z c)
lemma ev_phiU (z c : ℕ) : Ev (irrU z c) (phiU z c) := ev_lc (irr_ltU z c) _ _ _
lemma ev_ppU (z a c : ℕ) : Ev (irxU z a c) (phiU z a * phiU z c) := Ev.mul (irr_ltU z a) (irr_ltU z c) (ev_phiU z a) (ev_phiU z c)
lemma ovl_okU (z a b : ℕ) : ovlU z a b = BS (phiU z a) (phiU z b) := by
  unfold ovlU; split_ifs with c
  --> c : irrU z a = irrU z b  ⊢ ∑ i ∈ range (nPU z), cofU z a i * ovhU z b i = (BS (phiU z a)) (phiU z b)
  · rw [phiU, phiU, lc_bf, bf_eq, c]
    --> ⊢ … = dt (nPU z) (cofU z a) (mv (nPU z) (fun i j => (BS (sy (irrU z b) (prmU z i))) (sy (irrU z b) (prmU z j))) (cofU z b))
    simp only [inv_S.sy (irr_ltU z b) (irr_ltU z b), if_true, BS_img]; /-> ⊢ … = dt (nPU z) (cofU z a) (mv (nPU z) (fun i j => ∑ x ∈ range 4, had (irrU z b) x * fS (prmU z i).w (prmU z i).a (prmU z i).x (prmU z i).y (prmU z i).z (prmU z j).w (prmU z j).a (prmU z j).x (prmU z j).y (prmU z j).z x) (cofU z b)) -/ rfl
  --> c : ¬irrU z a = irrU z b  ⊢ 0 = (BS (phiU z a)) (phiU z b)
  · exact (inv_S.orth (irr_ltU z a) (irr_ltU z b) (ev_phiU z a) (ev_phiU z b) c).symm
lemma invKU (z : ℕ) : Inv (KBU z) := by
  intro γ hg g h
  --> γ : ℕ;  hg : γ < 4;  g h : Gs  ⊢ ((KBU z) (el (g.img γ))) (el (h.img γ)) = ((KBU z) (el g)) (el h)
  rw [KB_elU, KB_elU]; congr 2
  --> ⊢ (g.img γ).dd (h.img γ) = g.dd h
  interval_cases γ <;> simp [Gs.dd, Gs.img, dsq, sqr, sgx, sgy] <;> ring
lemma symKU (z : ℕ) (g h : Gs) : KBU z (el g) (el h) = KBU z (el h) (el g) := by
  rw [KB_elU, KB_elU, mul_comm g.q, add_comm]; congr 2
  --> ⊢ g.dd h = h.dd g
  simp only [Gs.dd, dsq, sqr]; ring
lemma flg_parU (z a : ℕ) : Flg (parU z a) (bflU z a) := Flg.mul (flg_ok (prmU z _)) (flg_ok (prmU z _)) _
lemma kf_okU (H : OKU z) {a e : ℕ} (ha : a < nBU z) (he : e < 4 * nBU z) : |vva (kfU z a e) - KBU z (el (parU z a)) (el ((parU z (e/4)).img (e%4)))| ≤ 1/2^44 := by
  have g4 : e % 4 < 4 := by omega
  have k {a b : ℕ} (h : b ≤ a) (ha : a < nBU z) (p : 0 < kcU z a b (e%4)) : |vva (kcU z a b (e%4)) - KBU z (el (parU z a)) (el ((parU z b).img (e%4)))| ≤ 1/2^44 := by
    rw [kcU, klU, if_pos ⟨h, ha, (can_f _ g4 _ (flg_parU z a).1 _ (flg_parU z b).1).2.2⟩] at p ⊢
    --> p : 0 < rna (bqU z a * bqU z b * kerU z (bsU z a + bsU z b) (dsq (bxU z a) (byU z a) (bzU z a) (sgx (can (e % 4) (bflU z a) (bflU z b)) * bxU z b) (sgy (can (e % 4) (bflU z a) (bflU z b)) * byU z b) (bzU z b)))
    --> ⊢ |vva (rna (bqU z a * bqU z b * kerU z (bsU z a + bsU z b) (dsq (bxU z a) (byU z a) (bzU z a) (sgx (can (e % 4) (bflU z a) (bflU z b)) * bxU z b) (sgy (can (e % 4) (bflU z a) (bflU z b)) * byU z b) (bzU z b)))) - …| ≤ 1 / 2 ^ 44
    rw [← (invKU z).cn g4 (flg_parU z a) (flg_parU z b), KB_elU]
    --> ⊢ |… - (parU z a).q * ((parU z b).img (can (e % 4) (bflU z a) (bflU z b))).q * kerU z (1 / (parU z a).a + 1 / ((parU z b).img (can (e % 4) (bflU z a) (bflU z b))).a) ((parU z a).dd ((parU z b).img (can (e % 4) (bflU z a) (bflU z b))))| ≤ 1 / 2 ^ 44
    exact rna_ok p
  have p := (H.1.2.1 z H.2) a ha e he
  --> p : 0 < kfU z a e
  unfold kfU at p ⊢; split_ifs at p ⊢ with c
  --> c : e / 4 ≤ a;  p : 0 < kcU z a (e / 4) (e % 4)
  --> ⊢ |vva (kcU z a (e / 4) (e % 4)) - ((KBU z) (el (parU z a))) (el ((parU z (e / 4)).img (e % 4)))| ≤ 1 / 2 ^ 44
  · exact k c ha p
  --> c : ¬e / 4 ≤ a;  p : 0 < kcU z (e / 4) a (e % 4)
  --> ⊢ |vva (kcU z (e / 4) a (e % 4)) - ((KBU z) (el (parU z a))) (el ((parU z (e / 4)).img (e % 4)))| ≤ 1 / 2 ^ 44
  · rw [(invKU z).mov g4, symKU]; /-> ⊢ |vva (kcU z (e / 4) a (e % 4)) - ((KBU z) (el (parU z (e / 4)))) (el ((parU z a).img (e % 4)))| ≤ 1 / 2 ^ 44 -/ exact k (by omega) (by omega) p
def imgU (z m : ℕ) : Nice := el ((prmU z (m/4)).img (m%4))
def cfU (z c m : ℕ) : ℝ := had (irrU z c) (m%4) * vvc (dCoU z c (m/4))
lemma phi_eqU (z c : ℕ) : phiU z c = lc (4 * nPU z) (cfU z c) (imgU z) := by
  refine Eq.trans ?_ (sum4m _ fun j γ => (had (irrU z c) γ * vvc (dCoU z c j)) • el ((prmU z j).img γ)).symm
  --> ⊢ phiU z c = ∑ j ∈ range (nPU z), ∑ γ ∈ range 4, (had (irrU z c) γ * vvc (dCoU z c j)) • el ((prmU z j).img γ)
  refine scg fun j _ => ?_
  --> j : ℕ;  x✝ : j < nPU z  ⊢ cofU z c j • (fun j => sy (irrU z c) (prmU z j)) j = …
  simp only [sy, smul_sum, smul_smul, cofU]; /-> ⊢ ∑ x ∈ range 4, (2 * vvc (dCoU z c j) * (had (irrU z c) x / 2)) • el ((prmU z j).img x) = … -/ exact scg fun _ _ => by congr 1; /-> x✝ : x✝¹ < 4  ⊢ 2 * vvc (dCoU z c j) * (had (irrU z c) x✝¹ / 2) = had (irrU z c) x✝¹ * vvc (dCoU z c j) -/ ring
lemma pair_eqU (H : OKU z) {i m : ℕ} (hi : i < nPU z) (hm : m < 4 * nPU z) : el (prmU z i) * imgU z m = el ((parU z (dIxU z i m / 4)).img (dIxU z i m % 4)) := by
  have p := ((H.1.1 z H.2).2.2 i hi m hm).2
  --> p : prokU z i (m / 4) (m % 4) (dIxU z i m / 4) (dIxU z i m % 4) = 1
  have s {i g j h : ℕ} (e : sameU z i g j h = 1) (hg : g < 4) (hh : h < 4) : (prmU z i).img g = (prmU z j).img h := by
    unfold sameU at e; obtain ⟨rfl, e2⟩ := of_ite e
    --> e2 : bnd g (qfU z i) = bnd h (qfU z i)
    --> e : (if i = i ∧ bnd g (qfU z i) = bnd h (qfU z i) then 1 else 0) = 1
    --> ⊢ (prmU z i).img g = (prmU z i).img h
    have f : Flg (prmU z i) (qfU z i) := flg_ok (prmU z i)
    rw [← f.img hg, e2, f.img hh]
  have m4 (x : ℕ) : x % 4 < 4 := by omega
  have g4 (a) : pgU z a < 4 := m4 _
  unfold prokU at p
  --> p : (if sameU z i 0 (piU z (dIxU z i m / 4)) (dIxU z i m % 4) = 1 ∧ sameU z (m / 4) (m % 4) (pjU z (dIxU z i m / 4)) (xr (pgU z (dIxU z i m / 4)) (dIxU z i m % 4)) = 1 ∨ sameU z (m / 4) (m % 4) (piU z (dIxU z i m / 4)) (dIxU z i m % 4) = 1 ∧ sameU z i 0 (pjU z (dIxU z i m / 4)) (xr (pgU z (dIxU z i m / 4)) (dIxU z i m % 4)) = 1 then 1 else 0) = 1
  rw [parU, ← mul_img, ← el_mul, img_img _ (g4 _) (m4 _), imgU]
  --> ⊢ el (prmU z i) * el ((prmU z (m / 4)).img (m % 4)) = el ((prmU z (piU z (dIxU z i m / 4))).img (dIxU z i m % 4)) * el ((prmU z (pjU z (dIxU z i m / 4))).img (xr (pgU z (dIxU z i m / 4)) (dIxU z i m % 4)))
  rcases of_ite p with ⟨a, b⟩ | ⟨a, b⟩
  --> a : sameU z i 0 (piU z (dIxU z i m / 4)) (dIxU z i m % 4) = 1
  --> b : sameU z (m / 4) (m % 4) (pjU z (dIxU z i m / 4)) (xr (pgU z (dIxU z i m / 4)) (dIxU z i m % 4)) = 1
  · rw [← s a four_pos (m4 _), ← s b (m4 _) (xr4 (g4 _) (m4 _)), img_zero]
  --> a : sameU z (m / 4) (m % 4) (piU z (dIxU z i m / 4)) (dIxU z i m % 4) = 1
  --> b : sameU z i 0 (pjU z (dIxU z i m / 4)) (xr (pgU z (dIxU z i m / 4)) (dIxU z i m % 4)) = 1
  · rw [← s a (m4 _) (m4 _), ← s b four_pos (xr4 (g4 _) (m4 _)), img_zero, mul_comm]
lemma cfn_okU (H : OKU z) {c h m : ℕ} (hc : c < nMU z) (hh : h < 4) (hm : m < 4 * nPU z) : cfnU z c h m ≤ 72057594037927936 ∧ vvc (cfnU z c h m) = had h (m%4) * cfU z c m ∧ |vvc (cfnU z c h m)| = |vvc (dCoU z c (m/4))| := by
  have m4 : m % 4 < 4 := by omega
  obtain ⟨a, b, d⟩ := flp_ok (irr_ltU z c) m4 ((H.1.1 z H.2).2.1 c hc (m/4) (by omega))
  --> a : flp (irrU z c) (m % 4) (dCoU z c (m / 4)) ≤ 72057594037927936
  --> b : vvc (flp (irrU z c) (m % 4) (dCoU z c (m / 4))) = had (irrU z c) (m % 4) * vvc (dCoU z c (m / 4))
  --> d : |vvc (flp (irrU z c) (m % 4) (dCoU z c (m / 4)))| = |vvc (dCoU z c (m / 4))|
  rw [cfU, ← b, ← d]; /-> ⊢ cfnU z c h m ≤ 72057594037927936 ∧ vvc (cfnU z c h m) = had h (m % 4) * vvc (flp (irrU z c) (m % 4) (dCoU z c (m / 4))) ∧ |vvc (cfnU z c h m)| = |vvc (flp (irrU z c) (m % 4) (dCoU z c (m / 4)))| -/ exact flp_ok hh m4 a
lemma erE_geU (z c : ℕ) : 1 ≤ erEU z c := by
  have : 0 ≤ ∑ j ∈ range (nPU z), |vvc (dCoU z c j)| := by positivity
  unfold erEU; /-> ⊢ 1 ≤ 8 + 4 * ∑ j ∈ range (nPU z), |vvc (dCoU z c j)| -/ linarith
lemma erE_okU {c : ℕ} {x : ℕ → ℕ} (h : ∀ m < 4 * nPU z, |vvc (x m)| = |vvc (dCoU z c (m/4))|) : ∑ m ∈ range (4 * nPU z), |vvc (x m)| + 2 ≤ erEU z c := by
  rw [scg h, sum4m _ fun j _ => |vvc (dCoU z c j)|, erEU]
  --> ⊢ ∑ j ∈ range (nPU z), ∑ γ ∈ range 4, |vvc (dCoU z c j)| + 2 ≤ 8 + 4 * ∑ j ∈ range (nPU z), |vvc (dCoU z c j)|
  simp only [sum_const, card_range, nsmul_eq_mul, ← mul_sum]; push_cast; /-> ⊢ 4 * ∑ i ∈ range (nPU z), |vvc (dCoU z c i)| + 2 ≤ 8 + 4 * ∑ i ∈ range (nPU z), |vvc (dCoU z c i)| -/ linarith
lemma ta_okU (H : OKU z) {a c e : ℕ} (ha : a < nBU z) (hc : c < nMU z) (he : e < 4 * nPU z) :
    |vva (taU z a c (cnmU (bflU z a) e)) - KBU z (el (prmU z (e/4)) * phiU z c) (el ((parU z a).img (e%4)))| ≤ erEU z c / 2^44 := by
  have p := (H.1.2.2.1 z H.2) a ha c hc e he
  --> p : 0 < taU z a c (cnmU (bflU z a) e)
  have n := (H.1.1 z H.2).1
  --> n : nPU z ≤ 1000
  have m4 (x : ℕ) : x % 4 < 4 := by omega
  have t : ∀ g < 4, ∀ f < 4, bnd g f < 4 ∧ bnd (bnd g f) f = bnd g f := by unfold bnd; decide
  obtain ⟨t1, t2⟩ := t _ (m4 e) _ (flg_parU z a).1
  --> t1 : bnd (e % 4) (bflU z a) < 4
  --> t2 : bnd (bnd (e % 4) (bflU z a)) (bflU z a) = bnd (e % 4) (bflU z a)
  have e1 : cnmU (bflU z a) e / 4 = e / 4 := by unfold cnmU; /-> ⊢ (4 * (e / 4) + bnd (e % 4) (bflU z a)) / 4 = e / 4 -/ omega
  have e2 : cnmU (bflU z a) e % 4 = bnd (e%4) (bflU z a) := by unfold cnmU; /-> ⊢ (4 * (e / 4) + bnd (e % 4) (bflU z a)) % 4 = bnd (e % 4) (bflU z a) -/ omega
  rw [← (flg_parU z a).img (m4 e), ← e1, ← e2, ← mul_one (erEU z c)]; rw [← e2] at t2
  --> t2 : bnd (cnmU (bflU z a) e % 4) (bflU z a) = cnmU (bflU z a) e % 4
  --> ⊢ |vva (taU z a c (cnmU (bflU z a) e)) - ((KBU z) (el (prmU z (cnmU (bflU z a) e / 4)) * phiU z c)) (el ((parU z a).img (cnmU (bflU z a) e % 4)))| ≤ erEU z c * 1 / 2 ^ 44
  generalize cnmU (bflU z a) e = f at *
  --> f : ℕ;  p : 0 < taU z a c f;  t2 : bnd (f % 4) (bflU z a) = f % 4;  e1 : f / 4 = e / 4
  --> e2 : f % 4 = bnd (e % 4) (bflU z a)
  --> ⊢ |vva (taU z a c f) - ((KBU z) (el (prmU z (f / 4)) * phiU z c)) (el ((parU z a).img (f % 4)))| ≤ erEU z c * 1 / 2 ^ 44
  have hf : f / 4 < nPU z := by omega
  refine stepA (n := 4 * nPU z) (x := cfnU z c 0) (y := fun m => kfU z a (ixnU z f m)) (Y := fun m => KBU z (el (prmU z (f/4)) * imgU z m) (el ((parU z a).img (f%4))))
    (by rw [taU, if_pos ⟨ha, hc, by omega, t2⟩]; rfl) (by omega) p (erE_okU fun m hm => (cfn_okU H hc four_pos hm).2.2) le_rfl (fun m hm => ?_) ?_
  --> m : ℕ;  hm : m < 4 * nPU z
  --> ⊢ |vva (kfU z a (ixnU z f m)) - ((KBU z) (el (prmU z (f / 4)) * imgU z m)) (el ((parU z a).img (f % 4)))| ≤ 1 / 2 ^ 44
  · have b := ((H.1.1 z H.2).2.2 _ hf m hm).1
    --> b : dIxU z (f / 4) m / 4 < nBU z
    have x := xr4 (m4 (dIxU z (f/4) m)) (m4 f)
    --> x : xr (dIxU z (f / 4) m % 4) (f % 4) < 4
    have := kf_okU H ha (e := ixnU z f m) (by unfold ixnU; /-> ⊢ 4 * (dIxU z (f / 4) m / 4) + xr (dIxU z (f / 4) m % 4) (f % 4) < 4 * nBU z -/ omega)
    --> this : |vva (kfU z a (ixnU z f m)) - ((KBU z) (el (parU z a))) (el ((parU z (ixnU z f m / 4)).img (ixnU z f m % 4)))| ≤ 1 / 2 ^ 44
    rw [pair_eqU H hf hm, (invKU z).mov (m4 f), img_img _ (m4 _) (m4 _), symKU]
    --> ⊢ |vva (kfU z a (ixnU z f m)) - ((KBU z) (el (parU z a))) (el ((parU z (dIxU z (f / 4) m / 4)).img (xr (dIxU z (f / 4) m % 4) (f % 4))))| ≤ 1 / 2 ^ 44
    rwa [show ixnU z f m / 4 = dIxU z (f/4) m / 4 by unfold ixnU; omega, show ixnU z f m % 4 = xr (dIxU z (f/4) m % 4) (f%4) by unfold ixnU; omega] at this
  --> ⊢ … = ∑ k ∈ range (4 * nPU z), vvc (cfnU z c 0 k) * ((KBU z) (el (prmU z (f / 4)) * imgU z k)) (el ((parU z a).img (f % 4)))
  · rw [phi_eqU, mul_lc, lc_l]; /-> ⊢ ∑ i ∈ range (4 * nPU z), cfU z c i * ((KBU z) (el (prmU z (f / 4)) * imgU z i)) (el ((parU z a).img (f % 4))) = … -/ exact scg fun m hm => by rw [(cfn_okU H hc four_pos hm).2.1, had0, one_mul]
lemma tb_okU (H : OKU z) {a c b : ℕ} (ha : a < nMU z) (hc : c ≤ a) (hb : b < nBU z) :
    |vva (tbU z a c b) - KBU z (phiU z a * phiU z c) (el (parU z b))| ≤ erEU z a * erEU z c / 2^44 := by
  have n := (H.1.1 z H.2).1
  --> n : nPU z ≤ 1000
  refine stepA (n := 4 * nPU z) (x := cfnU z a (irrU z c)) (y := fun m => taU z b c (cnmU (bflU z b) m))
    (by rw [tbU, if_pos ⟨hc, ha, hb⟩]; rfl) (by omega) (((H.1.2.2.2.1 z H.2) a ha c (by omega)).1 b hb) (erE_okU fun m hm => (cfn_okU H ha (irr_ltU z c) hm).2.2) (erE_geU z c) (fun m hm => ta_okU H hb (by omega) hm) ?_
  --> ⊢ … = ∑ k ∈ range (4 * nPU z), vvc (cfnU z a (irrU z c) k) * ((KBU z) (el (prmU z (k / 4)) * phiU z c)) (el ((parU z b).img (k % 4)))
  rw [phi_eqU z a, lc_mul, lc_l]; refine scg fun m hm => ?_
  --> m : ℕ;  hm : m < 4 * nPU z
  --> ⊢ cfU z a m * ((KBU z) (imgU z m * phiU z c)) (el (parU z b)) = vvc (cfnU z a (irrU z c) m) * ((KBU z) (el (prmU z (m / 4)) * phiU z c)) (el ((parU z b).img (m % 4)))
  have m4 : m % 4 < 4 := by omega
  rw [(cfn_okU H ha (irr_ltU z c) hm).2.1, ← (invKU z).rf m4 ((Rf.one (prmU z (m/4))).mul (ev_phiU z c _ m4)) (.one ((parU z b).img (m%4))), img2 _ m4, mul_smulN, imgU]
  --> ⊢ cfU z a m * ((KBU z) (el ((prmU z (m / 4)).img (m % 4)) * phiU z c)) (el (parU z b)) = had (irrU z c) (m % 4) * cfU z a m * ((KBU z) (had (irrU z c) (m % 4) • (el ((prmU z (m / 4)).img (m % 4)) * phiU z c))) (el (parU z b))
  rcases had_pm (irr_ltU z c) m4 with e | e <;> simp [e]
lemma tc_okU (H : OKU z) {a c d i : ℕ} (ha : a < nMU z) (hc : c ≤ a) (hd : d < nMU z) (hi : i < nPU z) :
    |vva (tcU z a c d i) - KBU z (phiU z a * phiU z c) (el (prmU z i) * phiU z d)| ≤ erEU z d * (erEU z a * erEU z c) / 2^44 := by
  have n := (H.1.1 z H.2).1
  --> n : nPU z ≤ 1000
  have m4 (x : ℕ) : x % 4 < 4 := by omega
  have f (m) (hm : m < 4 * nPU z) := flp_ok (irx_ltU z a c) (m4 (dIxU z i m)) (cfn_okU H hd four_pos hm).1
  --> f : ∀ m < 4 * nPU z, flp (irxU z a c) (dIxU z i m % 4) (cfnU z d 0 m) ≤ 72057594037927936 ∧ vvc (flp (irxU z a c) (dIxU z i m % 4) (cfnU z d 0 m)) = had (irxU z a c) (dIxU z i m % 4) * vvc (cfnU z d 0 m) ∧ |vvc (flp (irxU z a c) (dIxU z i m % 4) (cfnU z d 0 m))| = |vvc (cfnU z d 0 m)|
  have e (m) : ixnU z (4*i) m / 4 = dIxU z i m / 4 := by
    have := xr4 (m4 (dIxU z i m)) (m4 (4*i))
    --> this : xr (dIxU z i m % 4) (4 * i % 4) < 4
    rw [ixnU, show 4*i/4 = i by omega]; /-> ⊢ (4 * (dIxU z i m / 4) + xr (dIxU z i m % 4) (4 * i % 4)) / 4 = dIxU z i m / 4 -/ omega
  refine stepA (n := 4 * nPU z) (x := cgnU z d (irxU z a c) i) (y := fun m => tbU z a c (dIxU z i m / 4))
    (by rw [tcU, if_pos ⟨hc, ha, hd, hi⟩]; simp only [e]; rfl) (by omega) (((H.1.2.2.2.1 z H.2) a ha c (by omega)).2.1 d hd i hi) (erE_okU fun m hm => (f m hm).2.2.trans (cfn_okU H hd four_pos hm).2.2)
    (one_le_mul_of_one_le_of_one_le (erE_geU z a) (erE_geU z c)) (fun m hm => tb_okU H ha hc ((H.1.1 z H.2).2.2 i hi m hm).1) ?_
  --> ⊢ … = ∑ k ∈ range (4 * nPU z), vvc (cgnU z d (irxU z a c) i k) * ((KBU z) (phiU z a * phiU z c)) (el (parU z (dIxU z i k / 4)))
  rw [phi_eqU z d, mul_lc (v := el _), lc_r]; refine scg fun m hm => ?_
  --> m : ℕ;  hm : m < 4 * nPU z
  --> ⊢ cfU z d m * ((KBU z) (phiU z a * phiU z c)) (el (prmU z i) * imgU z m) = vvc (cgnU z d (irxU z a c) i m) * ((KBU z) (phiU z a * phiU z c)) (el (parU z (dIxU z i m / 4)))
  rw [cgnU, (f m hm).2.1, (cfn_okU H hd four_pos hm).2.1, had0, pair_eqU H hi hm, (invKU z).ev (irx_ltU z a c) (m4 _) (ev_ppU z a c) (.one _)]; /-> ⊢ cfU z d m * (had (irxU z a c) (dIxU z i m % 4) * …) = had (irxU z a c) (dIxU z i m % 4) * (1 * cfU z d m) * ((KBU z) (phiU z a * phiU z c)) (el (parU z (dIxU z i m / 4))) -/ ring
lemma td_okU (H : OKU z) {a c b d : ℕ} (ha : a < nMU z) (hc : c ≤ a) (hd : d < nMU z) (hb : b ≤ d) (e : irxU z a c = irxU z b d) :
    |4 * vva (tdU z a c b d) - KBU z (phiU z a * phiU z c) (phiU z b * phiU z d)| ≤ (erEU z a * erEU z c) * (erEU z b * erEU z d) / 2^44 := by
  have n := (H.1.1 z H.2).1
  --> n : nPU z ≤ 1000
  have := stepA (o := tdU z a c b d) (n := nPU z) (x := dCoU z b) (y := tcU z a c d) (E := erEU z b / 4) (T := KBU z (phiU z a * phiU z c) (phiU z b * phiU z d) / 4) rfl (by omega)
    ((((H.1.2.2.2.1 z H.2) a ha c (by omega)).2.2 d hd b (by omega)).resolve_left (not_not.2 e)) (by unfold erEU; /-> ⊢ ∑ k ∈ range (nPU z), |vvc (dCoU z b k)| + 2 ≤ (8 + 4 * ∑ j ∈ range (nPU z), |vvc (dCoU z b j)|) / 4 -/ linarith)
    (one_le_mul_of_one_le_of_one_le (erE_geU z d) (one_le_mul_of_one_le_of_one_le (erE_geU z a) (erE_geU z c))) (fun i hi => tc_okU H ha hc hd hi) (by
      --> ⊢ … / 4 = ∑ k ∈ range (nPU z), vvc (dCoU z b k) * ((KBU z) (phiU z a * phiU z c)) (el (prmU z k) * phiU z d)
      rw [show phiU z b = lc (nPU z) (cofU z b) (fun j => lc 4 (fun γ => had (irrU z b) γ / 2) fun γ => el ((prmU z j).img γ)) from rfl, lc_mul, lc_r, sum_div]
      --> ⊢ ∑ i ∈ range (nPU z), cofU z b i * ((KBU z) (phiU z a * phiU z c)) ((lc 4 (fun γ => had (irrU z b) γ / 2) fun γ => el ((prmU z i).img γ)) * phiU z d) / 4 = …
      refine scg fun j _ => ?_
      --> j : ℕ;  x✝ : j < nPU z
      --> ⊢ cofU z b j * ((KBU z) (phiU z a * phiU z c)) ((lc 4 (fun γ => had (irrU z b) γ / 2) fun γ => el ((prmU z j).img γ)) * phiU z d) / 4 = vvc (dCoU z b j) * ((KBU z) (phiU z a * phiU z c)) (el (prmU z j) * phiU z d)
      rw [lc_mul, lc_r, scg (g := fun _ => KBU z (phiU z a * phiU z c) (el (prmU z j) * phiU z d) / 2)]
      --> ⊢ (cofU z b j * ∑ i ∈ range 4, … / 2) / 4 = vvc (dCoU z b j) * ((KBU z) (phiU z a * phiU z c)) (el (prmU z j) * phiU z d)
      · simp [cofU]; /-> ⊢ 2 * vvc (dCoU z b j) * (4 * (… / 2)) / 4 = … -/ ring
      --> ⊢ ∀ i < 4, had (irrU z b) i / 2 * ((KBU z) (phiU z a * phiU z c)) (el ((prmU z j).img i) * phiU z d) = … / 2
      intro γ hg
      --> γ : ℕ;  hg : γ < 4
      --> ⊢ had (irrU z b) γ / 2 * ((KBU z) (phiU z a * phiU z c)) (el ((prmU z j).img γ) * phiU z d) = …
      have k := (invKU z).ev (irx_ltU z a c) hg (ev_ppU z a c) ((Rf.one (prmU z j)).mul (ev_phiU z d γ hg))
      --> k : ((KBU z) (phiU z a * phiU z c)) (el ((prmU z j).img γ) * had (irrU z d) γ • phiU z d) = had (irxU z a c) γ * ((KBU z) (phiU z a * phiU z c)) (el (prmU z j) * phiU z d)
      rw [e, irxU, had_xr' (irr_ltU z b) (irr_ltU z d) hg, mul_smulN, map_smul, smul_eq_mul] at k
      --> k : had (irrU z d) γ * ((KBU z) (phiU z a * phiU z c)) (el ((prmU z j).img γ) * phiU z d) = had (irrU z b) γ * had (irrU z d) γ * …
      rcases had_pm (irr_ltU z b) hg with x | x <;> rcases had_pm (irr_ltU z d) hg with y | y <;> rw [x, y] at k <;> rw [x] <;> linarith)
  --> this : |vva (tdU z a c b d) - ((KBU z) (phiU z a * phiU z c)) (phiU z b * phiU z d) / 4| ≤ erEU z b / 4 * (erEU z d * (erEU z a * erEU z c)) / 2 ^ 44
  rw [abs_le] at this ⊢; constructor <;> linarith [this.1, this.2]
lemma eri_okU (H : OKU z) {a c b d : ℕ} (ha : a < nMU z) (hc : c < nMU z) (hb : b < nMU z) (hd : d < nMU z) :
    |eriU z a c b d - KBU z (phiU z a * phiU z c) (phiU z b * phiU z d)| ≤ (erEU z a * erEU z c) * (erEU z b * erEU z d) / 2^44 := by
  unfold eriU; split_ifs with e
  --> e : irxU z a c = irxU z b d  ⊢ |4 * vva (tdU z (max a c) (min a c) (min b d) (max b d)) - …| ≤ …
  · have k (a c : ℕ) : irxU z (max a c) (min a c) = irxU z a c ∧ phiU z (max a c) * phiU z (min a c) = phiU z a * phiU z c ∧ erEU z (max a c) * erEU z (min a c) = erEU z a * erEU z c := by
      rcases le_total a c with h | h
      --> h : a ≤ c
      · rw [max_eq_right h, min_eq_left h]; /-> ⊢ irxU z c a = irxU z a c ∧ phiU z c * phiU z a = phiU z a * phiU z c ∧ erEU z c * erEU z a = erEU z a * erEU z c -/ exact ⟨irx_commU .., mul_comm .., mul_comm ..⟩
      --> h : c ≤ a
      · rw [max_eq_left h, min_eq_right h]; /-> ⊢ irxU z a c = irxU z a c ∧ phiU z a * phiU z c = phiU z a * phiU z c ∧ erEU z a * erEU z c = erEU z a * erEU z c -/ exact ⟨rfl, rfl, rfl⟩
    have := td_okU H (max_lt ha hc) (min_le_max (a := a) (b := c)) (max_lt hb hd) (min_le_max (a := b) (b := d)) (by rw [(k a c).1, irx_commU z (min b d), (k b d).1, e])
    --> this : |4 * vva (tdU z (max a c) (min a c) (min b d) (max b d)) - ((KBU z) (phiU z (max a c) * phiU z (min a c))) (phiU z (min b d) * phiU z (max b d))| ≤ erEU z (max a c) * erEU z (min a c) * (erEU z (min b d) * erEU z (max b d)) / 2 ^ 44
    rwa [mul_comm (phiU z (min b d)), mul_comm (erEU z (min b d)), (k a c).2.1, (k a c).2.2, (k b d).2.1, (k b d).2.2] at this
  --> e : ¬irxU z a c = irxU z b d
  --> ⊢ |0 - ((KBU z) (phiU z a * phiU z c)) (phiU z b * phiU z d)| ≤ erEU z a * erEU z c * (erEU z b * erEU z d) / 2 ^ 44
  · rw [(invKU z).orth (irx_ltU z a c) (irx_ltU z b d) (ev_ppU z a c) (ev_ppU z b d) e]
    --> ⊢ |0 - 0| ≤ erEU z a * erEU z c * (erEU z b * erEU z d) / 2 ^ 44
    simp only [sub_self, abs_zero, erEU]; /-> ⊢ 0 ≤ (8 + 4 * ∑ j ∈ range (nPU z), |vvc (dCoU z a j)|) * (8 + 4 * ∑ j ∈ range (nPU z), |vvc (dCoU z c j)|) * ((8 + 4 * ∑ j ∈ range (nPU z), |vvc (dCoU z b j)|) * (8 + 4 * ∑ j ∈ range (nPU z), |vvc (dCoU z d j)|)) / 2 ^ 44 -/ positivity

lemma wnuc (C : Space) : Weight fun x : Space => 1 / ‖x - C‖ := by
  simpa using Weight.inv_norm (Onto.id.sub_const C)
lemma inuc (C : Space) (u v : Nice) : Integrable fun x => 1 / ‖x - C‖ * (u.f x * v.f x) := by
  simpa only [Nice.mul_f] using ((wnuc C).mul_rapid (u*v).rapid).integrable
def BNu (C : Space) : Bil := mkSym (fun u v => ∫ x, 1 / ‖x - C‖ * (u.f x * v.f x)) (fun u v => by simp only [mul_comm (u.f _)])
  (fun u v w => by simp only [Nice.add_f, add_mul, mul_add]; /-> ⊢ ∫ (x : Space), 1 / ‖x - C‖ * (u.f x * w.f x) + 1 / ‖x - C‖ * (v.f x * w.f x) = (∫ (x : Space), 1 / ‖x - C‖ * (u.f x * w.f x)) + ∫ (x : Space), 1 / ‖x - C‖ * (v.f x * w.f x) -/ exact integral_add (inuc _ _ _) (inuc _ _ _))
  (fun c u v => by simp only [Nice.smul_f]; rw [← integral_const_mul]; congr 1; funext x; /-> x : Space  ⊢ 1 / ‖x - C‖ * (c * u.f x * v.f x) = c * (1 / ‖x - C‖ * (u.f x * v.f x)) -/ ring)
lemma BNu_eq (C u v) : BNu C u v = ∫ x, 1 / ‖x - C‖ * (u.f x * v.f x) := rfl
def cNu (a : ℕ) : Space := !₂[nuX 1 a 0, nuX 1 a 1, nuX 1 a 2]
def BHu : Bil := BT - ∑ a ∈ range 5, nuZ a • BNu (cNu a)
lemma BHu_eq (u v) : BHu u v = BT u v - ∑ a ∈ range 5, nuZ a * BNu (cNu a) u v := by
  simp only [BHu, LinearMap.sub_apply, LinearMap.sum_apply, LinearMap.smul_apply, smul_eq_mul]
lemma BHu_el (g h : Gs) : BHu (el g) (el h) = hEl g.w g.a g.x g.y g.z h.w h.a h.x h.y h.z := by
  have e (a) : BNu (cNu a) (el g) (el h) = (g.mul h).q * gC (1/(g.mul h).a) (dsq (g.mul h).x (g.mul h).y (g.mul h).z (nuX 1 a 0) (nuX 1 a 1) (nuX 1 a 2)) := by
    have := BN_el (g.mul h) (cNu a)
    --> this : ∫ (x : Space), 1 / ‖x - cNu a‖ * (el (g.mul h)).f x = (g.mul h).q * gC (1 / (g.mul h).a) (‖(g.mul h).c - cNu a‖ ^ 2)
    simp only [← el_mul, Nice.mul_f] at this
    --> this : ∫ (x : Space), 1 / ‖x - cNu a‖ * ((el g).f x * (el h).f x) = …
    rw [BNu_eq, this]; congr 2; /-> ⊢ ‖(g.mul h).c - cNu a‖ ^ 2 = dsq (g.mul h).x (g.mul h).y (g.mul h).z (nuX 1 a 0) (nuX 1 a 1) (nuX 1 a 2) -/ simp [nsq3, dsq_eq, Gs.c, cNu]
  rw [BHu_eq, BT_el]; simp only [e]; /-> ⊢ gT g.w g.a h.w h.a (g.dd h) - ∑ x ∈ range 5, nuZ x * ((g.mul h).q * gC (1 / (g.mul h).a) (dsq (g.mul h).x (g.mul h).y (g.mul h).z (nuX 1 x 0) (nuX 1 x 1) (nuX 1 x 2))) = … -/ rfl
lemma BHu_form (u v : Nice) : form₁ (fun y => -((dilated 1 nuclei).map fun n => n.1/‖y-n.2‖).sum) u.f v.f = BHu u v := by
  have e (y : Space) : -((dilated 1 nuclei).map fun n => n.1/‖y-n.2‖).sum * (u.f y * v.f y) = -∑ a ∈ range 5, nuZ a * (1/‖y - cNu a‖ * (u.f y * v.f y)) := by
    rw [dil_eq, nucleiOf, List.map_map, show List.range 5 = [0,1,2,3,4] from rfl]
    --> ⊢ -(List.map ((fun n => n.1 / ‖y - n.2‖) ∘ fun a => (nuZ a, !₂[nuX 1 a 0, nuX 1 a 1, nuX 1 a 2])) [0, 1, 2, 3, 4]).sum * (u.f y * v.f y) = …
    simp only [List.map_cons, List.map_nil, List.sum_cons, List.sum_nil, Function.comp, sum_range_succ, sum_range_zero, cNu]; ring
  have i1 (k : Fin 3) : Integrable fun x => u.d k x * v.d k x := by fun_prop
  simp only [form₁, e, ← sub_eq_add_neg, ← sum_div]
  --> ⊢ ∫ (x : Space), (∑ i, pd (unit i) u.f x * pd (unit i) v.f x) / 2 - ∑ a ∈ range 5, nuZ a * (1 / ‖x - cNu a‖ * (u.f x * v.f x)) = (BHu u) v
  change ∫ x, ((∑ k, u.d k x * v.d k x)/2 - _) = _
  --> ⊢ ∫ (x : Space), (∑ k, u.d k x * v.d k x) / 2 - … = (BHu u) v
  rw [integral_sub ((integrable_finsetSum _ fun k _ => i1 k).div_const 2) (integrable_finsetSum _ fun a _ => (inuc _ u v).const_mul _),
    integral_div, integral_finsetSum _ fun k _ => i1 k, integral_finsetSum _ fun a _ => (inuc _ u v).const_mul _, BHu_eq, BT_eq]
  --> ⊢ (∑ i, ∫ (a : Space), u.d i a * v.d i a) / 2 - ∑ i ∈ range 5, ∫ (a : Space), nuZ i * (1 / ‖a - cNu i‖ * (u.f a * v.f a)) = (∑ k, ∫ (x : Space), u.d k x * v.d k x) / 2 - ∑ a ∈ range 5, nuZ a * ((BNu (cNu a)) u) v
  simp only [integral_const_mul, BNu_eq]
lemma hMo_ok (z a b : ℕ) : BHu (phiU z a) (phiU z b) = hMo z a b := by
  have e (s g) : sy s g = lc 4 (fun γ => had s γ/2) fun γ => el (g.img γ) := rfl
  rw [phiU, lc_l, hMo]; refine scg fun i _ => ?_; congr 1
  --> i : ℕ;  x✝ : i < nPU z  ⊢ (BHu (sy (irrU z a) (prmU z i))) (phiU z b) = hSv z (irrU z a) i b
  rw [phiU, lc_r, hSv]; refine scg fun j _ => ?_; congr 1
  --> j : ℕ;  x✝ : j < nPU z
  --> ⊢ (BHu (sy (irrU z a) (prmU z i))) (sy (irrU z b) (prmU z j)) = hSs z (irrU z a) (irrU z b) i j
  rw [e, lc_l, hSs]; refine scg fun g _ => ?_; congr 1
  --> g : ℕ;  x✝ : g < 4
  --> ⊢ (BHu (el ((prmU z i).img g))) (sy (irrU z b) (prmU z j)) = ∑ h ∈ range 4, had (irrU z b) h / 2 * hPp z i g j h
  rw [e, lc_r]; refine scg fun h _ => ?_
  --> h : ℕ;  x✝ : h < 4
  --> ⊢ had (irrU z b) h / 2 * (BHu (el ((prmU z i).img g))) (el ((prmU z j).img h)) = …
  rw [BHu_el]; /-> ⊢ had (irrU z b) h / 2 * hEl ((prmU z i).img g).w ((prmU z i).img g).a ((prmU z i).img g).x ((prmU z i).img g).y ((prmU z i).img g).z ((prmU z j).img h).w ((prmU z j).img h).a ((prmU z j).img h).x ((prmU z j).img h).y ((prmU z j).img h).z = … -/ rfl
lemma amgU (x y t d : ℝ) (h : |t| ≤ d) : |x * t * y| ≤ d/2*(x*x) + d/2*(y*y) := by
  rw [abs_mul, abs_mul, ← abs_mul_abs_self x, ← abs_mul_abs_self y]
  --> ⊢ |x| * |t| * |y| ≤ d / 2 * (|x| * |x|) + d / 2 * (|y| * |y|)
  nlinarith [mul_nonneg ((abs_nonneg t).trans h) (sq_nonneg (|x| - |y|)), mul_nonneg (mul_nonneg (abs_nonneg x) (abs_nonneg y)) (sub_nonneg.2 h)]
lemma specU {n : ℕ} (S : Matrix (Fin n) (Fin n) ℝ) (hs : ∀ i j, S i j = S j i) :
    ∃ (V : Matrix (Fin n) (Fin n) ℝ) (l : Fin n → ℝ), V * V.transpose = 1 ∧ V.transpose * V = 1 ∧ V.transpose * S * V = Matrix.diagonal l := by
  have h : S.IsHermitian := by ext i j; /-> i j : Fin n  ⊢ S.conjTranspose i j = S i j -/ simp [hs i j]
  refine ⟨h.eigenvectorUnitary, h.eigenvalues, h.eigenvectorUnitary.2.2, h.eigenvectorUnitary.2.1, ?_⟩
  --> ⊢ (↑h.eigenvectorUnitary).transpose * S * ↑h.eigenvectorUnitary = Matrix.diagonal h.eigenvalues
  have := h.conjStarAlgAut_star_eigenvectorUnitary
  --> this : ((Unitary.conjStarAlgAut ℝ (Matrix (Fin n) (Fin n) ℝ)) (star h.eigenvectorUnitary)) S = Matrix.diagonal (RCLike.ofReal ∘ h.eigenvalues)
  simp at this
  --> this : star ↑h.eigenvectorUnitary * S * ↑h.eigenvectorUnitary = Matrix.diagonal h.eigenvalues
  exact this
lemma lowdU {n : ℕ} (hn : n ≤ 110) (S : Matrix (Fin n) (Fin n) ℝ) (hs : ∀ i j, S i j = S j i) (hd : ∀ i j, |(S - 1) i j| ≤ 2e-13) :
    ∃ X : Matrix (Fin n) (Fin n) ℝ, X * S * X.transpose = 1 ∧ ∀ i j, |(X - 1) i j| ≤ 2.2e-11 := by
  obtain ⟨V, l, a, b, c⟩ := specU S hs
  --> V : Matrix (Fin n) (Fin n) ℝ;  l : Fin n → ℝ;  a : V * V.transpose = 1;  b : V.transpose * V = 1
  --> c : V.transpose * S * V = Matrix.diagonal l
  have hn' : (n : ℝ) ≤ 110 := by exact_mod_cast hn
  have a' (i) : ∑ k, V i k * V i k = 1 := by simpa [Matrix.mul_apply] using congrFun (congrFun a i) i
  have b' (k) : ∑ i, V i k * V i k = 1 := by simpa [Matrix.mul_apply] using congrFun (congrFun b k) k
  have hl (k) : |l k - 1| ≤ 2.2e-11 := by
    have : l k - 1 = (V.transpose * (S - 1) * V) k k := by rw [mul_sub, sub_mul, c, mul_one, b]; /-> ⊢ l k - 1 = (Matrix.diagonal l - 1) k k -/ simp
    rw [this]; simp only [Matrix.mul_apply, Matrix.transpose_apply, sum_mul]
    --> ⊢ |∑ j, ∑ i, V i k * (S - 1) i j * V j k| ≤ 22e-12
    refine ((abs_sum_le_sum_abs _ _).trans (sum_le_sum fun j _ => (abs_sum_le_sum_abs _ _).trans (sum_le_sum fun i _ => amgU _ _ _ _ (hd i j)))).trans ?_
    --> ⊢ ∑ i, ∑ i_1, (2e-13 / 2 * (V i_1 k * V i_1 k) + 2e-13 / 2 * (V i k * V i k)) ≤ 22e-12
    simp only [sum_add_distrib, ← mul_sum, b', sum_const, card_univ, Fintype.card_fin, nsmul_eq_mul]
    --> ⊢ 2e-13 / 2 * (↑n * 1) + 2e-13 / 2 * ∑ i, V i k * (↑n * V i k) ≤ 22e-12
    have e : ∑ i, V i k * (n * V i k) = n := by simp only [mul_left_comm _ (n:ℝ), ← mul_sum, b', mul_one]
    rw [e]; /-> ⊢ 2e-13 / 2 * (↑n * 1) + 2e-13 / 2 * ↑n ≤ 22e-12 -/ linarith
  have hm (k) : ∃ m : ℝ, m * l k * m = 1 ∧ |m - 1| ≤ 2.2e-11 := by
    obtain ⟨p, q⟩ := abs_le.1 (hl k)
    --> p : -22e-12 ≤ l k - 1;  q : l k - 1 ≤ 22e-12
    have l0 : 0 < l k := by linarith
    refine ⟨√(l k)⁻¹, ?_, abs_le.2 ⟨?_, ?_⟩⟩
    --> ⊢ √(l k)⁻¹ * l k * √(l k)⁻¹ = 1
    · rw [mul_right_comm, Real.mul_self_sqrt (inv_pos.2 l0).le, inv_mul_cancel₀ l0.ne']
    --> ⊢ -22e-12 ≤ √(l k)⁻¹ - 1
    · have : (1-2.2e-11 : ℝ) ≤ √(l k)⁻¹ := Real.le_sqrt_of_sq_le (by rw [inv_eq_one_div, le_div_iff₀ l0]; norm_num at p q ⊢; /-> p : 1 ≤ l k + 11 / 500000000000;  q : l k ≤ 500000000011 / 500000000000  ⊢ 249999999989000000000121 / 250000000000000000000000 * l k ≤ 1 -/ linarith)
      linarith
    --> ⊢ √(l k)⁻¹ - 1 ≤ 22e-12
    · have : √(l k)⁻¹ ≤ (1+2.2e-11 : ℝ) := Real.sqrt_le_iff.2 ⟨by norm_num, by rw [inv_eq_one_div, div_le_iff₀ l0]; norm_num at p q ⊢; /-> p : 1 ≤ l k + 11 / 500000000000;  q : l k ≤ 500000000011 / 500000000000  ⊢ 1 ≤ 250000000011000000000121 / 250000000000000000000000 * l k -/ linarith⟩
      linarith
  choose m m1 m2 using hm
  --> m : Fin n → ℝ;  m1 : ∀ (k : Fin n), m k * l k * m k = 1;  m2 : ∀ (k : Fin n), |m k - 1| ≤ 22e-12
  refine ⟨V * Matrix.diagonal m * V.transpose, ?_, fun i j => ?_⟩
  --> ⊢ V * Matrix.diagonal m * V.transpose * S * (V * Matrix.diagonal m * V.transpose).transpose = 1
  · calc _ = V * (Matrix.diagonal m * (V.transpose * S * V) * Matrix.diagonal m) * V.transpose := by
          simp only [Matrix.transpose_mul, Matrix.transpose_transpose, Matrix.diagonal_transpose, mul_assoc]
      _ = 1 := by rw [c, Matrix.diagonal_mul_diagonal, Matrix.diagonal_mul_diagonal]; /-> ⊢ (V * Matrix.diagonal fun i => m i * l i * m i) * V.transpose = 1 -/ simp only [m1, Matrix.diagonal_one, mul_one, a]
  --> i j : Fin n  ⊢ |(V * Matrix.diagonal m * V.transpose - 1) i j| ≤ 22e-12
  · have : V * Matrix.diagonal m * V.transpose - 1 = V * Matrix.diagonal (fun k => m k - 1) * V.transpose := by
      rw [← Matrix.diagonal_sub, Matrix.diagonal_one, mul_sub, sub_mul, mul_one, a]
    rw [this, Matrix.mul_apply]; simp only [Matrix.mul_diagonal, Matrix.transpose_apply]
    --> ⊢ |∑ j_1, V i j_1 * (m j_1 - 1) * V j j_1| ≤ 22e-12
    refine ((abs_sum_le_sum_abs _ _).trans (sum_le_sum fun k _ => amgU _ _ _ _ (m2 k))).trans ?_
    --> ⊢ ∑ i_1, (22e-12 / 2 * (V i i_1 * V i i_1) + 22e-12 / 2 * (V j i_1 * V j i_1)) ≤ 22e-12
    simp only [sum_add_distrib, ← mul_sum, a']; /-> ⊢ 22e-12 / 2 * 1 + 22e-12 / 2 * 1 ≤ 22e-12 -/ norm_num
lemma nearU {n : ℕ} (hn : n ≤ 110) (φ : ℕ → Nice) (h : ∀ a < n, ∀ b < n, |BS (φ a) (φ b) - dlt a b| ≤ 2e-13) :
    ∃ χ : ℕ → Nice, (∀ a < n, ∀ b < n, BS (χ a) (χ b) = if a = b then 1 else 0) ∧
      ∀ (f : Nice → ℝ) (K : ℝ), (∀ x, f (lc n x φ) = ∑ i ∈ range n, x i * f (φ i)) → (∀ i < n, |f (φ i)| ≤ K) → ∀ a < n, |f (χ a) - f (φ a)| ≤ 3e-9*K := by
  obtain ⟨X, p, q⟩ := lowdU hn (Matrix.of fun i j => BS (φ i) (φ j)) (fun i j => BS_comm _ _) fun i j => by
    --> i j : Fin n  ⊢ |((Matrix.of fun i j => (BS (φ ↑i)) (φ ↑j)) - 1) i j| ≤ 2e-13
    simpa [Matrix.one_apply, dlt_eq, Fin.ext_iff] using h i i.2 j j.2
  --> X : Matrix (Fin n) (Fin n) ℝ;  p : (X * Matrix.of fun i j => (BS (φ ↑i)) (φ ↑j)) * X.transpose = 1
  --> q : ∀ (i j : Fin n), |(X - 1) i j| ≤ 22e-12
  have hn' : (n : ℝ) ≤ 110 := by exact_mod_cast hn
  obtain ⟨Y, hY⟩ : ∃ Y : ℕ → ℕ → ℝ, ∀ i j : Fin n, Y i j = X i j :=
    ⟨fun i j => if h : i < n ∧ j < n then X ⟨i, h.1⟩ ⟨j, h.2⟩ else 0, fun i j => by simp⟩
  refine ⟨fun a => lc n (Y a) φ, fun a ha b hb => ?_, fun f K hf hK a ha => ?_⟩
  --> a : ℕ;  ha : a < n;  b : ℕ;  hb : b < n
  --> ⊢ (BS ((fun a => lc n (Y a) φ) a)) ((fun a => lc n (Y a) φ) b) = if a = b then 1 else 0
  · lift a to Fin n using ha
    --> a : Fin n  ⊢ (BS ((fun a => lc n (Y a) φ) ↑a)) ((fun a => lc n (Y a) φ) b) = if ↑a = b then 1 else 0
    lift b to Fin n using hb
    --> b : Fin n
    --> ⊢ (BS ((fun a => lc n (Y a) φ) ↑a)) ((fun a => lc n (Y a) φ) ↑b) = if ↑a = ↑b then 1 else 0
    rw [mul_assoc] at p
    --> p : X * ((Matrix.of fun i j => (BS (φ ↑i)) (φ ↑j)) * X.transpose) = 1
    have := congrFun (congrFun p a) b
    --> this : (X * ((Matrix.of fun i j => (BS (φ ↑i)) (φ ↑j)) * X.transpose)) a b = 1 a b
    simp only [Matrix.mul_apply, Matrix.one_apply, Fin.ext_iff, Matrix.transpose_apply, Matrix.of_apply] at this
    --> this : ∑ j, X a j * ∑ j_1, (BS (φ ↑j)) (φ ↑j_1) * X b j_1 = if ↑a = ↑b then 1 else 0
    rw [← this, lc_l]; /-> ⊢ ∑ i ∈ range n, Y (↑a) i * (BS (φ i)) ((fun a => lc n (Y a) φ) ↑b) = ∑ j, X a j * ∑ j_1, (BS (φ ↑j)) (φ ↑j_1) * X b j_1 -/ simp only [lc_r, sum_range, hY, mul_comm (X b _)]
  --> f : Nice → ℝ;  K : ℝ;  hf : ∀ (x : ℕ → ℝ), f (lc n x φ) = ∑ i ∈ range n, x i * f (φ i)
  --> hK : ∀ i < n, |f (φ i)| ≤ K;  a : ℕ;  ha : a < n
  --> ⊢ |f ((fun a => lc n (Y a) φ) a) - f (φ a)| ≤ 3e-9 * K
  · have K0 := (abs_nonneg _).trans (hK a ha)
    --> K0 : 0 ≤ K
    lift a to Fin n using ha
    --> a : Fin n  ⊢ |f ((fun a => lc n (Y a) φ) ↑a) - f (φ ↑a)| ≤ 3e-9 * K
    have : f (lc n (Y a) φ) - f (φ a) = ∑ i, (X - 1) a i * f (φ i) := by
      simp [hf, sum_range, hY, sub_mul, Matrix.one_apply]
    rw [this]
    --> ⊢ |∑ i, (X - 1) a i * f (φ ↑i)| ≤ 3e-9 * K
    refine ((abs_sum_le_sum_abs _ _).trans (sum_le_sum fun i _ => (abs_mul _ _).le.trans (mul_le_mul (q a i) (hK i i.2) (abs_nonneg _) (by norm_num)))).trans ?_
    --> ⊢ ∑ i, 22e-12 * K ≤ 3e-9 * K
    simp only [sum_const, card_univ, Fintype.card_fin, nsmul_eq_mul]; /-> ⊢ ↑n * (22e-12 * K) ≤ 3e-9 * K -/ nlinarith
lemma triU {x y w a b c : ℝ} (h : |x - y| ≤ a) (k : |y - w| ≤ b) (e : a + b ≤ c) : |x - w| ≤ c := by
  linarith [abs_sub_le x y w]
lemma bndU {x y a b c : ℝ} (h : |x - y| ≤ a) (k : |y| ≤ b) (e : a + b ≤ c) : |x| ≤ c := by
  linarith [abs_sub_abs_le_abs_sub x y]
lemma trmU {x e r : ℝ} (g : ℝ) (h : |x - e| ≤ r) : x * g ≤ uTrm e r g := by
  have := (le_abs_self ((x-e)*g)).trans ((abs_mul _ _).le.trans (mul_le_mul_of_nonneg_right h (abs_nonneg g)))
  --> this : (x - e) * g ≤ r * |g|
  unfold uTrm; /-> ⊢ x * g ≤ e * g + r * |g| -/ linarith
lemma orbU (H : OKU z) : ∃ χ : ℕ → Nice, (∀ a < 7+nVi, ∀ b < 7+nVi, BS (χ a) (χ b) = if a = b then 1 else 0) ∧
    (∀ a < 7+nVi, ∀ b < 7+nVi, |BHu (χ a) (χ b) - hMo z a b| ≤ 0.000013) ∧
    ∀ a < 7+nVi, ∀ b < 7+nVi, ∀ c < 7+nVi, ∀ d < 7+nVi, |BC (χ a * χ b) (χ c * χ d) - eriU z a b c d| ≤ uEr z a b * uEr z c d + 0.0000003 := by
  have f1 := (H.1.2.2.2.2.1 z H.2)
  --> f1 : ∀ a < 7 + nVi, ∀ b < 7 + nVi, |ovlU z a b - dlt a b| ≤ 2e-13 ∧ |hMo z a b| ≤ 2000 ∧ |uEr z a b| ≤ 2
  have f2 := (H.1.2.2.2.2.2.1 z H.2)
  --> f2 : ∀ a < 7 + nVi, ∀ b < 7 + nVi, ∀ c < 7 + nVi, ∀ d < 7 + nVi, |eriU z a b c d| ≤ 16
  have f3 := ((H.1.2.2.2.2.2.2.1 z H.2)).1
  --> f3 : nVi ≤ 103
  obtain ⟨χ, o, N⟩ := nearU (n := 7+nVi) (by omega) (phiU z) fun a ha b hb => by
    --> a : ℕ;  ha : a < 7 + nVi;  b : ℕ;  hb : b < 7 + nVi  ⊢ |(BS (phiU z a)) (phiU z b) - dlt a b| ≤ 2e-13
    rw [← ovl_okU]; /-> ⊢ |ovlU z a b - dlt a b| ≤ 2e-13 -/ exact (f1 a ha b hb).1.trans (by norm_num)
  --> χ : ℕ → Nice;  o : ∀ a < 7 + nVi, ∀ b < 7 + nVi, (BS (χ a)) (χ b) = if a = b then 1 else 0
  --> N : ∀ (f : Nice → ℝ) (K : ℝ), (∀ (x : ℕ → ℝ), f (lc (7 + nVi) x (phiU z)) = ∑ i ∈ range (7 + nVi), x i * f (phiU z i)) → (∀ i < 7 + nVi, |f (phiU z i)| ≤ K) → ∀ a < 7 + nVi, |f (χ a) - f (phiU z a)| ≤ 3e-9 * K
  refine ⟨χ, o, fun a ha b hb => ?_, fun a ha => ?_⟩
  --> a : ℕ;  ha : a < 7 + nVi;  b : ℕ;  hb : b < 7 + nVi  ⊢ |(BHu (χ a)) (χ b) - hMo z a b| ≤ 13e-6
  · have k (a ha b hb) : |BHu (phiU z a) (phiU z b)| ≤ 2000 := (congrArg abs (hMo_ok z a b)).le.trans (f1 a ha b hb).2.1
    have s1 (b hb) := N (fun u => BHu u (phiU z b)) 2000 (fun x => lc_l ..) (fun i hi => k i hi b hb) a ha
    --> s1 : ∀ b < 7 + nVi, |(BHu (χ a)) (phiU z b) - (BHu (phiU z a)) (phiU z b)| ≤ 3e-9 * 2000
    rw [← hMo_ok]
    --> ⊢ |(BHu (χ a)) (χ b) - (BHu (phiU z a)) (phiU z b)| ≤ 13e-6
    exact triU (N (fun u => BHu (χ a) u) 2001 (fun x => lc_r ..) (fun i hi => bndU (s1 i hi) (k a ha i hi) (by norm_num)) b hb) (s1 b hb) (by norm_num)
  --> a : ℕ;  ha : a < 7 + nVi
  have e (a) (ha : a < 7+nVi) (b) (hb : b < 7+nVi) (c) (hc : c < 7+nVi) (d) (hd : d < 7+nVi) :
      |BC (phiU z a * phiU z b) (phiU z c * phiU z d) - eriU z a b c d| ≤ uEr z a b * uEr z c d := by
    rw [abs_sub_comm]; refine (eri_okU H ha hb hc hd).trans (le_of_eq ?_); unfold uEr; /-> ⊢ erEU z a * erEU z b * (erEU z c * erEU z d) / 2 ^ 44 = erEU z a * erEU z b / 4194304 * (erEU z c * erEU z d / 4194304) -/ ring
  have k (a ha b hb c hc d hd) : |BC (phiU z a * phiU z b) (phiU z c * phiU z d)| ≤ 20 :=
    bndU (e a ha b hb c hc d hd) (f2 a ha b hb c hc d hd) (by
      --> ha✝ : a✝ < 7 + nVi;  b : ℕ;  hb : b < 7 + nVi;  c : ℕ;  hc : c < 7 + nVi;  d : ℕ;  hd : d < 7 + nVi
      --> ⊢ uEr z a b * uEr z c d + 16 ≤ 20
      have := (le_abs_self _).trans ((abs_mul _ _).le.trans (mul_le_mul (f1 a ha b hb).2.2 (f1 c hc d hd).2.2 (abs_nonneg _) (by norm_num)))
      --> this : uEr z a b * uEr z c d ≤ 2 * 2
      linarith)
  have s1 (b hb c hc d hd) := N (fun u => BC (u * phiU z b) (phiU z c * phiU z d)) 20 (fun x => by simp only [lc_mul, lc_l]) (fun i hi => k i hi b hb c hc d hd) a ha
  --> s1 : ∀ b < 7 + nVi, ∀ c < 7 + nVi, ∀ d < 7 + nVi, |(BC (χ a * phiU z b)) (phiU z c * phiU z d) - (BC (phiU z a * phiU z b)) (phiU z c * phiU z d)| ≤ 3e-9 * 20
  intro b hb
  --> b : ℕ;  hb : b < 7 + nVi
  have s2 (c hc d hd) := triU (c := 1.4e-7) (N (fun u => BC (χ a * u) (phiU z c * phiU z d)) 21 (fun x => by simp only [mul_lc, lc_l])
    (fun i hi => bndU (s1 i hi c hc d hd) (k a ha i hi c hc d hd) (by norm_num)) b hb) (s1 b hb c hc d hd) (by norm_num)
  --> s2 : ∀ c < 7 + nVi, ∀ d < 7 + nVi, |(BC (χ a * χ b)) (phiU z c * phiU z d) - (BC (phiU z a * phiU z b)) (phiU z c * phiU z d)| ≤ 14e-8
  intro c hc
  --> c : ℕ;  hc : c < 7 + nVi
  have s3 (d hd) := triU (c := 2.1e-7) (N (fun u => BC (χ a * χ b) (u * phiU z d)) 21 (fun x => by simp only [lc_mul, lc_r])
    (fun i hi => bndU (s2 i hi d hd) (k a ha b hb i hi d hd) (by norm_num)) c hc) (s2 c hc d hd) (by norm_num)
  --> s3 : ∀ d < 7 + nVi, |(BC (χ a * χ b)) (χ c * phiU z d) - (BC (phiU z a * phiU z b)) (phiU z c * phiU z d)| ≤ 21e-8
  intro d hd
  --> d : ℕ;  hd : d < 7 + nVi
  have s4 := triU (c := 2.8e-7) (N (fun u => BC (χ a * χ b) (χ c * u)) 21 (fun x => by simp only [mul_lc, lc_r])
    (fun i hi => bndU (s3 i hi) (k a ha b hb c hc i hi) (by norm_num)) d hd) (s3 d hd) (by norm_num)
  --> s4 : |(BC (χ a * χ b)) (χ c * χ d) - (BC (phiU z a * phiU z b)) (phiU z c * phiU z d)| ≤ 28e-8
  exact triU s4 (e a ha b hb c hc d hd) (by linarith)
lemma up_ok (H : OKU z) : curve 1 ≤ -71.22673 := by
  obtain ⟨χ, o, h, g⟩ := orbU H
  --> χ : ℕ → Nice;  o : ∀ a < 7 + nVi, ∀ b < 7 + nVi, (BS (χ a)) (χ b) = if a = b then 1 else 0
  --> h : ∀ a < 7 + nVi, ∀ b < 7 + nVi, |(BHu (χ a)) (χ b) - hMo z a b| ≤ 13e-6
  --> g : ∀ a < 7 + nVi, ∀ b < 7 + nVi, ∀ c < 7 + nVi, ∀ d < 7 + nVi, |(BC (χ a * χ b)) (χ c * χ d) - eriU z a b c d| ≤ uEr z a b * uEr z c d + 3e-7
  have hb := CI.SpinOrbitals.interleave (M := 7+nVi) (φ := fun _ i => (χ i).f) fun _ _ => ⟨fun i _ => (χ i).trial, o⟩
  --> hb : CI.SpinOrbitals (2 * (7 + nVi)) (fun x => x % 2) fun p => (χ (p / 2)).f
  refine ((regular_molecule 14 7 _).groundEnergy_lt ((smoothable_pauli 7).admits (CI.trial_wave (N := 14) (up := 7) (v := Fo.Ψ) hb) CI.pauli_wave) ?_).le
  --> ⊢ (molecule 14 7 (dilated 1 nuclei)).energy (CI.wave 14 7 (2 * (7 + nVi)) (fun x => x % 2) (fun p => (χ (p / 2)).f) Fo.Ψ) < -71.22673 * ∫ (x : Config 14), CI.wave 14 7 (2 * (7 + nVi)) (fun x => x % 2) (fun p => (χ (p / 2)).f) Fo.Ψ x ^ 2
  rw [← form_self, CI.element_wave (elements_molecule 14 7 _) hb (rfl : 7+7 = 14) Fo.Ψmem Fo.Ψmem]
  --> ⊢ CI.element (2 * (7 + nVi)) (fun x => x % 2) (nuclearRepulsion (dilated 1 nuclei)) (fun p q => form₁ (fun y => -(List.map (fun n => n.1 / ‖y - n.2‖) (dilated 1 nuclei)).sum) (χ (p / 2)).f (χ (q / 2)).f) (fun p q r s => ∫ (y : Space) (z : Space), ((χ (p / 2)).f * (χ (q / 2)).f) y * ((χ (r / 2)).f * (χ (s / 2)).f) z / ‖y - z‖) Fo.Ψ Fo.Ψ < …
  simp only [sq]
  --> ⊢ … < -71.22673 * ∫ (x : Config 14), … * CI.wave 14 7 (2 * (7 + nVi)) (fun x => x % 2) (fun p => (χ (p / 2)).f) Fo.Ψ x
  erw [CI.overlap_wave hb (rfl : 7+7 = 14) Fo.Ψmem Fo.Ψmem, Fo.ΨΨ]
  --> ⊢ … < -71.22673 * nrmC 0
  simp only [BHu_form, Pi.mul_apply, ← Nice.mul_f, ← BC_eq, vnn_eq]
  --> ⊢ CI.element (2 * (7 + nVi)) (fun x => x % 2) (vnn 1) (fun p q => (BHu (χ (p / 2))) (χ (q / 2))) (fun p q r s => (BC (χ (p / 2) * χ (q / 2))) (χ (r / 2) * χ (s / 2))) Fo.Ψ Fo.Ψ < -71.22673 * nrmC 0
  refine lt_of_le_of_lt ((Fo.elem _ (fun p q => BHu (χ p) (χ q)) fun p q r s => BC (χ p * χ q) (χ r * χ s)).le.trans ?_) (((H.1.2.2.2.2.2.2.1 z H.2)).2.trans_le (le_of_eq (by norm_num)))
  --> ⊢ vnn 1 * nrmC 0 + ∑ p ∈ range (7 + nVi), ∑ q ∈ range (7 + nVi), (BHu (χ p)) (χ q) * gOne p q + (∑ p ∈ range (7 + nVi), ∑ q ∈ range (7 + nVi), ∑ r ∈ range (7 + nVi), ∑ s ∈ range (7 + nVi), (BC (χ p * χ q)) (χ r * χ s) * gTwo p q r s) / 2 ≤ uNum z
  refine add_le_add (add_le_add le_rfl (sle fun p hp => sle fun q hq => trmU _ ((h p hp q hq).trans (by norm_num)))) (div_le_div_of_nonneg_right ?_ (by norm_num))
  --> ⊢ ∑ p ∈ range (7 + nVi), … ≤ ∑ p ∈ range (7 + nVi), ∑ q ∈ range (7 + nVi), uTwo z p q
  exact sle fun p hp => sle fun q hq => sle fun r hr => sle fun s hs => trmU _ ((g p hp q hq r hr s hs).trans (by norm_num))

end
end BN
end

-- Module Main
def Main.Facts : Prop :=
  (((0 : ℕ) < Numerics.«mZL») ∧ (((Numerics.«dNn» (0 : ℕ) (7 : ℕ)) = (400 : ℕ)) ∧ ((-(66.905 : ℝ)) < (Numerics.«lowE» (0 : ℕ))))) ∧
  (((1 : ℕ) < Numerics.«mZL») ∧ (((Numerics.«dNn» (1 : ℕ) (7 : ℕ)) = (500 : ℕ)) ∧ ((-(69.9244 : ℝ)) < (Numerics.«lowE» (1 : ℕ))))) ∧
  ((0 : ℕ) < Numerics.«mZU») ∧
  True
theorem Facts.Lw (h : _root_.Facts) : Lw.Facts := …  -- left out, as it's much like another proof
theorem Facts.Up (h : _root_.Facts) : Up.Facts := …  -- left out, as it's much like another proof
theorem Facts.Main (h : _root_.Facts) : Main.Facts := …  -- left out, as it's much like another proof
section
open Numerics BN
theorem main : Facts → Claim (0.567604) ∧ ¬Claim (2.20000000000000000001) := by
  intro h
  --> h : Facts
  have u0 := upto_start (-71.22673)
  --> u0 : Upto (-71.22673) 0.4
  have u1 : Upto (-71.22673) 0.498527 := by
    obtain ⟨a, b, c⟩ := h.Main.1
    --> a : 0 < mZL;  b : dNn 0 7 = 400;  c : -66.905 < lowE 0
    have k := low_ok (z := 0) ⟨h.Lw, a⟩
    --> k : lowE 0 ≤ curve (geo 0)
    have e : geo 0 = 0.4 := by unfold geo; rw [b]; /-> ⊢ ↑400 / 1000 = 0.4 -/ norm_num
    rw [e] at k
    --> k : lowE 0 ≤ curve 0.4
    exact u0.step (c.le.trans k) 0.498527 0.2463181 (by norm_num)
  have u2 : Upto (-71.22673) 0.567604 := by
    obtain ⟨a, b, c⟩ := h.Main.2.1
    --> a : 1 < mZL;  b : dNn 1 7 = 500;  c : -69.9244 < lowE 1
    have k := low_ok (z := 1) ⟨h.Lw, a⟩
    --> k : lowE 1 ≤ curve (geo 1)
    have e : geo 1 = 0.5 := by unfold geo; rw [b]; /-> ⊢ ↑500 / 1000 = 0.5 -/ norm_num
    rw [e] at k
    --> k : lowE 1 ≤ curve 0.5
    exact u1.step (c.le.trans k) 0.567604 0.1352082 (by norm_num)
  exact ⟨u2.claim (up_ok (z := 0) ⟨h.Up, h.Main.2.2.1⟩) (by norm_num), not_claim _ (by norm_num)⟩
end
```
